# When three fermions and an impurity collapse: bounds proved in Lean

## Problem

I want a rigorous lower bound on the largest mass ratio at which three identical fermions and one other particle are stable, when that particle attracts each fermion with a force of zero range, in three dimensions. The ratio is that of a fermion's mass to the other particle's. Above it the energy has no lower limit, and there is a four-body Efimov effect, although two such fermions would stay stable up to 13.607. Stability means that the quadratic form of the Skorniakov–Ter-Martirosian equation, which is written out below, is nonnegative at zero energy and infinite scattering length. It must hold at every mass ratio up to the bound. The known value, from my own numerical solution of the equation, is 13.38388.

## Result

The exact value is 13.38388209620620133269498958334565064698242597303480748029855547041384110243170… The proved lower and upper bounds agree to 101 decimal places. The bounds differ by 6.2e-104 of the upper one. The known value quoted above is only approximate.

## The claim in Lean 4

```lean
import Mathlib

open MeasureTheory

abbrev Space := EuclideanSpace ℝ (Fin 3)

/-- There are `spectators + 2` fermions. -/
abbrev spectators : ℕ := 1

/-- The Skorniakov–Ter-Martirosian form at zero energy, zero total momentum and infinite scattering
length, for fermions of mass `M` and an impurity of mass 1. Here `ξ k` is the amplitude for one
fermion to be in contact with the impurity while the others have momenta `k`. -/
noncomputable def contactForm (M : ℝ) (ξ : (Fin (spectators + 1) → Space) → ℝ) : ℝ :=
  let s := M / (M + 1)
  (∫ k : Fin (spectators + 1) → Space,
      Real.sqrt ((1 - s) * ((∑ i, ‖k i‖ ^ 2) + s * ‖∑ i, k i‖ ^ 2)) * ξ k ^ 2) +
    ((spectators : ℝ) + 1) / (2 * Real.pi ^ 2) *
      ∫ k : Fin spectators → Space, ∫ p : Space, ∫ q : Space,
        ξ (Matrix.vecCons p k) * ξ (Matrix.vecCons q k) /
          ((1 - s) * (‖p‖ ^ 2 + ‖q‖ ^ 2 + ∑ i, ‖k i‖ ^ 2) + s * ‖p + q + ∑ i, k i‖ ^ 2)

/-- The form is nonnegative on every antisymmetric amplitude. -/
def Stable (M : ℝ) : Prop :=
  ∀ ξ : (Fin (spectators + 1) → Space) → ℝ, Continuous ξ → HasCompactSupport ξ →
    (∀ i j, i ≠ j → ∀ k, ξ (k ∘ Equiv.swap i j) = -ξ k) → 0 ≤ contactForm M ξ

def Claim (bound : ℝ) : Prop :=
  ∀ M : ℝ, 0 < M → M ≤ bound → Stable M
```

## Numerical facts

These assertions were checked in ball arithmetic. The proof assumes them, as the proposition `Facts` about exact real numbers, with their definitions in the namespace `Numerics`. A body of `...` stands for an array in the certificate.

```python
bits = 512

# Everything is checked at one value of s = M / (M + 1), which is extremely close to the critical one.
def sPart(k: Nat) -> Real: ...
s0 = sum(sPart(k) for k in range(8))
assert 0.93 < s0 and s0 < 0.931
cs = s0 / (1 + s0)
gam = 1 - cs ** 2
d0 = sqrt(1 - s0 ** 2)
mu = gam * (1 + s0 ** 2)

# Radii of enclosures: of a product, a power, and of monotone functions.
def pCount(k: Nat) -> Nat: ...
def pCoef(k: Nat, n: Nat) -> Real: ...
def pPow(k: Nat, n: Nat) -> Nat: ...
def pw(k: Nat, y: Real) -> Real:
    x = max(1 - gam * y, 0)
    return sum(pCoef(k, n) * x ** pPow(k, n) for n in range(pCount(k)))
def iv(lo: Real, a: Real) -> Real:
    return 1 / max(a, lo)
def mr(a: Real, r: Real, b: Real, q: Real) -> Real:
    return (abs(a) + r) * q + abs(b) * r
def pr(a: Real, r: Real, n: Nat) -> Real:
    return (abs(a) + r) ** n - abs(a) ** n
def spread(a: Real, b: Real, c: Real) -> Real:
    return max(abs(a - b), abs(c - b))
def sr(a: Real, r: Real) -> Real:
    return spread(sqrt(a - r), sqrt(a), sqrt(a + r))
def er(a: Real, r: Real) -> Real:
    return spread(exp(a - r), exp(a), exp(a + r))
def ir(lo: Real, a: Real, r: Real) -> Real:
    return spread(iv(lo, a - r), iv(lo, a), iv(lo, a + r))
def wr(k: Nat, a: Real, r: Real) -> Real:
    return spread(pw(k, a - r), pw(k, a), pw(k, a + r))
assert all(0 <= pCoef(k, n) for k in range(3) for n in range(pCount(k))) and 1 < pw(2, 2)

# 1. The three-body inequality. First, pw(0, .) is above the Schur potential of the kernel's remainder.
@table(130, 90)
def radJ(m: Nat, a: Nat) -> Real:
    return pi / (2 * sqrt(gam)) if m <= 1 else radJ(m - 1, 0) * (2 * real(m) - 3) / ((2 * real(m) - 2) * gam) if a == 0 else 1 / ((2 * real(m) - 2) * gam ** (m - 1)) if a == 1 else radJ(m - 1, a - 2) * (real(a) - 1) / (2 * real(m) - 2)
def Rad(a: Nat, m: Nat, i: Nat) -> Real:
    return sum(choose(i, k) * (-mu) ** k * radJ(m + k, a) for k in range(i + 1))
@table(11, 11)
def tc(n: Nat, j: Nat) -> Real:
    return choose(n, j) * (-2 * mu * s0) ** j * Rad(j, j + 1, n - j) * ((1 - (-1) ** j) / (2 * (real(j) + 2)))
def tailUp(t: Real, h: Real) -> Real:
    y = (1 - t ** 2) / gam
    r = pr(t, h, 2) / gam
    e = 1 - mu * y
    q = sqrt(y)
    qr = sr(y, r)
    @table(11)
    def am(j: Nat) -> Real:
        return t ** (j + 2) * q ** (j + 1)
    @table(11)
    def ar(j: Nat) -> Real:
        return mr(t ** (j + 2), pr(t, h, j + 2), q ** (j + 1), pr(q, qr, j + 1))
    @table(11)
    def bm(j: Nat) -> Real:
        return e ** j
    @table(11)
    def br(j: Nat) -> Real:
        return pr(e, mu * r, j)
    return 2 / (pi * d0) * ((t + h - d0 / s0 * arctan(s0 / d0 * (t - h))) / s0 + mu * sum(tc(n, j) * (am(j) * bm(n - j)) + abs(tc(n, j)) * mr(am(j), ar(j), bm(n - j), br(n - j)) for n in range(11) for j in range(n + 1)))
def nTs() -> Nat: ...
assert 0 < nTs() and all(tailUp((real(k) + 1 / 2) / nTs(), 1 / 2 / nTs()) <= pw(0, (1 - (k / nTs()) ** 2) / gam) for k in range(nTs()))

# Second, Bessel's inequality dominates the kernel's polynomial part, except in the channels phi.
@table(90)
def halfG(n: Nat) -> Real:
    return sqrt(pi) / 2 if n == 0 else 1 / 2 if n == 1 else (real(n) - 1) / 2 * halfG(n - 2)
def fullG(n: Nat) -> Real:
    return (1 + (-1) ** n) * halfG(n)
@table(81, 41)
def Rad2(n: Nat, i: Nat) -> Real:
    return Rad(n + 2, n + 2, i)
@table(41, 41, 21, 21)
def Mom(i: Nat, a: Nat, b: Nat, c: Nat) -> Real:
    return fullG(a) * fullG(b) * fullG(c) / halfG(a + b + c + 2) * Rad2(a + b + c, i)
def lin0(k: Nat) -> Real:
    return 1 - gam / mu if k == 1 else 1 - gam + gam * (gam - cs ** 2) / mu
def lin1(k: Nat) -> Real:
    return gam / mu if k == 1 else -gam * (gam - cs ** 2) / mu
def lin2(k: Nat) -> Real:
    return 0 if k == 1 else 2 * cs * gam
@table(3, 12, 21, 21)
def wCf(k: Nat, n: Nat, j: Nat, l: Nat) -> Real:
    return pCoef(k, n) * choose(pPow(k, n), j) * choose(j, l) * lin0(k) ** (pPow(k, n) - j) * lin1(k) ** (j - l) * lin2(k) ** l
def WMom(k: Nat, i: Nat, a: Nat, b: Nat, c: Nat) -> Real:
    return sum(wCf(k, n, j, l) * Mom(i + (j - l), a + l, b, c) for n in range(pCount(k)) for j in range(pPow(k, n) + 1) for l in range(j + 1))
@table(21, 21, 21, 21)
def WM(i: Nat, a: Nat, b: Nat, c: Nat) -> Real:
    return WMom(1, i, a, b, c) + WMom(2, i, a, b, c)
def nMom() -> Nat: ...
def expo(k: Nat, e: Nat) -> Nat: ...
def index(i: Nat, a: Nat, b: Nat, c: Nat) -> Nat: ...
def Xm(k: Nat, l: Nat) -> Real: ...
def phi(i: Nat, a: Nat, b: Nat) -> Real: ...
assert all(10 < i + a + b + c or (index(i, a, b, c) < nMom() and expo(index(i, a, b, c), 0) == i and expo(index(i, a, b, c), 1) == a and expo(index(i, a, b, c), 2) == b and expo(index(i, a, b, c), 3) == c) for i in range(11) for a in range(11) for b in range(11) for c in range(11))
@table(nMom(), nMom())
def Gram(k: Nat, l: Nat) -> Real:
    return WM(expo(k, 0) + expo(l, 0), expo(k, 1) + expo(l, 1), expo(k, 2) + expo(l, 2), expo(k, 3) + expo(l, 3))
@table(nMom(), nMom())
def GramX(j: Nat, k: Nat) -> Real:
    return sum(Gram(k, l) * Xm(j, l) for l in range(nMom()))
def kCf(n: Nat, j: Nat, l: Nat, m: Nat) -> Real:
    return choose(n, j) * choose(j, l) * choose(l, m) * (-2 * mu * s0) ** j
@table(nMom())
def kDiag(k: Nat) -> Real:
    return sum(kCf(n, j, l, m) if index(n - j, j - l, l - m, m) == k else 0 for n in range(11) for j in range(n + 1) for l in range(j + 1) for m in range(l + 1))
def chan(i: Nat, b: Nat, c: Nat, k: Nat) -> Real:
    return sum(phi(i, n, a) if index(n, a, b, c) == k else 0 for n in range(5) for a in range(3))
@table(9, nMom())
def chanV(r: Nat, k: Nat) -> Real:
    return chan(r, 0, 0, k) if r < 3 else chan(r, 1, 0, k) if r < 6 else chan(r - 3, 0, 1, k)
assert psd(nMom(), lambda i, j: 2 * Xm(i, j) - sum(Xm(i, k) * GramX(j, k) for k in range(nMom())) + (mu / (2 * pi ** 2) * kDiag(i) if i == j else 0) + d0 / (4 * pi) * sum(chanV(r, i) * chanV(r, j) for r in range(9)))

# 2. The exchange between channels. First, enclosures on cells in t = log(p / k) and z = cos(theta).
def nCut() -> Nat: ...
def nZs() -> Nat: ...
def cut(a: Nat) -> Real: ...
def knot(a: Nat) -> Nat: ...
def omLow() -> Real: ...
assert 0 < nZs() and 0.0014 <= omLow() and cut(0) == -14 and all(cut(nCut() - a) == -cut(a) for a in range(nCut() + 1)) and all(cut(a) < cut(a + 1) and knot(a) <= 4 * cut(a) + 100 and 4 * cut(a + 1) + 99 <= knot(a) for a in range(nCut()))
def tM(a: Nat) -> Real:
    return (cut(a) + cut(a + 1)) / 2
def tR(a: Nat) -> Real:
    return (cut(a + 1) - cut(a)) / 2
@table(nCut())
def pM(a: Nat) -> Real:
    return exp(tM(a))
@table(nCut())
def pR(a: Nat) -> Real:
    return er(tM(a), tR(a))
@table(nZs())
def zM(b: Nat) -> Real:
    return (2 * real(b) + 1) / nZs() - 1
zR = 1 / nZs()
@table(nCut(), nZs())
def yM(a: Nat, b: Nat) -> Real:
    return iv(0.5, 1 + pM(a) * (pM(a) + 2 * cs * zM(b)))
@table(nCut(), nZs())
def yR(a: Nat, b: Nat) -> Real:
    return ir(0.5, 1 + pM(a) * (pM(a) + 2 * cs * zM(b)), mr(pM(a), pR(a), pM(a) + 2 * cs * zM(b), pR(a) + 2 * cs * zR))
def pot(y: Real, x: Real) -> Real:
    return pw(0, y) + sqrt(y) * iv(1, pw(1, y) + pw(2, x)) / d0
def potRad(y: Real, r: Real, x: Real, q: Real) -> Real:
    w = pw(1, y) + pw(2, x)
    return wr(0, y, r) + mr(sqrt(y), sr(y, r), iv(1, w), ir(1, w, wr(1, y, r) + wr(2, x, q))) / d0
@table(nCut(), nZs())
def vM(a: Nat, b: Nat) -> Real:
    return pot(yM(a, b), yM(nCut() - 1 - a, b))
@table(nCut(), nZs())
def vR(a: Nat, b: Nat) -> Real:
    return potRad(yM(a, b), yR(a, b), yM(nCut() - 1 - a, b), yR(nCut() - 1 - a, b))
def oM(a: Nat, b: Nat) -> Real:
    return 1 - (vM(a, b) + vM(nCut() - 1 - a, b))
def oR(a: Nat, b: Nat) -> Real:
    return vR(a, b) + vR(nCut() - 1 - a, b)
assert all(omLow() <= oM(a, b) - oR(a, b) for a in range(nCut()) for b in range(nZs())) and omLow() <= 1 - (pot(0, 1) + pot(1, 0)) - (potRad(0, 0.000004, 1, 0.000008) + potRad(1, 0.000008, 0, 0.000004))
@table(nCut(), nZs())
def preM(a: Nat, b: Nat) -> Real:
    return yM(a, b) * sqrt(pM(a) ** 3 * sqrt(yM(a, b)) * iv(omLow(), oM(a, b)))
@table(nCut(), nZs())
def preR(a: Nat, b: Nat) -> Real:
    x = pM(a) ** 3 * sqrt(yM(a, b))
    o = iv(omLow(), oM(a, b))
    r = mr(x, mr(pM(a) ** 3, pr(pM(a), pR(a), 3), sqrt(yM(a, b)), sr(yM(a, b), yR(a, b))), o, ir(omLow(), oM(a, b), oR(a, b)))
    return mr(yM(a, b), yR(a, b), sqrt(x * o), sr(x * o, r))
@table(2, 6, 5, 3)
def phiK(k: Nat, i: Nat, a: Nat, b: Nat) -> Real:
    return phi(i, a, b) if k == 0 else abs(phi(i, a, b))
def poly(k: Nat, i: Nat, e: Real, x: Real) -> Real:
    def row(a: Nat) -> Real:
        return phiK(k, i, a, 0) + x * (phiK(k, i, a, 1) + x * phiK(k, i, a, 2))
    return row(0) + e * (row(1) + e * (row(2) + e * (row(3) + e * row(4))))
@table(6, nCut(), nZs())
def polM(i: Nat, a: Nat, b: Nat) -> Real:
    return poly(0, i, 1 - mu * yM(a, b), (cs + pM(a) * zM(b)) * yM(a, b))
@table(2, nCut(), nZs())
def facM(t: Nat, a: Nat, b: Nat) -> Real:
    return preM(a, b) if t == 0 else preM(a, b) * (pM(a) * yM(a, b))
def facR(t: Nat, a: Nat, b: Nat) -> Real:
    return preR(a, b) if t == 0 else mr(preM(a, b), preR(a, b), pM(a) * yM(a, b), mr(pM(a), pR(a), yM(a, b), yR(a, b)))
def PhM(i: Nat, a: Nat, b: Nat) -> Real:
    return facM(i // 3, a, b) * polM(i, a, b)
@table(6, nCut(), nZs())
def PhR(i: Nat, a: Nat, b: Nat) -> Real:
    e = abs(1 - mu * yM(a, b))
    u = cs + pM(a) * zM(b)
    x = abs(u * yM(a, b))
    r = poly(1, i, e + mu * yR(a, b), x + mr(u, mr(pM(a), pR(a), zM(b), zR), yM(a, b), yR(a, b))) - poly(1, i, e, x)
    return mr(facM(i // 3, a, b), facR(i // 3, a, b), polM(i, a, b), r)
def sg(m: Nat, z: Real) -> Real:
    return 1 - m / 2 * z ** 2
@table(3, nZs())
def sgM(m: Nat, b: Nat) -> Real:
    return sg(m, zM(b))
@table(3, nZs())
def sgR(m: Nat, b: Nat) -> Real:
    return m / 2 * pr(zM(b), zR, 2)
def far(i: Nat, j: Nat) -> Real:
    return 8100 * poly(1, i, 1, 1) * poly(1, j, 1, 1) * exp(-28)
def dirM(i: Nat, j: Nat, a: Nat, b: Nat) -> Real:
    return sgM(i // 3 + j // 3, b) * (PhM(i, a, b) * PhM(j, a, b))
def dirR(i: Nat, j: Nat, a: Nat, b: Nat) -> Real:
    f = PhM(i, a, b)
    g = PhM(j, a, b)
    return mr(sgM(i // 3 + j // 3, b), sgR(i // 3 + j // 3, b), f * g, mr(f, PhR(i, a, b), g, PhR(j, a, b)))
@table(6, 6)
def direct(i: Nat, j: Nat) -> Real:
    return (abs(sum(2 * tR(a) * zR * sum(dirM(i, j, a, b) for b in range(nZs())) for a in range(nCut()))) + sum(2 * tR(a) * zR * sum(dirR(i, j, a, b) for b in range(nZs())) for a in range(nCut())) + far(i, j)) / (1 + real(i // 3)) if i // 3 == j // 3 else 0

# A model of the exchange kernel, polynomial in z and piecewise linear in t, and its distance from the true one.
def model(i: Nat, j: Nat, d: Nat, n: Nat) -> Real: ...
@table(35)
def cnt(d: Nat) -> Real:
    return sum(real(1) if b + 17 == a + d else 0 for a in range(80) for b in range(80))
def hat(x: Real) -> Real:
    return max(1 - abs(x), 0)
def modelC(i: Nat, j: Nat, n: Nat, t: Real) -> Real:
    return sum(cnt(d) * model(i, j, d, n) * hat(4 * t + 17 - d) for d in range(35))
@table(6, 6, 7, nCut() + 1)
def cAt(i: Nat, j: Nat, n: Nat, a: Nat) -> Real:
    return modelC(i, j, n, cut(a))
@table(6, 6, 7, nCut())
def cM(i: Nat, j: Nat, n: Nat, a: Nat) -> Real:
    return (cAt(i, j, n, a) + cAt(i, j, n, a + 1)) / 2
@table(6, 6, 7, nCut())
def cR(i: Nat, j: Nat, n: Nat, a: Nat) -> Real:
    return abs(cAt(i, j, n, a + 1) - cAt(i, j, n, a)) / 2
@table(nZs(), 7)
def znM(b: Nat, n: Nat) -> Real:
    return zM(b) ** n
@table(3, nZs())
def sgU(m: Nat, b: Nat) -> Real:
    return sgM(m, b) + sgR(m, b)
@table(3, 7)
def zSum1(m: Nat, n: Nat) -> Real:
    return sum(sgU(m, b) * pr(zM(b), zR, n) for b in range(nZs()))
@table(3, 7)
def zSum2(m: Nat, n: Nat) -> Real:
    return sum(sgU(m, b) * abs(znM(b, n)) for b in range(nZs()))
def misfit(i: Nat, j: Nat, a: Nat, b: Nat) -> Real:
    f = PhM(i, a, b)
    g = PhM(j, nCut() - 1 - a, b)
    return abs(f * g - sum(cM(i, j, n, a) * znM(b, n) for n in range(7))) + mr(f, PhR(i, a, b), g, PhR(j, nCut() - 1 - a, b))
@table(6, 6)
def excess(i: Nat, j: Nat) -> Real:
    m = i // 3 + j // 3
    return sum(2 * tR(a) * zR * (sum(sgU(m, b) * misfit(i, j, a, b) for b in range(nZs())) + sum((abs(cM(i, j, n, a)) + cR(i, j, n, a)) * zSum1(m, n) + cR(i, j, n, a) * zSum2(m, n) for n in range(7))) for a in range(nCut())) + far(i, j)
def allow(i: Nat) -> Real: ...
def weight(i: Nat) -> Real: ...
assert all(0 <= allow(i) and 0 < weight(i) and show(sum((direct(i, j) + excess(i, j) + (direct(j, i) + excess(j, i))) / 2 * weight(j) / weight(i) for j in range(6)) + allow(i)) <= 1 for i in range(6)) and direct(4, 4) + direct(5, 5) <= 0.21

# Block b has angular momentum (b + 1) // 2, and unnatural parity if b is odd. Block 1 is the 1+ sector.
def harm00(b: Nat) -> Real:
    return 1 / 1 if b == 0 else 0
def harm01(b: Nat) -> Real:
    return 1 / 1 if b == 2 else 0
def harm02(b: Nat) -> Real:
    return 1 / 3 if b == 0 else 2 / 3 if b == 4 else 0
def harm03(b: Nat) -> Real:
    return 3 / 5 if b == 2 else 2 / 5 if b == 6 else 0
def harm04(b: Nat) -> Real:
    return 1 / 5 if b == 0 else 4 / 7 if b == 4 else 8 / 35 if b == 8 else 0
def harm05(b: Nat) -> Real:
    return 3 / 7 if b == 2 else 4 / 9 if b == 6 else 8 / 63 if b == 10 else 0
def harm06(b: Nat) -> Real:
    return 1 / 7 if b == 0 else 10 / 21 if b == 4 else 24 / 77 if b == 8 else 16 / 231 if b == 12 else 0
def harm10(b: Nat) -> Real:
    return 1 / 1 if b == 2 else 0
def harm11(b: Nat) -> Real:
    return 1 / 3 if b == 4 else 0
def harm12(b: Nat) -> Real:
    return 1 / 5 if b == 2 else 2 / 15 if b == 6 else 0
def harm13(b: Nat) -> Real:
    return 1 / 7 if b == 4 else 2 / 35 if b == 8 else 0
def harm14(b: Nat) -> Real:
    return 3 / 35 if b == 2 else 4 / 45 if b == 6 else 8 / 315 if b == 10 else 0
def harm15(b: Nat) -> Real:
    return 5 / 63 if b == 4 else 4 / 77 if b == 8 else 8 / 693 if b == 12 else 0
def harm16(b: Nat) -> Real:
    return 1 / 21 if b == 2 else 2 / 33 if b == 6 else 8 / 273 if b == 10 else 16 / 3003 if b == 14 else 0
def harm20(b: Nat) -> Real:
    return -1 / 2 if b == 1 else 1 / 6 if b == 4 else 0
def harm21(b: Nat) -> Real:
    return -1 / 10 if b == 2 else -1 / 18 if b == 3 else 2 / 45 if b == 6 else 0
def harm22(b: Nat) -> Real:
    return -1 / 10 if b == 1 else 1 / 126 if b == 4 else -1 / 90 if b == 5 else 1 / 70 if b == 8 else 0
def harm23(b: Nat) -> Real:
    return -3 / 70 if b == 2 else -1 / 42 if b == 3 else 1 / 90 if b == 6 else -1 / 350 if b == 7 else 8 / 1575 if b == 10 else 0
def harm24(b: Nat) -> Real:
    return -3 / 70 if b == 1 else -1 / 378 if b == 4 else -1 / 135 if b == 5 else 13 / 1925 if b == 8 else -4 / 4725 if b == 9 else 4 / 2079 if b == 12 else 0
def harm25(b: Nat) -> Real:
    return -1 / 42 if b == 2 else -5 / 378 if b == 3 else 1 / 297 if b == 6 else -1 / 385 if b == 7 else 44 / 12285 if b == 10 else -4 / 14553 if b == 11 else 16 / 21021 if b == 14 else 0
def harm26(b: Nat) -> Real:
    return -1 / 42 if b == 1 else -5 / 1386 if b == 4 else -1 / 198 if b == 5 else 3 / 910 if b == 8 else -4 / 4095 if b == 9 else 4 / 2205 if b == 12 else -2 / 21021 if b == 13 else 2 / 6435 if b == 16 else 0
def harm(n: Nat, t: Nat, b: Nat) -> Real:
    return (harm00(b) if n == 0 else harm01(b) if n == 1 else harm02(b) if n == 2 else harm03(b) if n == 3 else harm04(b) if n == 4 else harm05(b) if n == 5 else harm06(b) if n == 6 else 0) if t == 0 else (harm10(b) if n == 0 else harm11(b) if n == 1 else harm12(b) if n == 2 else harm13(b) if n == 3 else harm14(b) if n == 4 else harm15(b) if n == 5 else harm16(b) if n == 6 else 0) if t == 1 else (harm20(b) if n == 0 else harm21(b) if n == 1 else harm22(b) if n == 2 else harm23(b) if n == 3 else harm24(b) if n == 4 else harm25(b) if n == 5 else harm26(b) if n == 6 else 0)
def hNorm(b: Nat, t: Nat) -> Real:
    L = real((b + 1) // 2)
    return 2 * L + 1 if t == 0 or b == 0 else (2 * L + 1) / (L * (L + 1))
@table(17, 6, 6, 35)
def blk(b: Nat, i: Nat, j: Nat, d: Nat) -> Real:
    return sum(harm(n, i // 3 + j // 3, b) * model(i, j, d, n) for n in range(7))
assert all(b == 1 or psd(480, lambda i, j: sum(blk(b, i % 6, j % 6, d) if j // 6 + 17 == i // 6 + d else 0 for d in range(35)) + (hNorm(b, i % 6 // 3) * allow(i % 6) / 20 if i == j else 0)) for b in range(17))

# 3. The 1+ sector: a trial function made of dipole sources, and its residual.
def nSrc() -> Nat: ...
def source(j: Nat, e: Nat, k: Nat) -> Real: ...
@table(nSrc())
def sb(j: Nat) -> Real:
    return exp(sum(source(j, 0, k) for k in range(8)))
@table(nSrc())
def sa(j: Nat) -> Real:
    return sum(source(j, 1, k) for k in range(8)) * min(1, sb(j) ** 2)
@table(nSrc())
def sc(j: Nat) -> Real:
    return sum(source(j, 2, k) for k in range(8)) * sb(j) ** 2 * min(1, sqrt(sb(j)))
@table(nSrc())
def sB(j: Nat) -> Real:
    return sa(j) ** 2 + sb(j) ** 2
@table(nSrc())
def scb(j: Nat) -> Real:
    return sc(j) * sb(j)
def sC(j: Nat) -> Real:
    return 1 - 2 * s0 * sa(j) + sB(j)
assert all(0 < sb(j) and 0 < sC(j) and (0 <= sa(j) and sa(j) <= 0.931 * min(1, sB(j))) and 0 <= s0 * (1 - sa(j)) and s0 * (1 - sa(j)) <= 0.931 * min(1, sC(j)) for j in range(nSrc()))
def De(t: Real, z: Real) -> Real:
    return sqrt((1 - s0 ** 2) * (exp(t) + exp(-t) + 2 * cs * z))
def Fv(t: Real, z: Real) -> Real:
    q = exp(t) ** 2
    x = 2 * exp(t) * z
    return exp(11 / 4 * t) * sum(scb(j) / (q + sB(j) + sa(j) * x) ** 3 for j in range(nSrc()))
def Gv(t: Real, z: Real) -> Real:
    q = exp(t) ** 2 + 1 + 2 * s0 * exp(t) * z
    x = 2 * s0 * (exp(t) * z + 1)
    y = 2 * exp(t / 2) * De(t, z)
    return exp(9 / 4 * t) * s0 / 4 / De(t, z) * sum(sc(j) / (q + sB(j) - sa(j) * x + sb(j) * y) ** 2 for j in range(nSrc()))
# Bounds on Fv and Gv at complex arguments.
bigF = sum(abs(scb(j)) * (125000 * max(exp(-(45 / 32) * log(sB(j))), exp(-(59 / 32) * log(sB(j))))) for j in range(nSrc()))
bigG = sum(abs(sc(j)) * (12500 * exp(-(29 / 32) * log(sC(j)))) for j in range(nSrc()))

# Gauss rules for the weight 1 - e z^2, and their error on functions that are bounded by 1 in the disc of radius Z.
def nRule() -> Nat: ...
def rSize(r: Nat) -> Nat: ...
def rData(r: Nat, i: Nat, e: Nat, k: Nat) -> Real: ...
def maxSize(e: Nat) -> Nat: ...
@table(nRule(), maxSize(1))
def node(r: Nat, i: Nat) -> Real:
    return sum(rData(r, i, 0, k) for k in range(10))
@table(nRule(), maxSize(1))
def wgt(r: Nat, i: Nat) -> Real:
    return sum(rData(r, i, 1, k) for k in range(10))
assert all(all(abs(node(r, i)) <= 1 for i in range(rSize(r))) and sum(abs(wgt(r, i)) for i in range(rSize(r))) <= 3 for r in range(nRule()))
def ruleErr(r: Nat, e: Real, Z: Real, N: Nat) -> Real:
    return sum(abs((1 + (-1) ** n) * (1 / (real(n) + 1) - e / (real(n) + 3)) - sum(wgt(r, i) * node(r, i) ** n for i in range(rSize(r)))) / Z ** n for n in range(N)) + 5 / Z ** N / (1 - 1 / Z)
def nPan() -> Nat: ...
def edge(P: Nat) -> Real: ...
def pRule(P: Nat, e: Nat) -> Nat: ...
def pTerms(P: Nat, e: Nat) -> Nat: ...
def pZ(P: Nat) -> Real: ...
def pH(P: Nat) -> Real:
    return (edge(P + 1) - edge(P)) / 2
# Near t = 0, the rule in z is a Gauss-Legendre rule, mapped by z = Z (v^2 - 1) with v = g (1 + r x) / (1 - r x).
def nMapped() -> Nat: ...
def pRho(P: Nat) -> Real: ...
def vLo(P: Nat) -> Real:
    return sqrt(sqrt(1 - 1 / pZ(P)))
def vHi(P: Nat) -> Real:
    return sqrt(sqrt(1 + 1 / pZ(P)))
def vG(P: Nat) -> Real:
    return vLo(P) * vHi(P)
def vQ(P: Nat) -> Real:
    return (vHi(P) - vLo(P)) / (vHi(P) + vLo(P))
def mob(P: Nat, x: Real) -> Real:
    return vG(P) * ((1 + x) / (1 - x))
@table(nPan(), maxSize(1))
def zN(P: Nat, j: Nat) -> Real:
    return pZ(P) * (mob(P, vQ(P) * node(pRule(P, 1), j)) ** 2 - 1) if P < nMapped() else node(pRule(P, 1), j)
@table(nPan(), maxSize(1))
def zW(P: Nat, j: Nat) -> Real:
    x = node(pRule(P, 1), j)
    return wgt(pRule(P, 1), j) * ((1 - zN(P, j) ** 2) * (4 * pZ(P) * vG(P) * vQ(P) * mob(P, vQ(P) * x) / (1 - vQ(P) * x) ** 2)) if P < nMapped() else wgt(pRule(P, 1), j)
def zErr(P: Nat) -> Real:
    return (1 + (pZ(P) * (mob(P, pRho(P)) ** 2 + 1)) ** 2) * (4 * pZ(P) * vG(P) * vQ(P) * mob(P, pRho(P)) / (1 - pRho(P)) ** 2) * ruleErr(pRule(P, 1), 0, pRho(P) / vQ(P), pTerms(P, 1)) if P < nMapped() else ruleErr(pRule(P, 1), 1, pZ(P), pTerms(P, 1))
# Beyond the first panel, the rule in t is mapped by t = log(1 + v), with v as before.
def tG(P: Nat) -> Real:
    return sqrt(exp(edge(P)) - 1) * sqrt(exp(edge(P + 1)) - 1)
def tQ(P: Nat) -> Real:
    return (sqrt(exp(edge(P + 1)) - 1) - sqrt(exp(edge(P)) - 1)) / (sqrt(exp(edge(P + 1)) - 1) + sqrt(exp(edge(P)) - 1))
@table(nPan(), maxSize(0))
def tau(P: Nat, i: Nat) -> Real:
    x = node(pRule(P, 0), i)
    return edge(P) + pH(P) + pH(P) * x if P == 0 else log(1 + tG(P) * ((1 + tQ(P) * x) / (1 - tQ(P) * x)))
@table(nPan(), maxSize(0))
def tW(P: Nat, i: Nat) -> Real:
    x = tQ(P) * node(pRule(P, 0), i)
    v = tG(P) * ((1 + x) / (1 - x))
    return wgt(pRule(P, 0), i) * (pH(P) if P == 0 else 2 * tQ(P) / (1 - x ** 2) * (v / (1 + v)))
def tErr(P: Nat) -> Real:
    return pH(P) * ruleErr(pRule(P, 0), 0, 2, pTerms(P, 0)) if P == 0 else 100 / 3 * ruleErr(pRule(P, 0), 0, 0.969 / tQ(P), pTerms(P, 0))
assert edge(0) == 0 and all(0 <= edge(P) for P in range(nPan() + 1)) and all(pRule(P, 0) < nRule() and pRule(P, 1) < nRule() and 0 < pH(P) and all(edge(P) <= tau(P, i) and tau(P, i) <= edge(P + 1) for i in range(rSize(pRule(P, 0)))) and 1 < pZ(P) and ((0.931 * pZ(P) <= (exp(edge(P)) + exp(-edge(P))) / 2 and 0 < vQ(P) and vQ(P) < pRho(P) and pRho(P) < 1 and 1 / 7 <= mob(P, -pRho(P)) and mob(P, pRho(P)) <= 7) if P < nMapped() else 0.931 * pZ(P) <= 0.49 * (exp(edge(P)) + exp(-edge(P)))) and ((pH(P) <= 1 and 0.951 <= cos(2 * pH(P))) if P == 0 else (0 < edge(P) and 0 < tQ(P) and tQ(P) < 0.969)) and all(abs(zN(P, j)) <= 1 for j in range(rSize(pRule(P, 1)))) and sum(abs(zW(P, j)) for j in range(rSize(pRule(P, 1)))) <= 3 for P in range(nPan()))
quadErr = sum(exp(-(3 / 8) * (edge(P) - 5)) * (3 * tErr(P) + 2 * pH(P) * zErr(P)) for P in range(nPan())) + 6 * exp(-(3 / 8) * edge(nPan()))

# Each panel, and its mirror image (e = 1), sums only a window of the sources, and bounds the rest.
def window(P: Nat, e: Nat, k: Nat) -> Nat: ...
@table(nPan(), 2)
def pLow(P: Nat, e: Nat) -> Real:
    return exp(edge(P) if e == 0 else -edge(P + 1)) ** 2
@table(nPan(), 2)
def skipF(P: Nat, e: Nat) -> Real:
    return sum(0 if window(P, e, 0) <= j and j < window(P, e, 1) else abs(scb(j)) / ((pLow(P, e) + sB(j)) / 50) ** 3 for j in range(nSrc()))
@table(nPan(), 2)
def skipG(P: Nat, e: Nat) -> Real:
    return sum(0 if window(P, e, 2) <= j and j < window(P, e, 3) else abs(sc(j)) / ((pLow(P, e) + sC(j)) / 50) ** 2 for j in range(nSrc()))
def cube(x: Real) -> Real:
    return x * x * x
def square(x: Real) -> Real:
    return x * x
def Fw(t: Real, z: Real, a: Nat, b: Nat) -> Real:
    q = exp(t) ** 2
    x = 2 * exp(t) * z
    return exp(11 / 4 * t) * sum(scb(a + j) / cube(q + sB(a + j) + sa(a + j) * x) for j in range(min(b, nSrc()) - a))
def Gw(t: Real, z: Real, a: Nat, b: Nat) -> Real:
    q = exp(t) ** 2 + 1 + 2 * s0 * exp(t) * z
    x = 2 * s0 * (exp(t) * z + 1)
    y = 2 * exp(t / 2) * De(t, z)
    return exp(9 / 4 * t) * s0 / 4 / De(t, z) * sum(sc(a + j) / square(q + sB(a + j) - sa(a + j) * x + sb(a + j) * y) for j in range(min(b, nSrc()) - a))
@table(maxSize(0), nPan(), maxSize(1), 2)
def Ft(i: Nat, P: Nat, j: Nat, e: Nat) -> Real:
    return Fw((-1) ** e * tau(P, i), zN(P, j), window(P, e, 0), window(P, e, 1)) if i < rSize(pRule(P, 0)) and j < rSize(pRule(P, 1)) else 0
@table(maxSize(0), nPan(), maxSize(1), 2)
def Gt(i: Nat, P: Nat, j: Nat, e: Nat) -> Real:
    return Gw((-1) ** e * tau(P, i), zN(P, j), window(P, e, 2), window(P, e, 3)) if i < rSize(pRule(P, 0)) and j < rSize(pRule(P, 1)) else 0
def Fr(i: Nat, P: Nat, e: Nat) -> Real:
    return abs(exp(11 / 4 * ((-1) ** e * tau(P, i)))) * skipF(P, e)
def Gr(i: Nat, P: Nat, j: Nat, e: Nat) -> Real:
    t = (-1) ** e * tau(P, i)
    return abs(exp(9 / 4 * t) * s0 / 4 / De(t, zN(P, j))) * skipG(P, e)
def combo(m: Nat, f: Real, g: Real, h: Real) -> Real:
    return (g + h - f) * (g + h - f) if m == 0 else (g + h - f) * g if m == 1 else (g + h) * (g + h)
def comboR(m: Nat, f: Real, g: Real, h: Real, a: Real, b: Real, c: Real) -> Real:
    return mr(g + h - f, b + c + a, g + h - f, b + c + a) if m == 0 else mr(g + h - f, b + c + a, g, b) if m == 1 else mr(g + h, b + c, g + h, b + c)
def quad(m: Nat) -> Real:
    return sum(sum(zW(P, j) * sum(tW(P, i) * (De(tau(P, i), zN(P, j)) * (combo(m, Ft(i, P, j, 0), Gt(i, P, j, 0), Gt(i, P, j, 1)) + combo(m, Ft(i, P, j, 1), Gt(i, P, j, 1), Gt(i, P, j, 0)))) for i in range(rSize(pRule(P, 0)))) for j in range(rSize(pRule(P, 1)))) for P in range(nPan()))
def err(m: Nat) -> Real:
    return show(2 * (4 * (bigF + 2 * bigG) ** 2) * quadErr) + show(sum(sum(abs(zW(P, j)) * sum(abs(tW(P, i)) * (abs(De(tau(P, i), zN(P, j))) * (comboR(m, Ft(i, P, j, 0), Gt(i, P, j, 0), Gt(i, P, j, 1), Fr(i, P, 0), Gr(i, P, j, 0), Gr(i, P, j, 1)) + comboR(m, Ft(i, P, j, 1), Gt(i, P, j, 1), Gt(i, P, j, 0), Fr(i, P, 1), Gr(i, P, j, 1), Gr(i, P, j, 0)))) for i in range(rSize(pRule(P, 0)))) for j in range(rSize(pRule(P, 1)))) for P in range(nPan())))

# By Temple's inequality, the bottom of the form's spectrum at s0 is between -eps and eps / 100.
def eps() -> Real: ...
assert 0 < eps() and eps() <= 0.00000006 and 200 * (abs(show(quad(1))) + err(1)) + 5053 * (show(quad(0)) + err(0)) < eps() * (show(quad(2)) - err(2))
lower = 13.3838820962062013326949895833456506469824259730348074802985554704138411024317034428171596629881971993865337
upper = 13.3838820962062013326949895833456506469824259730348074802985554704138411024317034428171596629881971993873695
assert 0 < lower and 0 < upper and lower / (lower + 1) <= (1 - eps() / 2.2) * s0 and s0 <= (1 - eps() / 220) * (upper / (upper + 1))
```

The certificate's arrays, by value or by size: pCount = [6, 1, 3]; pCoef: 3 × 12; pPow = [[0, 1, 5, 11, 15, 28, 0, 0, 0, 0, 0, 0], [20, 0, 0, 0, 0, 0, 0, 0, 0, 0, 0, 0], [0, 6, 12, 0, 0, 0, 0, 0, 0, 0, 0, 0]]; expo: 1001 × 4; index: 11 × 11 × 11 × 11; Xm: 1001 × 1001; phi: 6 × 5 × 3; cut: 2689; nCut = 2688; nZs = 768; knot: 2688; omLow = 0.0015023307713977769; model: 6 × 6 × 35 × 7; allow: 6; weight: 6; nTs = 300000; sPart: 8; nMom = 1001; nSrc = 24502; source: 24502 × 3 × 8; nRule = 182; rSize: 182; rData: 182 × 173 × 2 × 10; maxSize = [173, 173]; nPan = 234; edge: 235; pRule: 234 × 2; pZ: 234; pTerms: 234 × 2; pRho: 234; nMapped = 8; window: 234 × 2 × 4; eps = 9.451442046644653e-105.

The calls to `show` printed:

```text
[0.9987604177762482217957726 +/- 4.23e-26]
[0.9985859418460768894534660 +/- 1.04e-26]
[0.9972867552875350791438706 +/- 2.39e-26]
[0.9990566697524765815925732 +/- 3.50e-26]
[0.9978545144839454776764954 +/- 4.70e-26]
[0.9975327059582752475009790 +/- 1.30e-26]
[1.210787077353916777916249e-112 +/- 3.39e-137]
[6.934693457669879570028554e-109 +/- 1.45e-123]
[2.000000000000000000000000 +/- 1e-29]
[8.228271904326946115478706e-117 +/- 2.54e-142]
[6.934693457669879570028554e-109 +/- 1.45e-123]
[2.877635653443070137715379e-108 +/- 2.67e-133]
[5.242286056210096340360318e-113 +/- 2.46e-138]
[6.934693457669879570028554e-109 +/- 1.45e-123]
[9.737686067801934545898776e-109 +/- 1.22e-134]
```

## Proof

Comments that start with `-->` or `/->` are Lean's own output: what is new in the first goal and its hypotheses before the next tactic, apart from very long entries. In them, … is a subterm that hasn't changed since that goal or hypothesis was last shown.

```lean
noncomputable section
open MeasureTheory Real Set Filter Topology
open scoped RealInnerProductSpace ENNReal
namespace STM
section
/-! ### Integrals with a known value -/
abbrev E := Space
def ev (i : Fin 3) : E := EuclideanSpace.single i 1
@[simp] lemma ev_apply (i j : Fin 3) : ev i j = if j = i then 1 else 0 := by simp [ev]
@[simp] lemma norm_ev (i : Fin 3) : ‖ev i‖ = 1 := by simp [ev]
lemma inner3 (x y : E) : ⟪x, y⟫ = x 0 * y 0 + x 1 * y 1 + x 2 * y 2 := by
  simp [PiLp.inner_apply, Fin.sum_univ_three]; ring
lemma norm3 (x : E) : ‖x‖ ^ 2 = x 0 ^ 2 + x 1 ^ 2 + x 2 ^ 2 := by
  rw [← real_inner_self_eq_norm_sq, inner3]; ring
@[simp] lemma ev_inner (i : Fin 3) (x : E) : ⟪ev i, x⟫ = x i := by
  rw [inner3]; /-> ⊢ (ev i).ofLp 0 * x.ofLp 0 + (ev i).ofLp 1 * x.ofLp 1 + (ev i).ofLp 2 * x.ofLp 2 = x.ofLp i -/ fin_cases i <;> simp
@[simp] lemma inner_ev (i : Fin 3) (x : E) : ⟪x, ev i⟫ = x i := by rw [real_inner_comm, ev_inner]

structure HasInt {α : Type*} [MeasurableSpace α] (μ : Measure α) (f : α → ℝ) (v : ℝ) : Prop where
  int : Integrable f μ
  eq : ∫ x, f x ∂μ = v

abbrev pos : Measure ℝ := volume.restrict (Ioi 0)
lemma ae_pos : ∀ᵐ x ∂pos, 0 < x := ae_restrict_mem measurableSet_Ioi

section
variable {α β : Type*} [MeasurableSpace α] [MeasurableSpace β] {μ : Measure α} {ν : Measure β} {f g : α → ℝ} {v w : ℝ}
lemma HasInt.ae (h : HasInt μ f v) (hf : ∀ᵐ x ∂μ, f x = g x) (hv : v = w) : HasInt μ g w :=
  ⟨h.int.congr hf, by rw [← integral_congr_ae hf, h.eq, hv]⟩
lemma HasInt.congr (h : HasInt μ f v) (hf : ∀ x, f x = g x) (hv : v = w) : HasInt μ g w := h.ae (.of_forall hf) hv
lemma HasInt.congr_pos {f g : ℝ → ℝ} (h : HasInt pos f v) (hf : ∀ x, 0 < x → f x = g x) (hv : v = w) : HasInt pos g w :=
  h.ae (ae_pos.mono hf) hv
lemma hasInt (h : Integrable f μ) : HasInt μ f (∫ x, f x ∂μ) := ⟨h, rfl⟩
lemma HasInt.add (h : HasInt μ f v) (k : HasInt μ g w) : HasInt μ (fun x => f x + g x) (v + w) :=
  ⟨h.int.add k.int, by rw [integral_add h.int k.int, h.eq, k.eq]⟩
lemma HasInt.sub (h : HasInt μ f v) (k : HasInt μ g w) : HasInt μ (fun x => f x - g x) (v - w) :=
  ⟨h.int.sub k.int, by rw [integral_sub h.int k.int, h.eq, k.eq]⟩
lemma HasInt.mul (h : HasInt μ f v) (c : ℝ) : HasInt μ (fun x => c * f x) (c * v) :=
  ⟨h.int.const_mul c, by rw [integral_const_mul, h.eq]⟩
lemma HasInt.sum {ι : Type*} (S : Finset ι) {f : ι → α → ℝ} {v : ι → ℝ} (h : ∀ i ∈ S, HasInt μ (f i) (v i)) :
    HasInt μ (fun x => ∑ i ∈ S, f i x) (∑ i ∈ S, v i) :=
  ⟨integrable_finset_sum _ fun i hi => (h i hi).int, by
    rw [integral_finset_sum _ fun i hi => (h i hi).int]; exact Finset.sum_congr rfl fun i hi => (h i hi).eq⟩
lemma HasInt.le_ae (h : HasInt μ f v) (k : HasInt μ g w) (hl : ∀ᵐ x ∂μ, f x ≤ g x) : v ≤ w := by
  rw [← h.eq, ← k.eq]; /-> ⊢ ∫ (x : α), f x ∂μ ≤ ∫ (x : α), g x ∂μ -/ exact integral_mono_ae h.int k.int hl
lemma HasInt.le (h : HasInt μ f v) (k : HasInt μ g w) (hl : ∀ x, f x ≤ g x) : v ≤ w := h.le_ae k (.of_forall hl)
lemma HasInt.nonneg (h : HasInt μ f v) (hl : ∀ x, 0 ≤ f x) : 0 ≤ v := h.eq ▸ integral_nonneg hl
lemma HasInt.unique (h : HasInt μ f v) (k : HasInt μ g w) (hl : ∀ x, f x = g x) : v = w :=
  (h.congr hl rfl).eq.symm.trans k.eq
lemma HasInt.comp {T : β → α} (h : HasInt μ f v) (hT : MeasurePreserving T ν μ) : HasInt ν (fun x => f (T x)) v :=
  ⟨hT.integrable_comp_of_integrable h.int, by
    --> ⊢ ∫ (x : β), f (T x) ∂ν = v
    rw [← integral_map hT.aemeasurable (by rw [hT.map_eq]; exact h.int.1), hT.map_eq, h.eq]⟩
lemma int_congr (h : ∀ x, f x = g x) : ∫ x, f x ∂μ = ∫ x, g x ∂μ := by simp only [h]
variable [SFinite μ] [SFinite ν]
lemma HasInt.prod {g : β → ℝ} (h : HasInt μ f v) (k : HasInt ν g w) : HasInt (μ.prod ν) (fun x => f x.1 * g x.2) (v * w) :=
  ⟨h.int.mul_prod k.int, by rw [integral_prod_mul, h.eq, k.eq]⟩
lemma HasInt.swap {F : α × β → ℝ} (h : HasInt (μ.prod ν) F v) : HasInt (ν.prod μ) (fun x => F (x.2, x.1)) v :=
  h.comp Measure.measurePreserving_swap
lemma HasInt.fubini {F : α × β → ℝ} (h : HasInt (μ.prod ν) F v) : HasInt μ (fun x => ∫ y, F (x, y) ∂ν) v :=
  ⟨h.int.integral_prod_left, by rw [← integral_prod _ h.int, h.eq]⟩
lemma HasInt.lift (h : HasInt μ f v) (F : α → β → ℝ) (hm : Measurable fun x : α × β => F x.1 x.2)
    (hF : ∀ᵐ x ∂μ, (∀ᵐ y ∂ν, 0 ≤ F x y) ∧ HasInt ν (F x) (f x)) : HasInt (μ.prod ν) (fun x => F x.1 x.2) v := by
  have hi : Integrable (fun x : α × β => F x.1 x.2) (μ.prod ν) := by
    refine (integrable_prod_iff hm.aestronglyMeasurable).2 ⟨hF.mono fun x hx => hx.2.int, h.int.congr (hF.mono fun x hx => ?_)⟩
    --> x : α;  hx : (∀ᵐ (y : β) ∂ν, 0 ≤ F x y) ∧ HasInt ν (F x) (f x)
    --> ⊢ f x = (fun x => ∫ (y : β), ‖F (x, y).1 (x, y).2‖ ∂ν) x
    exact (hx.2.ae (hx.1.mono fun y hy => (Real.norm_of_nonneg hy).symm) rfl).eq.symm
  exact ⟨hi, by rw [integral_prod _ hi, ← h.eq]; /-> ⊢ ∫ (x : α), ∫ (y : β), F (x, y).1 (x, y).2 ∂ν ∂μ = ∫ (x : α), f x ∂μ -/ exact integral_congr_ae (hF.mono fun x hx => hx.2.eq)⟩
lemma HasInt.tonelli {g : β → ℝ} (h : HasInt μ f v) (F : α → β → ℝ) (hm : Measurable fun x : α × β => F x.1 x.2)
    (hF : ∀ᵐ x ∂μ, (∀ᵐ y ∂ν, 0 ≤ F x y) ∧ HasInt ν (F x) (f x)) (hg : ∀ᵐ y ∂ν, HasInt μ (fun x => F x y) (g y)) : HasInt ν g v :=
  (h.lift F hm hF).swap.fubini.ae (hg.mono fun y hy => hy.eq) rfl
end

lemma hasInt_deriv {F f : ℝ → ℝ} {l : ℝ} (hd : ∀ x, 0 ≤ x → HasDerivAt F (f x) x) (hp : ∀ x, 0 < x → 0 ≤ f x)
    (hl : Tendsto F atTop (𝓝 l)) : HasInt pos f (l - F 0) :=
  ⟨integrableOn_Ioi_deriv_of_nonneg' hd hp hl, integral_Ioi_of_hasDerivAt_of_nonneg' hd hp hl⟩

lemma tendsto_inv_trick {F : ℝ → ℝ} (H : ℝ → ℝ) (hc : ContinuousAt H 0) (h : ∀ x, 0 < x → H x⁻¹ = F x) : Tendsto F atTop (𝓝 (H 0)) :=
  (hc.tendsto.comp tendsto_inv_atTop_zero).congr' ((eventually_gt_atTop 0).mono h)

lemma HasInt.toExp {f : ℝ → ℝ} {v : ℝ} (h : HasInt pos f v) : HasInt volume (fun t => exp t * f (exp t)) v := by
  have hd : ∀ x ∈ (univ : Set ℝ), HasDerivWithinAt exp (exp x) univ x := fun x _ => (hasDerivAt_exp x).hasDerivWithinAt
  have h1 := integral_image_eq_integral_abs_deriv_smul .univ hd exp_injective.injOn f
  --> h1 : ∫ (x : ℝ) in rexp '' univ, f x = ∫ (x : ℝ) in univ, |rexp x| • f (rexp x)
  have h2 := integrableOn_image_iff_integrableOn_abs_deriv_smul .univ hd exp_injective.injOn f
  --> h2 : IntegrableOn f (rexp '' univ) volume ↔ IntegrableOn (fun x => |rexp x| • f (rexp x)) univ volume
  simp at h1 h2
  --> h1 : ∫ (x : ℝ) in Ioi 0, f x = ∫ (x : ℝ), rexp x * f (rexp x)
  --> h2 : IntegrableOn f (Ioi 0) volume ↔ Integrable (fun x => rexp x * f (rexp x)) volume
  exact ⟨h2.1 h.int, h1 ▸ h.eq⟩

/-! ### The orthogonal group -/
instance : ContinuousStar (E →L[ℝ] E) := ⟨(ContinuousLinearMap.adjoint (𝕜 := ℝ) (E := E) (F := E)).continuous⟩
def G : Type := unitary (E →L[ℝ] E)
instance : Group G := inferInstanceAs (Group (unitary (E →L[ℝ] E)))
instance : MetricSpace G := inferInstanceAs (MetricSpace (unitary (E →L[ℝ] E)))
instance : IsTopologicalGroup G := inferInstanceAs (IsTopologicalGroup (unitary (E →L[ℝ] E)))
def rot (g : G) : E ≃ₗᵢ[ℝ] E := Unitary.linearIsometryEquiv g
instance : CompactSpace G := by
  refine isCompact_iff_compactSpace.1 (Metric.isCompact_of_isClosed_isBounded (isClosed_unitary (R := E →L[ℝ] E)) ?_)
  --> ⊢ Bornology.IsBounded ↑(unitary (E →L[ℝ] E))
  refine isBounded_iff_forall_norm_le.2 ⟨1, fun g hg => ContinuousLinearMap.opNorm_le_bound _ zero_le_one fun x => ?_⟩
  --> g : E →L[ℝ] E;  hg : g ∈ ↑(unitary (E →L[ℝ] E));  x : E  ⊢ ‖g x‖ ≤ 1 * ‖x‖
  rw [one_mul]; /-> ⊢ ‖g x‖ ≤ ‖x‖ -/ exact ((rot ⟨g, hg⟩).norm_map x).le
instance mG : MeasurableSpace G := borel G
instance : BorelSpace G := ⟨rfl⟩
instance : MeasureSpace G := ⟨Measure.haarMeasure ⊤⟩
instance : (volume : Measure G).IsHaarMeasure := Measure.isHaarMeasure_haarMeasure _
instance : IsProbabilityMeasure (volume : Measure G) := ⟨Measure.haarMeasure_self (K₀ := ⊤)⟩
instance : (volume : Measure G).IsMulRightInvariant := ⟨fun g => by
  --> ⊢ Measure.map (fun x => x * g) volume = volume
  have := Measure.isProbabilityMeasure_map (μ := (volume : Measure G)) (measurable_mul_const g).aemeasurable
  --> this : IsProbabilityMeasure (Measure.map (fun x => x * g) volume)
  exact Measure.isHaarMeasure_eq_of_isProbabilityMeasure _ _⟩
@[simp] lemma rot_mul (g h : G) (x : E) : rot (g * h) x = rot g (rot h x) := rfl
@[simp] lemma rot_one (x : E) : rot 1 x = x := rfl
@[fun_prop] lemma cont_rot {X : Type*} [TopologicalSpace X] {g : X → G} {x : X → E} (hg : Continuous g) (hx : Continuous x) :
    Continuous fun a => rot (g a) (x a) :=
  Continuous.clm_apply (continuous_subtype_val.comp hg) hx
def refl (n : E) : G := Unitary.linearIsometryEquiv.symm (ℝ ∙ n)ᗮ.reflection
lemma rot_refl' (n : E) : rot (refl n) = (ℝ ∙ n)ᗮ.reflection := MulEquiv.apply_symm_apply _ _
lemma rot_refl (n x : E) : rot (refl n) x = x - (2 * ⟪n, x⟫ / ‖n‖ ^ 2) • n := by
  rw [rot_refl', Submodule.reflection_orthogonal_apply, Submodule.reflection_singleton_apply]
  --> ⊢ -(2 • (⟪n, x⟫ / ↑‖n‖ ^ 2) • n - x) = x - (2 * ⟪n, x⟫ / ‖n‖ ^ 2) • n
  simp; /-> ⊢ 2 • (⟪n, x⟫ / ‖n‖ ^ 2) • n = (2 * ⟪n, x⟫ / ‖n‖ ^ 2) • n -/ module
@[simp] lemma refl_refl (n x : E) : rot (refl n) (rot (refl n) x) = x := by rw [rot_refl']; /-> ⊢ (ℝ ∙ n)ᗮ.reflection ((ℝ ∙ n)ᗮ.reflection x) = x -/ simp
lemma refl_self (n : E) : rot (refl n) n = -n := by
  rw [rot_refl']; /-> ⊢ (ℝ ∙ n)ᗮ.reflection n = -n -/ exact Submodule.reflection_orthogonalComplement_singleton_eq_neg n
lemma refl_perp {n x : E} (h : ⟪n, x⟫ = 0) : rot (refl n) x = x := by simp [rot_refl, h]
lemma refl_sub {u v : E} (h : ‖u‖ = ‖v‖) : rot (refl (u - v)) u = v := by rw [rot_refl']; /-> ⊢ (ℝ ∙ (u - v))ᗮ.reflection u = v -/ exact Submodule.reflection_sub h
lemma refl_inner (n x y : E) : ⟪rot (refl n) x, y⟫ = ⟪x, rot (refl n) y⟫ := by
  rw [← (rot (refl n)).inner_map_map, refl_refl]
lemma refl_ev (i j : Fin 3) (x : E) : rot (refl (ev i)) x j = if j = i then -x j else x j := by
  rw [rot_refl]; by_cases h : j = i <;> simp [h]; /-> h : j = i  ⊢ x.ofLp i - 2 * x.ofLp i = -x.ofLp i -/ ring
def dir (g : G) : E := rot g (ev 0)
@[simp] lemma norm_dir (g : G) : ‖dir g‖ = 1 := by simp [dir]
@[simp] lemma dir_mul (g h : G) : dir (g * h) = rot g (dir h) := rfl
@[fun_prop] lemma cont_dir : Continuous dir := cont_rot continuous_id continuous_const
lemma dir_surj {u : E} (h : ‖u‖ = 1) : ∃ g, dir g = u := ⟨_, refl_sub (by simp [h])⟩
lemma exists_dir (u : E) : ∃ g, ‖u‖ • dir g = u :=
  ⟨refl (‖u‖ • ev 0 - u), by rw [dir, ← map_smul]; /-> ⊢ (rot (refl (‖u‖ • ev 0 - u))) (‖u‖ • ev 0) = u -/ exact refl_sub (by simp [norm_smul])⟩
lemma intG {f : G → ℝ} (h : Continuous f) : Integrable f := h.integrable_of_hasCompactSupport (.of_compactSpace _)
lemma hasG (f : G → ℝ) (h : Continuous f := by fun_prop) : HasInt volume f (∫ g, f g) := hasInt (intG h)
lemma hasG_const (c : ℝ) : HasInt volume (fun _ : G => c) c := ⟨integrable_const c, by simp⟩

/-! ### Polar coordinates -/
lemma lint_radial (F : ℝ → ℝ≥0∞) (hF : Measurable F) :
    ∫⁻ x : E, F ‖x‖ = ∫⁻ t, ENNReal.ofReal (4 * π * exp t ^ 3) * F (exp t) := by
  have h1 : ∫⁻ x : E, F ‖x‖ = ∫⁻ x : ({(0)}ᶜ : Set E), F ‖x.1‖ ∂((volume : Measure E).comap (↑)) := by
    rw [lintegral_subtype_comap (measurableSet_singleton _).compl fun x => F ‖x‖, restrict_compl_singleton]
  have h2 := (volume : Measure E).measurePreserving_homeomorphUnitSphereProd.lintegral_comp (f := fun x => F x.2) (by fun_prop)
  --> h2 : ∫⁻ (a : ↑{0}ᶜ), F ↑((homeomorphUnitSphereProd E) a).2 ∂Measure.comap Subtype.val volume = ∫⁻ (b : ↑(Metric.sphere 0 1) × ↑(Ioi 0)), F ↑b.2 ∂volume.toSphere.prod (Measure.volumeIoiPow (Module.finrank ℝ E - 1))
  simp only [homeomorphUnitSphereProd_apply_snd_coe] at h2
  --> h2 : ∫⁻ (a : ↑{0}ᶜ), F ‖↑a‖ ∂Measure.comap Subtype.val volume = …
  have hd : ∀ x ∈ (univ : Set ℝ), HasDerivWithinAt exp (exp x) univ x := fun x _ => (hasDerivAt_exp x).hasDerivWithinAt
  have h3 := lintegral_image_eq_lintegral_abs_deriv_mul .univ hd exp_injective.injOn (fun r => ENNReal.ofReal (r ^ 2) * F r)
  --> h3 : ∫⁻ (x : ℝ) in rexp '' univ, ENNReal.ofReal (x ^ 2) * F x = ∫⁻ (x : ℝ) in univ, ENNReal.ofReal |rexp x| * (ENNReal.ofReal (rexp x ^ 2) * F (rexp x))
  simp only [image_univ, range_exp, Measure.restrict_univ, abs_exp] at h3
  --> h3 : ∫⁻ (x : ℝ) in Ioi 0, ENNReal.ofReal (x ^ 2) * F x = ∫⁻ (x : ℝ), ENNReal.ofReal (rexp x) * …
  rw [← lintegral_subtype_comap measurableSet_Ioi] at h3
  --> h3 : ∫⁻ (x : ↑(Ioi 0)), ENNReal.ofReal (↑x ^ 2) * F ↑x ∂Measure.comap Subtype.val volume = …
  rw [h1, h2, lintegral_prod _ (by fun_prop)]
  --> ⊢ ∫⁻ (x : ↑(Metric.sphere 0 1)), ∫⁻ (y : ↑(Ioi 0)), F ↑(x, y).2 ∂Measure.volumeIoiPow (Module.finrank ℝ E - 1) ∂volume.toSphere = …
  simp only [lintegral_const, Measure.toSphere_apply_univ, EuclideanSpace.volume_ball_fin_three, Measure.volumeIoiPow, finrank_euclideanSpace_fin]
  --> ⊢ (∫⁻ (y : ↑(Ioi 0)), F ↑y ∂(Measure.comap Subtype.val volume).withDensity fun r => ENNReal.ofReal (↑r ^ (3 - 1))) * (↑3 * (ENNReal.ofReal 1 ^ 3 * ENNReal.ofReal (π * 4 / 3))) = …
  rw [lintegral_withDensity_eq_lintegral_mul _ (by fun_prop) (by fun_prop)]
  --> ⊢ (∫⁻ (a : ↑(Ioi 0)), ((fun r => ENNReal.ofReal (↑r ^ (3 - 1))) * fun y => F ↑y) a ∂Measure.comap Subtype.val volume) * … = …
  erw [h3]
  --> ⊢ (∫⁻ (x : ℝ), ENNReal.ofReal (rexp x) * (ENNReal.ofReal (rexp x ^ 2) * F (rexp x))) * … = …
  rw [← lintegral_mul_const _ (by fun_prop)]
  --> ⊢ ∫⁻ (a : ℝ), ENNReal.ofReal (rexp a) * (ENNReal.ofReal (rexp a ^ 2) * F (rexp a)) * … = …
  refine lintegral_congr fun t => ?_
  --> t : ℝ  ⊢ ENNReal.ofReal (rexp t) * (ENNReal.ofReal (rexp t ^ 2) * F (rexp t)) * … = …
  rw [show 4 * π * exp t ^ 3 = exp t * (exp t ^ 2 * (3 * (π * 4 / 3))) by ring, ENNReal.ofReal_mul (exp_pos t).le,
    ENNReal.ofReal_mul (sq_nonneg _), ENNReal.ofReal_mul (p := 3) (by norm_num)]
  --> ⊢ … = ENNReal.ofReal (rexp t) * (ENNReal.ofReal (rexp t ^ 2) * (ENNReal.ofReal 3 * ENNReal.ofReal (π * 4 / 3))) * F (rexp t)
  simp; /-> ⊢ … * (3 * ENNReal.ofReal (π * 4 / 3)) = ENNReal.ofReal (rexp t) * (ENNReal.ofReal (rexp t ^ 2) * (3 * ENNReal.ofReal (π * 4 / 3))) * F (rexp t) -/ ring

abbrev Γ := ℝ × G
def pt (γ : Γ) : E := exp γ.1 • dir γ.2
@[fun_prop] lemma cont_pt : Continuous pt := by unfold pt; /-> ⊢ Continuous fun γ => rexp γ.1 • dir γ.2 -/ fun_prop
@[simp] lemma norm_pt (γ : Γ) : ‖pt γ‖ = exp γ.1 := by simp [pt, norm_smul]

lemma polar_mp : MeasurePreserving pt (volume.withDensity fun γ : Γ => ENNReal.ofReal (4 * π * exp γ.1 ^ 3)) volume := by
  refine ⟨cont_pt.measurable, Measure.ext_of_lintegral _ fun f hf => ?_⟩
  --> f : E → ℝ≥0∞;  hf : Measurable f  ⊢ ∫⁻ (a : E), f a ∂Measure.map pt … = ∫⁻ (a : E), f a
  have hp := cont_pt.measurable
  --> hp : Measurable pt
  have hd := cont_dir.measurable
  --> hd : Measurable dir
  rw [lintegral_map hf hp, lintegral_withDensity_eq_lintegral_mul _ (by fun_prop) (by fun_prop), Measure.volume_eq_prod, lintegral_prod _ (by fun_prop)]
  --> ⊢ ∫⁻ (x : ℝ) (y : G), ((fun γ => …) * fun a => f (pt a)) (x, y) = ∫⁻ (a : E), f a
  simp only [Pi.mul_apply, pt]
  --> ⊢ ∫⁻ (x : ℝ) (y : G), ENNReal.ofReal (4 * π * rexp x ^ 3) * f (rexp x • dir y) = ∫⁻ (a : E), f a
  simp_rw [lintegral_const_mul' _ _ ENNReal.ofReal_ne_top]
  --> ⊢ ∫⁻ (x : ℝ), ENNReal.ofReal (4 * π * rexp x ^ 3) * ∫⁻ (a : G), f (rexp x • dir a) = ∫⁻ (a : E), f a
  rw [← lint_radial (fun r => ∫⁻ g, f (r • dir g)) (Measurable.lintegral_prod_right' (f := fun x : Γ => f (x.1 • dir x.2)) (by fun_prop))]
  --> ⊢ ∫⁻ (x : E) (g : G), f (‖x‖ • dir g) = ∫⁻ (a : E), f a
  have h1 (x : E) : ∫⁻ g, f (‖x‖ • dir g) = ∫⁻ g, f (rot g x) := by
    obtain ⟨h, hh⟩ := exists_dir x
    --> h : G;  hh : ‖x‖ • dir h = x
    rw [← lintegral_mul_right_eq_self _ h]; /-> ⊢ ∫⁻ (x_1 : G), f (‖x‖ • dir (x_1 * h)) ∂volume = ∫⁻ (g : G), f ((rot g) x) -/ simp only [dir_mul, ← map_smul, hh]
  simp only [h1]
  --> ⊢ ∫⁻ (x : E) (g : G), f ((rot g) x) = ∫⁻ (a : E), f a
  rw [lintegral_lintegral_swap (f := fun x g => f (rot g x)) (hf.comp (cont_rot continuous_snd continuous_fst).measurable).aemeasurable]
  --> ⊢ ∫⁻ (y : G), ∫⁻ (x : E), f ((rot y) x) ∂volume ∂volume = ∫⁻ (a : E), f a
  simp [fun g => (rot g).measurePreserving.lintegral_comp hf]

lemma polar {f : E → ℝ} (hf : AEStronglyMeasurable f volume) {v : ℝ} :
    HasInt volume f v ↔ HasInt volume (fun γ : Γ => 4 * π * exp γ.1 ^ 3 * f (pt γ)) v := by
  have hm : Measurable fun γ : Γ => ENNReal.ofReal (4 * π * exp γ.1 ^ 3) := by fun_prop
  have h1 := polar_mp.integrable_comp hf
  --> h1 : Integrable (f ∘ pt) (volume.withDensity fun γ => ENNReal.ofReal (4 * π * rexp γ.1 ^ 3)) ↔ Integrable f volume
  have h2 := integral_map polar_mp.aemeasurable (f := f) (by rwa [polar_mp.map_eq])
  --> h2 : ∫ (y : E), f y ∂Measure.map pt (volume.withDensity fun γ => ENNReal.ofReal (4 * π * rexp γ.1 ^ 3)) = ∫ (x : Γ), f (pt x) ∂volume.withDensity fun γ => ENNReal.ofReal (4 * π * rexp γ.1 ^ 3)
  rw [integrable_withDensity_iff_integrable_smul' hm (.of_forall fun _ => ENNReal.ofReal_lt_top)] at h1
  --> h1 : Integrable (fun x => (ENNReal.ofReal (4 * π * rexp x.1 ^ 3)).toReal • (f ∘ pt) x) volume ↔ Integrable f volume
  rw [polar_mp.map_eq, integral_withDensity_eq_integral_toReal_smul hm (.of_forall fun _ => ENNReal.ofReal_lt_top)] at h2
  --> h2 : ∫ (y : E), f y = ∫ (x : Γ), (ENNReal.ofReal (4 * π * rexp x.1 ^ 3)).toReal • f (pt x) ∂volume
  have h3 (t : ℝ) : (ENNReal.ofReal (4 * π * exp t ^ 3)).toReal = 4 * π * exp t ^ 3 := ENNReal.toReal_ofReal (by positivity)
  simp only [h3, smul_eq_mul] at h1 h2
  --> h1 : Integrable (fun x => 4 * π * rexp x.1 ^ 3 * (f ∘ pt) x) volume ↔ Integrable f volume
  --> h2 : ∫ (y : E), f y = ∫ (x : Γ), 4 * π * rexp x.1 ^ 3 * f (pt x) ∂volume
  exact ⟨fun h => ⟨h1.2 h.int, h2 ▸ h.eq⟩, fun h => ⟨h1.1 h.int, h2 ▸ h.eq⟩⟩

lemma polar_prod {f : E → ℝ} (hf : Measurable f) {R : ℝ → ℝ} {A : G → ℝ} {a b : ℝ} (hR : HasInt pos R a) (hA : HasInt volume A b)
    (h : ∀ r, 0 < r → ∀ g, r ^ 2 * f (r • dir g) = R r * A g) : HasInt volume f (4 * π * (a * b)) := by
  refine (polar hf.aestronglyMeasurable).2 (((hR.toExp.prod hA).mul (4 * π)).congr (fun γ => ?_) rfl)
  --> γ : ℝ × G  ⊢ 4 * π * (rexp γ.1 * R (rexp γ.1) * A γ.2) = 4 * π * rexp γ.1 ^ 3 * f (pt γ)
  unfold pt; /-> ⊢ 4 * π * (rexp γ.1 * R (rexp γ.1) * A γ.2) = 4 * π * rexp γ.1 ^ 3 * f (rexp γ.1 • dir γ.2) -/ linear_combination -(4 * π * exp γ.1) * h _ (exp_pos γ.1) γ.2
lemma norm_smul_dir {r : ℝ} (h : 0 < r) (g : G) : ‖r • dir g‖ = r := by simp [norm_smul, h.le]

/-! ### Moments on the sphere -/
def hg (n : ℕ) : ℝ := Real.Gamma ((n + 1) / 2) / 2
lemma hg_pos (n : ℕ) : 0 < hg n := by unfold hg; /-> ⊢ 0 < Gamma ((↑n + 1) / 2) / 2 -/ positivity
lemma hg_zero : hg 0 = √π / 2 := by rw [hg, ← Real.Gamma_one_half_eq]; /-> ⊢ Gamma ((↑0 + 1) / 2) / 2 = Gamma (1 / 2) / 2 -/ norm_num
lemma hg_one : hg 1 = 1 / 2 := by norm_num [hg]
lemma hg_succ (n : ℕ) : hg (n + 2) = (n + 1) / 2 * hg n := by
  unfold hg; rw [show (((n + 2 : ℕ) : ℝ) + 1) / 2 = (n + 1) / 2 + 1 by push_cast; ring, Real.Gamma_add_one (by positivity)]; /-> ⊢ (↑n + 1) / 2 * Gamma ((↑n + 1) / 2) / 2 = (↑n + 1) / 2 * (Gamma ((↑n + 1) / 2) / 2) -/ ring
lemma gauss_int (n : ℕ) : Integrable fun x : ℝ => x ^ n * exp (-x ^ 2) := by
  simpa using integrable_rpow_mul_exp_neg_mul_sq one_pos (s := n) (by linarith [n.cast_nonneg (α := ℝ)])
lemma half_gauss (n : ℕ) : HasInt pos (fun x => x ^ n * exp (-x ^ 2)) (hg n) := by
  refine ⟨(gauss_int n).integrableOn, ?_⟩
  --> ⊢ ∫ (x : ℝ), x ^ n * rexp (-x ^ 2) ∂pos = hg n
  have := integral_rpow_mul_exp_neg_rpow (p := 2) (q := n) two_pos (by linarith [n.cast_nonneg (α := ℝ)])
  --> this : ∫ (x : ℝ) in Ioi 0, x ^ ↑n * rexp (-x ^ 2) = 1 / 2 * Gamma ((↑n + 1) / 2)
  simp at this; rw [this, hg]; /-> this : ∫ (x : ℝ) in Ioi 0, x ^ n * rexp (-x ^ 2) = 2⁻¹ * Gamma ((↑n + 1) / 2)  ⊢ 2⁻¹ * Gamma ((↑n + 1) / 2) = Gamma ((↑n + 1) / 2) / 2 -/ ring
lemma full_gauss (n : ℕ) : ∫ x : ℝ, x ^ n * exp (-x ^ 2) = (1 + (-1) ^ n) * hg n := by
  have := integral_comp_neg_Ioi 0 fun x : ℝ => x ^ n * exp (-x ^ 2)
  --> this : ∫ (x : ℝ) in Ioi 0, (-x) ^ n * rexp (-(-x) ^ 2) = ∫ (x : ℝ) in Iic (-0), x ^ n * rexp (-x ^ 2)
  rw [(((half_gauss n).mul ((-1) ^ n)).congr (g := fun x => (-x) ^ n * exp (-(-x) ^ 2)) (fun x => by rw [neg_sq, neg_pow x]; ring) rfl).eq, neg_zero] at this
  --> this : (-1) ^ n * hg n = ∫ (x : ℝ) in Iic 0, x ^ n * rexp (-x ^ 2)
  rw [← intervalIntegral.integral_Iic_add_Ioi (b := 0) (gauss_int n).integrableOn (gauss_int n).integrableOn, ← this, (half_gauss n).eq]; /-> ⊢ (-1) ^ n * hg n + hg n = (1 + (-1) ^ n) * hg n -/ ring
lemma sphere_mom (a b c : ℕ) : 4 * π * ∫ g, dir g 0 ^ a * dir g 1 ^ b * dir g 2 ^ c =
    (1 + (-1) ^ a) * hg a * ((1 + (-1) ^ b) * hg b) * ((1 + (-1) ^ c) * hg c) / hg (a + b + c + 2) := by
  have h := polar_prod (f := fun x : E => x 0 ^ a * x 1 ^ b * x 2 ^ c * exp (-‖x‖ ^ 2)) (by fun_prop) (half_gauss (a + b + c + 2))
    (hasG fun g => dir g 0 ^ a * dir g 1 ^ b * dir g 2 ^ c) (fun r hr g => by rw [norm_smul_dir hr]; simp; /-> r : ℝ;  hr : 0 < r;  g : G  ⊢ r ^ 2 * ((r * (dir g).ofLp 0) ^ a * (r * (dir g).ofLp 1) ^ b * (r * (dir g).ofLp 2) ^ c * rexp (-r ^ 2)) = r ^ (a + b + c + 2) * rexp (-r ^ 2) * (… * (dir g).ofLp 2 ^ c) -/ ring)
  --> h : HasInt volume (fun x => x.ofLp 0 ^ a * x.ofLp 1 ^ b * x.ofLp 2 ^ c * rexp (-‖x‖ ^ 2)) (4 * π * (hg (a + b + c + 2) * ∫ (g : G), (dir g).ofLp 0 ^ a * (dir g).ofLp 1 ^ b * (dir g).ofLp 2 ^ c))
  have h2 := (h.comp (PiLp.volume_preserving_toLp (Fin 3))).congr (g := fun x => ∏ i, (x i ^ (![a, b, c] i) * exp (-x i ^ 2)))
    (fun x => by simp [norm3, Fin.prod_univ_three, exp_add]; ring) rfl |>.eq
  --> h2 : ∫ (x : Fin 3 → ℝ), ∏ i, x i ^ ![a, b, c] i * rexp (-x i ^ 2) ∂volume = 4 * π * (hg (a + b + c + 2) * ∫ (g : G), (dir g).ofLp 0 ^ a * (dir g).ofLp 1 ^ b * (dir g).ofLp 2 ^ c)
  rw [integral_fintype_prod_volume_eq_prod (fun i (x : ℝ) => x ^ (![a, b, c] i) * exp (-x ^ 2))] at h2
  --> h2 : ∏ i, ∫ (x : ℝ), x ^ ![a, b, c] i * rexp (-x ^ 2) = …
  simp [full_gauss, Fin.prod_univ_three] at h2
  --> h2 : (1 + (-1) ^ a) * hg a * ((1 + (-1) ^ b) * hg b) * ((1 + (-1) ^ c) * hg c) = …
  rw [h2]; have := hg_pos (a + b + c + 2); /-> this : 0 < hg (a + b + c + 2)  ⊢ … = 4 * π * (hg (a + b + c + 2) * ∫ (g : G), (dir g).ofLp 0 ^ a * (dir g).ofLp 1 ^ b * (dir g).ofLp 2 ^ c) / hg (a + b + c + 2) -/ field_simp
lemma zonal_pow (n : ℕ) : ∫ g, dir g 0 ^ n = (1 + (-1) ^ n) / (2 * (n + 1)) := by
  have h := sphere_mom n 0 0
  --> h : 4 * π * ∫ (g : G), (dir g).ofLp 0 ^ n * (dir g).ofLp 1 ^ 0 * (dir g).ofLp 2 ^ 0 = (1 + (-1) ^ n) * hg n * ((1 + (-1) ^ 0) * hg 0) * ((1 + (-1) ^ 0) * hg 0) / hg (n + 0 + 0 + 2)
  simp only [pow_zero, mul_one, add_zero, hg_succ, hg_zero] at h
  --> h : 4 * π * ∫ (g : G), (dir g).ofLp 0 ^ n = (1 + (-1) ^ n) * hg n * ((1 + 1) * (√π / 2)) * ((1 + 1) * (√π / 2)) / ((↑n + 1) / 2 * hg n)
  refine mul_left_cancel₀ (a := 4 * π) (by positivity) ?_
  --> ⊢ 4 * π * ∫ (g : G), (dir g).ofLp 0 ^ n = 4 * π * ((1 + (-1) ^ n) / (2 * (↑n + 1)))
  rw [h]; have := hg_pos n; field_simp; rw [sq_sqrt pi_pos.le]; /-> this : 0 < hg n  ⊢ (1 + (-1) ^ n) * (1 + 1) ^ 2 * π = (1 + (-1) ^ n) * 4 * π -/ ring
lemma unit_inner {u v : E} (hu : ‖u‖ = 1) (hv : ‖v‖ = 1) : |⟪u, v⟫| ≤ 1 := by
  simpa [hu, hv] using abs_real_inner_le_norm u v
lemma dir_le (g : G) : |dir g 0| ≤ 1 := by simpa using unit_inner (norm_ev 0) (norm_dir g)
/-- The mean over `z = cos θ`. -/
def avg (f : ℝ → ℝ) : ℝ := (∫ z in (-1 : ℝ)..1, f z) / 2
lemma zonal0 {f : ℝ → ℝ} (hf : Continuous f) : ∫ g, f (dir g 0) = avg f := by
  have hp (p : Polynomial ℝ) : ∫ g, p.eval (dir g 0) = avg fun z => p.eval z := by
    unfold avg
    --> ⊢ ∫ (g : G), Polynomial.eval ((dir g).ofLp 0) p = (∫ (z : ℝ) in -1..1, (fun z => Polynomial.eval z p) z) / 2
    induction p using Polynomial.induction_on' with
    | add p q h k =>
      --> q : Polynomial ℝ
      --> h : ∫ (g : G), Polynomial.eval ((dir g).ofLp 0) p = (∫ (z : ℝ) in -1..1, (fun z => Polynomial.eval z p) z) / 2
      --> k : ∫ (g : G), Polynomial.eval ((dir g).ofLp 0) q = (∫ (z : ℝ) in -1..1, (fun z => Polynomial.eval z q) z) / 2
      --> ⊢ ∫ (g : G), Polynomial.eval ((dir g).ofLp 0) (p + q) = (∫ (z : ℝ) in -1..1, (fun z => Polynomial.eval z (p + q)) z) / 2
      simp only [Polynomial.eval_add]
      --> ⊢ ∫ (g : G), Polynomial.eval ((dir g).ofLp 0) p + Polynomial.eval ((dir g).ofLp 0) q = (∫ (z : ℝ) in -1..1, Polynomial.eval z p + Polynomial.eval z q) / 2
      rw [integral_add (intG (by fun_prop)) (intG (by fun_prop)), h, k,
        intervalIntegral.integral_add (p.continuous.intervalIntegrable _ _) (q.continuous.intervalIntegrable _ _)]; /-> ⊢ (∫ (z : ℝ) in -1..1, (fun z => Polynomial.eval z p) z) / 2 + (∫ (z : ℝ) in -1..1, (fun z => Polynomial.eval z q) z) / 2 = ((∫ (x : ℝ) in -1..1, Polynomial.eval x p) + ∫ (x : ℝ) in -1..1, Polynomial.eval x q) / 2 -/ ring
    --> n : ℕ;  a : ℝ
    --> ⊢ ∫ (g : G), Polynomial.eval ((dir g).ofLp 0) ((Polynomial.monomial n) a) = (∫ (z : ℝ) in -1..1, (fun z => Polynomial.eval z ((Polynomial.monomial n) a)) z) / 2
    | monomial n a => simp [integral_const_mul, zonal_pow]; field_simp; /-> ⊢ a * (1 + (-1) ^ n) = a * (1 - (-1) ^ (n + 1)) -/ ring
  refine eq_of_forall_dist_le fun ε hε => ?_
  --> ε : ℝ;  hε : ε > 0  ⊢ dist (∫ (g : G), f ((dir g).ofLp 0)) (avg f) ≤ ε
  obtain ⟨p, h⟩ := exists_polynomial_near_of_continuousOn (-1) 1 f hf.continuousOn (ε / 2) (by positivity)
  --> p : Polynomial ℝ;  h : ∀ x ∈ Icc (-1) 1, |Polynomial.eval x p - f x| < ε / 2
  have h1 := norm_integral_le_of_norm_le_const (μ := volume) (f := fun g => p.eval (dir g 0) - f (dir g 0)) (.of_forall fun g => (h _ (abs_le.1 (dir_le g))).le)
  --> h1 : ‖∫ (x : G), Polynomial.eval ((dir x).ofLp 0) p - f ((dir x).ofLp 0)‖ ≤ ε / 2 * volume.real univ
  have h2 := intervalIntegral.norm_integral_le_of_norm_le_const (a := -1) (b := 1) (f := fun z => p.eval z - f z)
    (fun z hz => (h z (Ioc_subset_Icc_self (by simpa using hz))).le)
  --> h2 : ‖∫ (x : ℝ) in -1..1, Polynomial.eval x p - f x‖ ≤ ε / 2 * |1 - -1|
  rw [integral_sub (intG (by fun_prop)) (intG (by fun_prop)), hp] at h1
  --> h1 : ‖(avg fun z => Polynomial.eval z p) - ∫ (a : G), f ((dir a).ofLp 0)‖ ≤ ε / 2 * volume.real univ
  rw [intervalIntegral.integral_sub (p.continuous.intervalIntegrable _ _) (hf.intervalIntegrable _ _)] at h2
  --> h2 : ‖(∫ (x : ℝ) in -1..1, Polynomial.eval x p) - ∫ (x : ℝ) in -1..1, f x‖ ≤ ε / 2 * |1 - -1|
  norm_num [avg, Real.dist_eq, abs_le] at h1 h2 ⊢
  --> h1 : ∫ (a : G), f ((dir a).ofLp 0) ≤ (∫ (z : ℝ) in -1..1, Polynomial.eval z p) / 2 + ε / 2 ∧ (∫ (z : ℝ) in -1..1, Polynomial.eval z p) / 2 ≤ ε / 2 + ∫ (a : G), f ((dir a).ofLp 0)
  --> h2 : ∫ (x : ℝ) in -1..1, f x ≤ … + ε ∧ ∫ (x : ℝ) in -1..1, Polynomial.eval x p ≤ ε + ∫ (x : ℝ) in -1..1, f x
  --> ⊢ (∫ (z : ℝ) in -1..1, f z) / 2 ≤ (∫ (g : G), f ((dir g).ofLp 0)) + ε ∧ ∫ (g : G), f ((dir g).ofLp 0) ≤ ε + (∫ (z : ℝ) in -1..1, f z) / 2
  constructor <;> linarith [h1.1, h1.2, h2.1, h2.2]
@[simp] lemma dir_rot (g : G) (x : E) : ⟪dir g, rot g x⟫ = x 0 := by simp [dir]
lemma zonal {f : ℝ → ℝ} (hf : Continuous f) {k : E} (hk : ‖k‖ = 1) : HasInt volume (fun g => f ⟪k, dir g⟫) (avg f) := by
  obtain ⟨h, rfl⟩ := dir_surj hk
  --> h : G;  hk : ‖dir h‖ = 1  ⊢ HasInt volume (fun g => f ⟪dir h, dir g⟫) (avg f)
  refine ⟨intG (by fun_prop), ?_⟩
  --> ⊢ ∫ (x : G), f ⟪dir h, dir x⟫ = avg f
  rw [← integral_mul_left_eq_self _ h]; simp only [dir_mul, dir_rot]; /-> ⊢ ∫ (x : G), f ((dir x).ofLp 0) ∂volume = avg f -/ exact zonal0 hf
lemma zonal' {f : ℝ → ℝ} (hf : Continuous f) : HasInt volume (fun g => f (dir g 0)) (avg f) := by
  simpa using zonal hf (norm_ev 0)
lemma hasG_odd (f : G → ℝ) (hf : Continuous f) (h : G) (ho : ∀ g, f (h * g) = -f g) : HasInt volume f 0 := by
  refine ⟨intG hf, ?_⟩
  --> ⊢ ∫ (x : G), f x = 0
  have := integral_mul_left_eq_self (μ := volume) f h
  --> this : ∫ (x : G), f (h * x) = ∫ (x : G), f x
  simp only [ho, integral_neg] at this; /-> this : -∫ (a : G), f a = ∫ (a : G), f a -/ linarith
def swapG : G := refl (ev 1 - ev 2)
lemma swapG_apply (x : E) : rot swapG x 0 = x 0 ∧ rot swapG x 1 = x 2 ∧ rot swapG x 2 = x 1 := by
  simp [swapG, rot_refl, norm3, inner3]; /-> ⊢ x.ofLp 1 - 2 * (x.ofLp 1 + -x.ofLp 2) / (1 + 1) = x.ofLp 2 ∧ x.ofLp 2 + 2 * (x.ofLp 1 + -x.ofLp 2) / (1 + 1) = x.ofLp 1 -/ constructor <;> ring
lemma zonal_sq {f : ℝ → ℝ} (hf : Continuous f) : HasInt volume (fun g => f (dir g 0) * dir g 1 ^ 2) (avg (fun z => (1 - z ^ 2) * f z) / 2) ∧
    HasInt volume (fun g => f (dir g 0) * dir g 2 ^ 2) (avg (fun z => (1 - z ^ 2) * f z) / 2) := by
  have h1 := hasG fun g => f (dir g 0) * dir g 1 ^ 2
  --> h1 : HasInt volume (fun g => f ((dir g).ofLp 0) * (dir g).ofLp 1 ^ 2) (∫ (g : G), f ((dir g).ofLp 0) * (dir g).ofLp 1 ^ 2)
  have h2 := h1.comp (measurePreserving_mul_left volume swapG)
  --> h2 : HasInt volume (fun x => f ((dir (swapG * x)).ofLp 0) * (dir (swapG * x)).ofLp 1 ^ 2) (∫ (g : G), f ((dir g).ofLp 0) * (dir g).ofLp 1 ^ 2)
  simp only [dir_mul, swapG_apply] at h2
  --> h2 : HasInt volume (fun x => f ((dir x).ofLp 0) * (dir x).ofLp 2 ^ 2) …
  have := (h1.add h2).unique (zonal' (f := fun z => (1 - z ^ 2) * f z) (by fun_prop)) fun g => by
    --> g : G  ⊢ … + … = (1 - (dir g).ofLp 0 ^ 2) * f ((dir g).ofLp 0)
    have := norm3 (dir g); rw [norm_dir] at this; /-> this : 1 ^ 2 = (dir g).ofLp 0 ^ 2 + (dir g).ofLp 1 ^ 2 + (dir g).ofLp 2 ^ 2 -/ linear_combination -f (dir g 0) * this
  --> this : (∫ (g : G), f ((dir g).ofLp 0) * (dir g).ofLp 1 ^ 2) + ∫ (g : G), f ((dir g).ofLp 0) * (dir g).ofLp 1 ^ 2 = avg fun z => (1 - z ^ 2) * f z
  exact ⟨h1.congr (fun _ => rfl) (by linarith), h2.congr (fun _ => rfl) (by linarith)⟩
lemma zonal_odd {f : ℝ → ℝ} (hf : Continuous f) {i : Fin 3} (hi : 0 ≠ i) : HasInt volume (fun g => f (dir g 0) * dir g i) 0 :=
  hasG_odd _ (by fun_prop) (refl (ev i)) fun g => by simp [refl_ev, hi]
lemma HasInt.unrot {f : G → ℝ} {v : ℝ} (h : G) (H : HasInt volume (fun g => f (h * g)) v) : HasInt volume f v := by
  simpa using H.comp (measurePreserving_mul_left volume h⁻¹)
lemma zonal_lin (n : ℕ) (h : G) (v : E) :
    HasInt volume (fun g => ⟪dir h, dir g⟫ ^ n * ⟪v, dir g⟫) ((1 - (-1) ^ n) / (2 * (n + 2)) * ⟪v, dir h⟫) := by
  obtain ⟨v, rfl⟩ := (rot h).surjective v
  --> ⊢ HasInt volume (fun g => ⟪dir h, dir g⟫ ^ n * ⟪(rot h) v, dir g⟫) ((1 - (-1) ^ n) / (2 * (↑n + 2)) * ⟪(rot h) v, dir h⟫)
  refine .unrot h ?_
  --> ⊢ HasInt volume (fun g => ⟪dir h, dir (h * g)⟫ ^ n * ⟪(rot h) v, dir (h * g)⟫) …
  refine ((((hasG fun g => dir g 0 ^ (n + 1)).mul (v 0)).add ((zonal_odd (continuous_pow n) (i := 1) (by decide)).mul (v 1))).add
    ((zonal_odd (continuous_pow n) (i := 2) (by decide)).mul (v 2))).congr (fun g => ?_) ?_
  --> g : G
  --> ⊢ v.ofLp 0 * (dir g).ofLp 0 ^ (n + 1) + v.ofLp 1 * ((dir g).ofLp 0 ^ n * (dir g).ofLp 1) + v.ofLp 2 * ((dir g).ofLp 0 ^ n * (dir g).ofLp 2) = …
  · simp; rw [inner3]; /-> ⊢ … = (dir g).ofLp 0 ^ n * (v.ofLp 0 * (dir g).ofLp 0 + v.ofLp 1 * (dir g).ofLp 1 + v.ofLp 2 * (dir g).ofLp 2) -/ ring
  --> ⊢ (v.ofLp 0 * ∫ (g : G), (dir g).ofLp 0 ^ (n + 1)) + v.ofLp 1 * 0 + v.ofLp 2 * 0 = (1 - (-1) ^ n) / (2 * (↑n + 2)) * ⟪(rot h) v, dir h⟫
  · rw [zonal_pow, real_inner_comm]; simp; /-> ⊢ v.ofLp 0 * ((1 + (-1) ^ (n + 1)) / (2 * (↑n + 1 + 1))) = (1 - (-1) ^ n) / (2 * (↑n + 2)) * v.ofLp 0 -/ ring
end

section
/-! ### Integrals in closed form -/
lemma rad0 {γ : ℝ} (h : 0 < γ) : HasInt pos (fun r => r ^ 0 / (r ^ 2 + γ) ^ 1) (π / (2 * √γ)) := by
  obtain ⟨b, hb, rfl⟩ : ∃ b, 0 < b ∧ b ^ 2 = γ := ⟨√γ, by positivity, sq_sqrt h.le⟩
  --> ⊢ HasInt pos (fun r => r ^ 0 / (r ^ 2 + b ^ 2) ^ 1) (π / (2 * √(b ^ 2)))
  rw [sqrt_sq hb.le]
  --> ⊢ HasInt pos (fun r => r ^ 0 / (r ^ 2 + b ^ 2) ^ 1) (π / (2 * b))
  refine (hasInt_deriv (F := fun r => arctan (r / b) / b) (l := π / 2 / b) (fun x _ => ?_) (fun x _ => by positivity) ?_).congr (fun _ => rfl) (by simp; /-> ⊢ π / 2 / b = π / (2 * b) -/ ring)
  --> x : ℝ;  x✝ : 0 ≤ x  ⊢ HasDerivAt (fun r => arctan (r / b) / b) (x ^ 0 / (x ^ 2 + b ^ 2) ^ 1) x
  · refine (((hasDerivAt_id' x).div_const b).arctan.div_const b).congr_deriv ?_; field_simp; /-> ⊢ x ^ 2 + b ^ 2 = b ^ 2 + x ^ 2 -/ ring
  --> ⊢ Tendsto (fun r => arctan (r / b) / b) atTop (𝓝 (π / 2 / b))
  · exact ((tendsto_arctan_atTop.mono_right nhdsWithin_le_nhds).comp (tendsto_id.atTop_div_const hb)).div_const b
lemma rad_lim (γ : ℝ) (hγ : 0 < γ) {a m : ℕ} (h : a < 2 * m) : Tendsto (fun r : ℝ => r ^ a / (r ^ 2 + γ) ^ m) atTop (𝓝 0) := by
  refine squeeze_zero' ((eventually_gt_atTop 0).mono fun x hx => by positivity) ((eventually_gt_atTop 0).mono fun x hx => ?_) (tendsto_pow_div_pow_atTop_zero h)
  --> x : ℝ;  hx : 0 < x  ⊢ x ^ a / (x ^ 2 + γ) ^ m ≤ x ^ a / x ^ (2 * m)
  rw [pow_mul]; gcongr; /-> ⊢ x ^ 2 ≤ x ^ 2 + γ -/ linarith
lemma rad1 {γ : ℝ} (h : 0 < γ) (m : ℕ) : HasInt pos (fun r => r ^ 1 / (r ^ 2 + γ) ^ (m + 2)) (1 / (2 * (m + 1) * γ ^ (m + 1))) := by
  refine (hasInt_deriv (fun x _ => ?_) (fun x _ => by positivity) ((rad_lim γ h (a := 0) (m := m + 1) (by omega)).const_mul (-1 / (2 * (m + 1) : ℝ)))).congr (fun _ => rfl) (by simp; /-> ⊢ -(-1 / (2 * (↑m + 1)) * (γ ^ (m + 1))⁻¹) = (γ ^ (m + 1))⁻¹ * ((↑m + 1)⁻¹ * 2⁻¹) -/ field_simp)
  --> x : ℝ;  x✝ : 0 ≤ x
  --> ⊢ HasDerivAt (fun x => -1 / (2 * (↑m + 1)) * (x ^ 0 / (x ^ 2 + γ) ^ (m + 1))) (x ^ 1 / (x ^ 2 + γ) ^ (m + 2)) x
  refine (((hasDerivAt_pow 0 x).fun_div (((hasDerivAt_pow 2 x).add_const γ).fun_pow (m + 1)) (by positivity)).const_mul _).congr_deriv ?_
  --> ⊢ -1 / (2 * (↑m + 1)) * ((↑0 * x ^ (0 - 1) * (x ^ 2 + γ) ^ (m + 1) - x ^ 0 * (↑(m + 1) * (x ^ 2 + γ) ^ (m + 1 - 1) * (↑2 * x ^ (2 - 1)))) / ((x ^ 2 + γ) ^ (m + 1)) ^ 2) = x ^ 1 / (x ^ 2 + γ) ^ (m + 2)
  have : 0 < x ^ 2 + γ := by positivity
  generalize x ^ 2 + γ = y at *
  --> y : ℝ;  this : 0 < y
  --> ⊢ -1 / (2 * (↑m + 1)) * ((↑0 * x ^ (0 - 1) * y ^ (m + 1) - x ^ 0 * (↑(m + 1) * y ^ (m + 1 - 1) * (↑2 * x ^ (2 - 1)))) / (y ^ (m + 1)) ^ 2) = x ^ 1 / y ^ (m + 2)
  simp; field_simp; /-> ⊢ y ^ m * x * y ^ (m + 2) = x * (y ^ (m + 1)) ^ 2 -/ ring
lemma rad_up {γ v : ℝ} (h : 0 < γ) {a m : ℕ} (ha : a ≤ 2 * m) (H : HasInt pos (fun r => r ^ a / (r ^ 2 + γ) ^ (m + 1)) v) :
    HasInt pos (fun r => r ^ (a + 2) / (r ^ 2 + γ) ^ (m + 2)) (v * (a + 1) / (2 * (m + 1))) := by
  have hi : Integrable (fun r => r ^ (a + 2) / (r ^ 2 + γ) ^ (m + 2)) pos := by
    refine H.int.mono' (Measurable.aestronglyMeasurable (by fun_prop)) (ae_pos.mono fun x hx => ?_)
    --> x : ℝ;  hx : 0 < x  ⊢ ‖x ^ (a + 2) / (x ^ 2 + γ) ^ (m + 2)‖ ≤ x ^ a / (x ^ 2 + γ) ^ (m + 1)
    rw [norm_of_nonneg (by positivity), pow_add, pow_succ _ (m + 1), mul_div_mul_comm]
    --> ⊢ x ^ a / (x ^ 2 + γ) ^ (m + 1) * (x ^ 2 / (x ^ 2 + γ)) ≤ x ^ a / (x ^ 2 + γ) ^ (m + 1)
    exact mul_le_of_le_one_right (by positivity) (div_le_one_of_le₀ (by linarith) (by positivity))
  have h1 := (H.mul (a + 1)).sub ((hasInt hi).mul (2 * (m + 1)))
  --> h1 : HasInt pos (fun x => (↑a + 1) * (x ^ a / (x ^ 2 + γ) ^ (m + 1)) - 2 * (↑m + 1) * (x ^ (a + 2) / (x ^ 2 + γ) ^ (m + 2))) ((↑a + 1) * v - 2 * (↑m + 1) * ∫ (x : ℝ), x ^ (a + 2) / (x ^ 2 + γ) ^ (m + 2) ∂pos)
  have h2 := integral_Ioi_of_hasDerivAt_of_tendsto' (a := 0) (fun x _ => ?_) h1.int (rad_lim γ h (a := a + 1) (m := m + 1) (by omega))
  --> h2 : ∫ (x : ℝ) in Ioi 0, (↑a + 1) * (x ^ a / (x ^ 2 + γ) ^ (m + 1)) - 2 * (↑m + 1) * (x ^ (a + 2) / (x ^ 2 + γ) ^ (m + 2)) = 0 - 0 ^ (a + 1) / (0 ^ 2 + γ) ^ (m + 1)
  · refine ⟨hi, ?_⟩
    --> ⊢ ∫ (x : ℝ), x ^ (a + 2) / (x ^ 2 + γ) ^ (m + 2) ∂pos = v * (↑a + 1) / (2 * (↑m + 1))
    rw [h1.eq] at h2; simp only [ne_eq, Nat.succ_ne_zero, not_false_eq_true, zero_pow, zero_div] at h2
    --> h2 : (↑a + 1) * v - 2 * (↑m + 1) * ∫ (x : ℝ), x ^ (a + 2) / (x ^ 2 + γ) ^ (m + 2) ∂pos = 0 - 0
    rw [eq_div_iff (by positivity)]; /-> ⊢ (∫ (x : ℝ), x ^ (a + 2) / (x ^ 2 + γ) ^ (m + 2) ∂pos) * (2 * (↑m + 1)) = v * (↑a + 1) -/ linarith
  --> x : ℝ;  x✝ : x ∈ Ici 0
  --> ⊢ HasDerivAt (fun r => r ^ (a + 1) / (r ^ 2 + γ) ^ (m + 1)) ((↑a + 1) * (x ^ a / (x ^ 2 + γ) ^ (m + 1)) - 2 * (↑m + 1) * (x ^ (a + 2) / (x ^ 2 + γ) ^ (m + 2))) x
  refine ((hasDerivAt_pow (a + 1) x).fun_div (((hasDerivAt_pow 2 x).add_const γ).fun_pow (m + 1)) (by positivity)).congr_deriv ?_
  --> ⊢ (↑(a + 1) * x ^ (a + 1 - 1) * (x ^ 2 + γ) ^ (m + 1) - x ^ (a + 1) * (↑(m + 1) * (x ^ 2 + γ) ^ (m + 1 - 1) * (↑2 * x ^ (2 - 1)))) / ((x ^ 2 + γ) ^ (m + 1)) ^ 2 = … - …
  have : 0 < x ^ 2 + γ := by positivity
  generalize x ^ 2 + γ = y at *
  --> y : ℝ;  this : 0 < y
  --> ⊢ (↑(a + 1) * x ^ (a + 1 - 1) * y ^ (m + 1) - x ^ (a + 1) * (↑(m + 1) * y ^ (m + 1 - 1) * (↑2 * x ^ (2 - 1)))) / (y ^ (m + 1)) ^ 2 = (↑a + 1) * (x ^ a / y ^ (m + 1)) - 2 * (↑m + 1) * (x ^ (a + 2) / y ^ (m + 2))
  simp; field_simp; /-> ⊢ ((↑a + 1) * x ^ a * y ^ (m + 1) - x ^ (a + 1) * (↑m + 1) * y ^ m * 2 * x) * y ^ (m + 2) = y ^ (m + 1) * ((↑a + 1) * x ^ a * y ^ (m + 2) - y ^ (m + 1) * (↑m + 1) * 2 * x ^ (a + 2)) -/ ring
lemma rad_next {γ v : ℝ} (h : 0 < γ) {a m : ℕ} (ha : a ≤ 2 * m) (H : HasInt pos (fun r => r ^ a / (r ^ 2 + γ) ^ (m + 1)) v) :
    HasInt pos (fun r => r ^ a / (r ^ 2 + γ) ^ (m + 2)) (v * (2 * m + 1 - a) / (2 * (m + 1) * γ)) := by
  refine ((H.sub (rad_up h ha H)).mul γ⁻¹).congr (fun x => ?_) (by field_simp; /-> ⊢ v * (2 * (↑m + 1) - (↑a + 1)) = v * (2 * ↑m + 1 - ↑a) -/ ring)
  --> x : ℝ
  --> ⊢ γ⁻¹ * (x ^ a / (x ^ 2 + γ) ^ (m + 1) - x ^ (a + 2) / (x ^ 2 + γ) ^ (m + 2)) = x ^ a / (x ^ 2 + γ) ^ (m + 2)
  rw [pow_succ _ (m + 1)]; field_simp; /-> ⊢ x ^ a * (x ^ 2 + γ) - x ^ (a + 2) = γ * x ^ a -/ ring
lemma int_sq {γ : ℝ} (h : 0 < γ) : HasInt volume (fun x : E => 1 / (‖x‖ ^ 2 + γ) ^ 2) (π ^ 2 / √γ) :=
  (polar_prod (by fun_prop) (rad_up (m := 0) h le_rfl (rad0 h)) (hasG_const 1) (fun r hr g => by rw [norm_smul_dir hr]; ring)).congr
    (f := fun x : E => 1 / (‖x‖ ^ 2 + γ) ^ 2) (fun _ => rfl) (by simp; /-> ⊢ 4 * π * (π / (2 * √γ) / 2) = π ^ 2 / √γ -/ ring)
lemma int_four {γ : ℝ} (h : 0 < γ) (v w : E) :
    HasInt volume (fun x : E => ⟪v, x⟫ / (‖x + w‖ ^ 2 + γ) ^ 4) (-⟪v, w⟫ * π ^ 2 / (8 * γ ^ 2 * √γ)) := by
  have h1 := polar_prod (f := fun x : E => 1 / (‖x‖ ^ 2 + γ) ^ 4) (by fun_prop)
    (rad_next (m := 2) h (by omega) (rad_next (m := 1) h le_rfl (rad_up (m := 0) h le_rfl (rad0 h)))) (hasG_const 1) (fun r hr g => by rw [norm_smul_dir hr]; /-> r : ℝ;  hr : 0 < r;  g : G  ⊢ r ^ 2 * (1 / (r ^ 2 + γ) ^ 4) = r ^ (2 * 1) / (r ^ 2 + γ) ^ (2 + 2) * 1 -/ ring)
  --> h1 : HasInt volume (fun x => 1 / (‖x‖ ^ 2 + γ) ^ 4) (4 * π * (π / (2 * √γ) * (↑0 + 1) / (2 * (↑0 + 1)) * (2 * ↑1 + 1 - ↑(2 * 1)) / (2 * (↑1 + 1) * γ) * (2 * ↑2 + 1 - ↑(2 * 1)) / (2 * (↑2 + 1) * γ) * 1))
  have h2 := polar_prod (f := fun x : E => ⟪v, x⟫ / (‖x‖ ^ 2 + γ) ^ 4) (by fun_prop)
    (rad_up (m := 2) h (by omega) (rad1 h 1)) (zonal_lin 0 1 v) (fun r hr g => by rw [norm_smul_dir hr, inner_smul_right]; /-> r : ℝ;  hr : 0 < r;  g : G  ⊢ r ^ 2 * (r * ⟪v, dir g⟫ / (r ^ 2 + γ) ^ 4) = r ^ (1 + 2) / (r ^ 2 + γ) ^ (2 + 2) * (⟪dir 1, dir g⟫ ^ 0 * ⟪v, dir g⟫) -/ ring)
  --> h2 : HasInt volume (fun x => ⟪v, x⟫ / (‖x‖ ^ 2 + γ) ^ 4) (4 * π * (1 / (2 * (↑1 + 1) * γ ^ (1 + 1)) * (↑1 + 1) / (2 * (↑2 + 1)) * ((1 - (-1) ^ 0) / (2 * (↑0 + 2)) * ⟪v, dir 1⟫)))
  exact ((h2.sub (h1.mul ⟪v, w⟫)).comp (measurePreserving_add_right volume w)).congr (fun x => by rw [inner_add_right]; ring) (by simp; /-> ⊢ -(⟪v, w⟫ * (4 * π * (π / (2 * √γ) / 2 / (2 * (1 + 1) * γ) * (2 * 2 + 1 - 2) / (2 * (2 + 1) * γ)))) = -(⟪v, w⟫ * π ^ 2) / (8 * γ ^ 2 * √γ) -/ ring)
lemma feynman {A B : ℝ} (hA : 0 < A) (hB : 0 < B) (n : ℕ) : HasInt pos (fun u => (n + 1) / (u * A + B) ^ (n + 2)) (1 / (A * B ^ (n + 1))) := by
  refine (hasInt_deriv (F := fun u => -A⁻¹ / (u * A + B) ^ (n + 1)) (l := 0) (fun x hx => ?_) (fun x _ => by positivity) ?_).congr (fun _ => rfl) (by simp; /-> ⊢ -(-A⁻¹ / B ^ (n + 1)) = (B ^ (n + 1))⁻¹ * A⁻¹ -/ ring)
  --> x : ℝ;  hx : 0 ≤ x
  --> ⊢ HasDerivAt (fun u => -A⁻¹ / (u * A + B) ^ (n + 1)) ((↑n + 1) / (x * A + B) ^ (n + 2)) x
  · refine ((hasDerivAt_const x _).fun_div ((((hasDerivAt_id' x).mul_const A).add_const B).fun_pow (n + 1)) (by positivity)).congr_deriv ?_
    --> ⊢ (0 * (x * A + B) ^ (n + 1) - -A⁻¹ * (↑(n + 1) * (x * A + B) ^ (n + 1 - 1) * (1 * A))) / ((x * A + B) ^ (n + 1)) ^ 2 = (↑n + 1) / (x * A + B) ^ (n + 2)
    have : 0 < x * A + B := by positivity
    generalize x * A + B = y at *
    --> y : ℝ;  this : 0 < y
    --> ⊢ (0 * y ^ (n + 1) - -A⁻¹ * (↑(n + 1) * y ^ (n + 1 - 1) * (1 * A))) / (y ^ (n + 1)) ^ 2 = (↑n + 1) / y ^ (n + 2)
    simp; field_simp; /-> ⊢ y ^ n * y ^ (n + 2) = (y ^ (n + 1)) ^ 2 -/ ring
  --> ⊢ Tendsto (fun u => -A⁻¹ / (u * A + B) ^ (n + 1)) atTop (𝓝 0)
  · exact tendsto_const_nhds.div_atTop ((tendsto_pow_atTop (by omega)).comp (tendsto_atTop_add_const_right _ _ (tendsto_id.atTop_mul_const hA)))
lemma int_five {D m b : ℝ} (hD : 0 < D) (hm : 0 < m) (hb : 0 < b) :
    HasInt pos (fun u => u / √(D ^ 2 * u ^ 2 + m * u + b ^ 2) ^ 5) (4 / (3 * b * (m + 2 * D * b) ^ 2)) := by
  set S := fun u => √(D ^ 2 * u ^ 2 + m * u + b ^ 2) with hS
  refine (hasInt_deriv (f := fun u => u / S u ^ 5) (F := fun u => -(4 * S u ^ 2 + 2 * u * (2 * D ^ 2 * u + m + 4 * D * S u)) / (3 * S u ^ 3 * (2 * D ^ 2 * u + m + 2 * D * S u) ^ 2))
    (l := 0) (fun x hx => ?_) (fun x _ => by positivity) ?_).congr (fun _ => rfl) (by simp [S, hb.le]; /-> ⊢ -(-(4 * b ^ 2) / (3 * b ^ 3 * (m + 2 * D * b) ^ 2)) = 4 / (3 * b * (m + 2 * D * b) ^ 2) -/ field_simp)
  --> x : ℝ;  hx : 0 ≤ x
  --> ⊢ HasDerivAt (fun u => -(4 * S u ^ 2 + 2 * u * (2 * D ^ 2 * u + m + 4 * D * S u)) / (3 * S u ^ 3 * (2 * D ^ 2 * u + m + 2 * D * S u) ^ 2)) (x / S x ^ 5) x
  · have h0 : 0 < S x := by positivity
    have h1 : HasDerivAt S ((2 * D ^ 2 * x + m) / (2 * S x)) x :=
      (((((hasDerivAt_pow 2 x).const_mul _).fun_add ((hasDerivAt_id' x).const_mul m)).add_const _).sqrt (by positivity)).congr_deriv (by simp [S]; /-> ⊢ (D ^ 2 * (2 * x) + m) / (2 * √(D ^ 2 * x ^ 2 + m * x + b ^ 2)) = (2 * D ^ 2 * x + m) / (2 * √(D ^ 2 * x ^ 2 + m * x + b ^ 2)) -/ ring)
    have h2 := ((hasDerivAt_id' x).const_mul (2 * D ^ 2)).add_const m
    --> h2 : HasDerivAt (fun x => 2 * D ^ 2 * x + m) (2 * D ^ 2 * 1) x
    clear_value S
    refine (((((h1.fun_pow 2).const_mul 4).fun_add (((hasDerivAt_id' x).const_mul 2).fun_mul (h2.fun_add (h1.const_mul _)))).fun_neg).fun_div
      (((h1.fun_pow 3).const_mul 3).fun_mul ((h2.fun_add (h1.const_mul _)).fun_pow 2)) (by positivity)).congr_deriv ?_
    norm_num; field_simp; ring
  --> ⊢ Tendsto (fun u => -(4 * S u ^ 2 + 2 * u * (2 * D ^ 2 * u + m + 4 * D * S u)) / (3 * S u ^ 3 * (2 * D ^ 2 * u + m + 2 * D * S u) ^ 2)) atTop (𝓝 0)
  · let T := fun x => √(D ^ 2 + m * x + b ^ 2 * x ^ 2)
    convert tendsto_inv_trick (fun x => x ^ 3 * -(4 * T x ^ 2 + 2 * (2 * D ^ 2 + m * x + 4 * D * T x)) / (3 * T x ^ 3 * (2 * D ^ 2 + m * x + 2 * D * T x) ^ 2))
      (ContinuousAt.div (by fun_prop) (by fun_prop) (by positivity)) (fun x hx => ?_) using 2
    --> ⊢ 0 = 0 ^ 3 * -(4 * T 0 ^ 2 + 2 * (2 * D ^ 2 + m * 0 + 4 * D * T 0)) / (3 * T 0 ^ 3 * (2 * D ^ 2 + m * 0 + 2 * D * T 0) ^ 2)
    · simp
    --> x : ℝ;  hx : 0 < x
    --> ⊢ x⁻¹ ^ 3 * -(4 * T x⁻¹ ^ 2 + 2 * (2 * D ^ 2 + m * x⁻¹ + 4 * D * T x⁻¹)) / (3 * T x⁻¹ ^ 3 * (2 * D ^ 2 + m * x⁻¹ + 2 * D * T x⁻¹) ^ 2) = -(4 * S x ^ 2 + 2 * x * (2 * D ^ 2 * x + m + 4 * D * S x)) / (3 * S x ^ 3 * (2 * D ^ 2 * x + m + 2 * D * S x) ^ 2)
    have h0 : 0 < S x := by positivity
    have : T x⁻¹ = S x / x := by
      rw [sqrt_eq_iff_eq_sq (by positivity) (by positivity), div_pow, sq_sqrt (by positivity)]; /-> ⊢ D ^ 2 + m * x⁻¹ + b ^ 2 * x⁻¹ ^ 2 = (D ^ 2 * x ^ 2 + m * x + b ^ 2) / x ^ 2 -/ field_simp
    rw [this]; clear_value S; /-> ⊢ x⁻¹ ^ 3 * -(4 * (S x / x) ^ 2 + 2 * (2 * D ^ 2 + m * x⁻¹ + 4 * D * (S x / x))) / (3 * (S x / x) ^ 3 * (2 * D ^ 2 + m * x⁻¹ + 2 * D * (S x / x)) ^ 2) = … -/ field_simp

lemma HasInt.signed {α β : Type*} [MeasurableSpace α] [MeasurableSpace β] {μ : Measure α} {ν : Measure β} [SFinite μ] [SFinite ν]
    {g : β → ℝ} {v : ℝ} (h : HasInt ν g v) (σ f : α → ℝ) (F : α → β → ℝ) (hi : Integrable (fun x => σ x * f x) μ) (hσ : Measurable σ)
    (hm : Measurable fun x : α × β => F x.1 x.2) (hF : ∀ᵐ x ∂μ, (∀ᵐ y ∂ν, 0 ≤ F x y) ∧ HasInt ν (F x) (f x))
    (hg : ∀ᵐ y ∂ν, HasInt μ (fun x => σ x * F x y) (g y)) : HasInt μ (fun x => σ x * f x) v := by
  have h1 := (hasInt hi.norm).lift (ν := ν) (fun x y => ‖σ x * F x y‖) (by fun_prop) (hF.mono fun x hx => ⟨.of_forall fun _ => norm_nonneg _,
    (hx.2.mul ‖σ x‖).ae (hx.1.mono fun y hy => by rw [norm_mul, norm_of_nonneg hy]) (by rw [norm_mul, norm_of_nonneg (hx.2.eq ▸ integral_nonneg_of_ae hx.1 : 0 ≤ f x)])⟩)
  --> h1 : HasInt (μ.prod ν) (fun x => ‖σ x.1 * F x.1 x.2‖) (∫ (x : α), ‖σ x * f x‖ ∂μ)
  have h2 := hasInt ((integrable_norm_iff (Measurable.aestronglyMeasurable (by fun_prop))).1 h1.int)
  --> h2 : HasInt (μ.prod ν) (fun a => σ a.1 * F a.1 a.2) (∫ (x : α × β), σ x.1 * F x.1 x.2 ∂μ.prod ν)
  exact h2.fubini.ae (hF.mono fun x hx => (hx.2.mul (σ x)).eq) ((h2.swap.fubini.ae (hg.mono fun y hy => hy.eq) rfl).unique h fun _ => rfl)
lemma ae_ne : ∀ᵐ x : E, 0 < ‖x‖ := by
  filter_upwards [compl_mem_ae_iff.2 (measure_singleton (0 : E))] with x hx; /-> x : E;  hx : x ∈ {0}ᶜ -/ simpa using hx
lemma int_coulomb {γ : ℝ} (h : 0 < γ) : HasInt volume (fun x : E => 1 / (‖x‖ ^ 2 * (‖x‖ ^ 2 + γ))) (4 * π * (π / (2 * √γ) * 1)) :=
  polar_prod (by fun_prop) (rad0 h) (hasG_const 1) (fun r hr g => by rw [norm_smul_dir hr]; /-> ⊢ r ^ 2 * (1 / (r ^ 2 * (r ^ 2 + γ))) = r ^ 0 / (r ^ 2 + γ) ^ 1 * 1 -/ field_simp)
lemma int_green (v w : E) {D C : ℝ} (hD : 0 < D) {f : E → ℝ} (hf : Measurable f) (h : ∀ x, 0 < ‖x‖ → |f x| ≤ C / ‖x‖ ^ 3) :
    Integrable fun x => ⟪v, x⟫ / (‖x + w‖ ^ 2 + D ^ 2) * f x := by
  obtain ⟨K, hK, hb⟩ : ∃ K, 0 < K ∧ ∀ x : E, (‖x‖ ^ 2 + 1) / K ≤ ‖x + w‖ ^ 2 + D ^ 2 := by
    refine ⟨2 + (2 * ‖w‖ ^ 2 + 1) / D ^ 2, by positivity, fun x => ?_⟩
    --> x : E  ⊢ (‖x‖ ^ 2 + 1) / (2 + (2 * ‖w‖ ^ 2 + 1) / D ^ 2) ≤ ‖x + w‖ ^ 2 + D ^ 2
    rw [div_le_iff₀ (by positivity)]
    --> ⊢ ‖x‖ ^ 2 + 1 ≤ (‖x + w‖ ^ 2 + D ^ 2) * (2 + (2 * ‖w‖ ^ 2 + 1) / D ^ 2)
    have h1 : ‖x‖ ^ 2 ≤ (‖x + w‖ + ‖w‖) ^ 2 := by gcongr; /-> ⊢ ‖x‖ ≤ ‖x + w‖ + ‖w‖ -/ exact norm_le_add_norm_add x w
    have h2 : D ^ 2 * ((2 * ‖w‖ ^ 2 + 1) / D ^ 2) = 2 * ‖w‖ ^ 2 + 1 := by field_simp
    have h3 : 0 ≤ ‖x + w‖ ^ 2 * ((2 * ‖w‖ ^ 2 + 1) / D ^ 2) := by positivity
    nlinarith [sq_nonneg (‖x + w‖ - ‖w‖), sq_nonneg D]
  refine ((int_coulomb one_pos).mul (‖v‖ * K * C)).int.mono' (Measurable.aestronglyMeasurable (by fun_prop)) (ae_ne.mono fun x hx => ?_)
  --> x : E;  hx : 0 < ‖x‖
  --> ⊢ ‖⟪v, x⟫ / (‖x + w‖ ^ 2 + D ^ 2) * f x‖ ≤ ‖v‖ * K * C * (1 / (‖x‖ ^ 2 * (‖x‖ ^ 2 + 1)))
  rw [norm_eq_abs, abs_mul, abs_div, abs_of_pos (a := _ + D ^ 2) (by positivity)]
  --> ⊢ |⟪v, x⟫| / (‖x + w‖ ^ 2 + D ^ 2) * |f x| ≤ ‖v‖ * K * C * (1 / (‖x‖ ^ 2 * (‖x‖ ^ 2 + 1)))
  calc _ ≤ ‖v‖ * ‖x‖ / ((‖x‖ ^ 2 + 1) / K) * (C / ‖x‖ ^ 3) := by gcongr; /-> ⊢ |⟪v, x⟫| ≤ ‖v‖ * ‖x‖ -/ exacts [abs_real_inner_le_norm _ _, hb x, h x hx]
    _ = _ := by field_simp
/-- The field of a dipole source. -/
lemma dipole (v w : E) {D b : ℝ} (hD : 0 < D) (hb : 0 < b) :
    HasInt volume (fun x : E => ⟪v, x⟫ * (1 / ((‖x + w‖ ^ 2 + D ^ 2) * (‖x‖ ^ 2 + b ^ 2) ^ 3))) (-⟪v, w⟫ * π ^ 2 / (2 * b * (‖w‖ ^ 2 + (D + b) ^ 2) ^ 2)) := by
  have h := (int_five (m := D ^ 2 + b ^ 2 + ‖w‖ ^ 2) hD (by positivity) hb).mul (-3 * π ^ 2 / 8 * ⟪v, w⟫)
  --> h : HasInt pos (fun x => -3 * π ^ 2 / 8 * ⟪v, w⟫ * (x / √(D ^ 2 * x ^ 2 + (D ^ 2 + b ^ 2 + ‖w‖ ^ 2) * x + b ^ 2) ^ 5)) (-3 * π ^ 2 / 8 * ⟪v, w⟫ * (4 / (3 * b * (D ^ 2 + b ^ 2 + ‖w‖ ^ 2 + 2 * D * b) ^ 2)))
  refine (h.congr (fun _ => rfl) (by field_simp; ring)).signed _ _ (fun x u => ((2 : ℕ) + 1) / (u * (‖x + w‖ ^ 2 + D ^ 2) + (‖x‖ ^ 2 + b ^ 2)) ^ 4) ?_ (by fun_prop) (by fun_prop)
    (.of_forall fun x => ⟨.of_forall fun u => by positivity, feynman (by positivity) (by positivity) 2⟩) (ae_pos.mono fun u hu => ?_)
  --> ⊢ Integrable (fun x => ⟪v, x⟫ * (1 / ((‖x + w‖ ^ 2 + D ^ 2) * (‖x‖ ^ 2 + b ^ 2) ^ 3))) volume
  · refine (int_green v w hD (C := 1 / b ^ 3) (f := fun x => 1 / (‖x‖ ^ 2 + b ^ 2) ^ 3) (by fun_prop) fun x hx => ?_).congr (.of_forall fun x => by field_simp)
    --> x : E;  hx : 0 < ‖x‖  ⊢ |1 / (‖x‖ ^ 2 + b ^ 2) ^ 3| ≤ 1 / b ^ 3 / ‖x‖ ^ 3
    rw [abs_of_pos (by positivity), div_div, ← mul_pow]; gcongr; /-> ⊢ b * ‖x‖ ≤ ‖x‖ ^ 2 + b ^ 2 -/ nlinarith [sq_nonneg (‖x‖ - b)]
  --> u : ℝ;  hu : 0 < u
  --> ⊢ HasInt volume (fun x => ⟪v, x⟫ * ((↑2 + 1) / (u * (‖x + w‖ ^ 2 + D ^ 2) + (‖x‖ ^ 2 + b ^ 2)) ^ 4)) (-3 * π ^ 2 / 8 * ⟪v, w⟫ * (u / √(D ^ 2 * u ^ 2 + (D ^ 2 + b ^ 2 + ‖w‖ ^ 2) * u + b ^ 2) ^ 5))
  obtain ⟨S, hS, h2⟩ : ∃ S, 0 < S ∧ S ^ 2 = D ^ 2 * u ^ 2 + (D ^ 2 + b ^ 2 + ‖w‖ ^ 2) * u + b ^ 2 := ⟨√_, sqrt_pos.2 (by positivity), sq_sqrt (by positivity)⟩
  refine ((int_four (γ := (S / (1 + u)) ^ 2) (by positivity) v ((u / (1 + u)) • w)).mul (3 / (1 + u) ^ 4)).congr (fun x => ?_) ?_
  --> x : E  ⊢ 3 / (1 + u) ^ 4 * (⟪v, x⟫ / (‖x + (u / (1 + u)) • w‖ ^ 2 + (S / (1 + u)) ^ 2) ^ 4) = …
  · have : u * (‖x + w‖ ^ 2 + D ^ 2) + (‖x‖ ^ 2 + b ^ 2) = (1 + u) * (‖x + (u / (1 + u)) • w‖ ^ 2 + (S / (1 + u)) ^ 2) := by
      simp only [norm_add_sq_real, div_pow S, h2, inner_smul_right, norm_smul, mul_pow, norm_eq_abs, sq_abs]; field_simp; /-> ⊢ (u * (‖x‖ ^ 2 + 2 * ⟪x, w⟫ + ‖w‖ ^ 2 + D ^ 2) + (‖x‖ ^ 2 + b ^ 2)) * (1 + u) = (1 + u) * (‖x‖ ^ 2 * (1 + u) + u * 2 * ⟪x, w⟫) + u ^ 2 * ‖w‖ ^ 2 + (u * (u * D ^ 2 + (D ^ 2 + b ^ 2 + ‖w‖ ^ 2)) + b ^ 2) -/ ring
    rw [this]; field_simp; /-> ⊢ 3 * ⟪v, x⟫ = ⟪v, x⟫ * (↑2 + 1) -/ ring
  --> ⊢ 3 / (1 + u) ^ 4 * (-⟪v, (u / (1 + u)) • w⟫ * π ^ 2 / (8 * ((S / (1 + u)) ^ 2) ^ 2 * √((S / (1 + u)) ^ 2))) = -3 * π ^ 2 / 8 * ⟪v, w⟫ * …
  · rw [← h2, sqrt_sq hS.le, sqrt_sq (by positivity), inner_smul_right]; /-> ⊢ 3 / (1 + u) ^ 4 * (-(u / (1 + u) * ⟪v, w⟫) * π ^ 2 / (8 * ((S / (1 + u)) ^ 2) ^ 2 * (S / (1 + u)))) = -3 * π ^ 2 / 8 * ⟪v, w⟫ * (u / S ^ 5) -/ field_simp
/-- The field of the scale-invariant source `x / |x|³`. -/
lemma critical_field (v w : E) {D : ℝ} (hD : 0 < D) (hw : 0 < ‖w‖) :
    HasInt volume (fun x : E => ⟪v, x⟫ / (‖x + w‖ ^ 2 + D ^ 2) * (1 / ‖x‖ ^ 3)) (-4 * π * ⟪v, w⟫ * ((1 - D / ‖w‖ * arctan (‖w‖ / D)) / ‖w‖ ^ 2)) := by
  have h : HasInt pos (fun b => 2 * b / (‖w‖ ^ 2 + (D + b) ^ 2) ^ 2) ((1 - D / ‖w‖ * arctan (‖w‖ / D)) / ‖w‖ ^ 2) := by
    generalize ‖w‖ = W at *
    --> W : ℝ;  hw : 0 < W
    --> ⊢ HasInt pos (fun b => 2 * b / (W ^ 2 + (D + b) ^ 2) ^ 2) ((1 - D / W * arctan (W / D)) / W ^ 2)
    refine (hasInt_deriv (F := fun b => D / W ^ 3 * arctan (W / (D + b)) - (1 + D / W ^ 2 * (D + b)) / (W ^ 2 + (D + b) ^ 2)) (l := 0)
      (fun x hx => ?_) (fun x _ => by positivity) ?_).congr (fun _ => rfl) (by simp; /-> ⊢ (1 + D / W ^ 2 * D) / (W ^ 2 + D ^ 2) - D / W ^ 3 * arctan (W / D) = (1 - D / W * arctan (W / D)) / W ^ 2 -/ field_simp)
    --> x : ℝ;  hx : 0 ≤ x
    --> ⊢ HasDerivAt (fun b => D / W ^ 3 * arctan (W / (D + b)) - (1 + D / W ^ 2 * (D + b)) / (W ^ 2 + (D + b) ^ 2)) (2 * x / (W ^ 2 + (D + x) ^ 2) ^ 2) x
    · have h1 := (hasDerivAt_id' x).const_add D
      --> h1 : HasDerivAt (fun x => D + x) 1 x
      refine ((((hasDerivAt_const x W).fun_div h1 (by positivity)).arctan.const_mul _).fun_sub (((h1.const_mul _).const_add 1).fun_div ((h1.fun_pow 2).const_add _) (by positivity))).congr_deriv ?_
      --> ⊢ D / W ^ 3 * (1 / (1 + (W / (D + x)) ^ 2) * ((0 * (D + x) - W * 1) / (D + x) ^ 2)) - (D / W ^ 2 * 1 * (W ^ 2 + (D + x) ^ 2) - (1 + D / W ^ 2 * (D + x)) * (↑2 * (D + x) ^ (2 - 1) * 1)) / (W ^ 2 + (D + x) ^ 2) ^ 2 = 2 * x / (W ^ 2 + (D + x) ^ 2) ^ 2
      norm_num; field_simp; /-> ⊢ -(D * (W ^ 2 + (D + x) ^ 2) ^ 2) - ((D + x) ^ 2 + W ^ 2) * (D * (W ^ 2 + (D + x) ^ 2) - (D + x) * (W ^ 2 + D * (D + x)) * 2) = W ^ 2 * x * ((D + x) ^ 2 + W ^ 2) * 2 -/ ring
    --> ⊢ Tendsto (fun b => D / W ^ 3 * arctan (W / (D + b)) - (1 + D / W ^ 2 * (D + b)) / (W ^ 2 + (D + b) ^ 2)) atTop (𝓝 0)
    · have := tendsto_inv_trick (F := fun y => D / W ^ 3 * arctan (W / y) - (1 + D / W ^ 2 * y) / (W ^ 2 + y ^ 2))
        (fun x => D / W ^ 3 * arctan (W * x) - (x ^ 2 + D / W ^ 2 * x) / (W ^ 2 * x ^ 2 + 1)) (by fun_prop (disch := positivity)) (fun x hx => by field_simp)
      --> this : Tendsto (fun y => D / W ^ 3 * arctan (W / y) - (1 + D / W ^ 2 * y) / (W ^ 2 + y ^ 2)) atTop (𝓝 (D / W ^ 3 * arctan (W * 0) - (0 ^ 2 + D / W ^ 2 * 0) / (W ^ 2 * 0 ^ 2 + 1)))
      simpa [Function.comp_def] using this.comp (tendsto_atTop_add_const_left _ D tendsto_id)
  refine (h.mul _).signed _ _ (fun x b => 16 / π * (b ^ 2 / (b ^ 2 + ‖x‖ ^ 2) ^ 3)) (int_green v w hD (C := 1) (by fun_prop) fun x hx => (abs_of_pos (by positivity)).le)
    (by fun_prop) (by fun_prop) (ae_ne.mono fun x hx => ⟨.of_forall fun u => by positivity, ?_⟩) (ae_pos.mono fun b hb => ?_)
  --> x : E;  hx : 0 < ‖x‖  ⊢ HasInt pos (fun b => 16 / π * (b ^ 2 / (b ^ 2 + ‖x‖ ^ 2) ^ 3)) (1 / ‖x‖ ^ 3)
  · have h : 0 < ‖x‖ ^ 2 := by positivity
    exact ((rad_next (m := 1) h le_rfl (rad_up (m := 0) h le_rfl (rad0 h))).mul (16 / π)).congr (fun _ => rfl) (by simp; field_simp; /-> ⊢ 16 = 2 ^ 3 * (1 + 1) -/ ring)
  --> b : ℝ;  hb : 0 < b
  --> ⊢ HasInt volume (fun x => ⟪v, x⟫ / (‖x + w‖ ^ 2 + D ^ 2) * (16 / π * (b ^ 2 / (b ^ 2 + ‖x‖ ^ 2) ^ 3))) (-4 * π * ⟪v, w⟫ * (2 * b / (‖w‖ ^ 2 + (D + b) ^ 2) ^ 2))
  · exact ((dipole v w hD hb).mul (16 / π * b ^ 2)).congr (fun x => by field_simp; ring) (by field_simp; /-> ⊢ -(16 * ⟪v, w⟫) = -(⟪v, w⟫ * 2 ^ 2 * 4) -/ ring)

lemma convex_inv {θ A B : ℝ} (h0 : 0 ≤ θ) (h1 : θ ≤ 1) (hA : 0 < A) (hB : 0 < B) (n : ℕ) :
    0 ≤ θ * (1 / A ^ n) + (1 - θ) * (1 / B ^ n) - 1 / (θ * A + (1 - θ) * B) ^ n := by
  simpa using (convexOn_zpow (𝕜 := ℝ) (-n)).2 hA hB h0 (sub_nonneg.2 h1) (by ring)
lemma convex_int {θ A B C : ℝ} (h0 : 0 ≤ θ) (h1 : θ ≤ 1) (hA : 0 < A) (hB : 0 < B) (hC : 0 < C) (a b c : E)
    (h : ∀ q : E, ‖q + c‖ ^ 2 + C = θ * (‖q + a‖ ^ 2 + A) + (1 - θ) * (‖q + b‖ ^ 2 + B)) :
    HasInt volume (fun q : E => θ * (1 / (‖q + a‖ ^ 2 + A)) + (1 - θ) * (1 / (‖q + b‖ ^ 2 + B)) - 1 / (‖q + c‖ ^ 2 + C))
      (2 * π ^ 2 * (√C - θ * √A - (1 - θ) * √B)) := by
  let F := fun (u : ℝ) (q : E) => θ * (1 / (‖q + a‖ ^ 2 + (A + u)) ^ 2) + (1 - θ) * (1 / (‖q + b‖ ^ 2 + (B + u)) ^ 2) - 1 / (‖q + c‖ ^ 2 + (C + u)) ^ 2
  have hp (u) (hu : 0 < u) (q) : 0 ≤ F u q := by
    convert convex_inv (A := ‖q + a‖ ^ 2 + (A + u)) (B := ‖q + b‖ ^ 2 + (B + u)) h0 h1 (by positivity) (by positivity) 2 using 4
    --> ⊢ ‖q + c‖ ^ 2 + (C + u) = θ * (‖q + a‖ ^ 2 + (A + u)) + (1 - θ) * (‖q + b‖ ^ 2 + (B + u))
    linear_combination h q
  have hq (u) (hu : 0 < u) : HasInt volume (F u) (θ * (π ^ 2 / √(A + u)) + (1 - θ) * (π ^ 2 / √(B + u)) - π ^ 2 / √(C + u)) := by
    have k (a : E) {A} (hA : 0 < A) := (int_sq (add_pos hA hu)).comp (measurePreserving_add_right volume a)
    --> k : ∀ (a : E) {A : ℝ}, 0 < A → HasInt volume (fun x => 1 / (‖x + a‖ ^ 2 + (A + u)) ^ 2) (π ^ 2 / √(A + u))
    exact (((k a hA).mul θ).add ((k b hB).mul _)).sub (k c hC)
  have hl {A : ℝ} (hA : 0 < A) : Tendsto (fun u => √(A + u) - √u) atTop (𝓝 0) := by
    refine ((tendsto_const_nhds (x := A)).div_atTop (tendsto_atTop_mono (fun u => le_add_of_nonneg_left (sqrt_nonneg (A + u))) tendsto_sqrt_atTop)).congr'
      ((eventually_gt_atTop 0).mono fun u hu => ?_)
    --> u : ℝ;  hu : 0 < u  ⊢ A / (√(A + u) + √u) = (fun u => √(A + u) - √u) u
    dsimp only; rw [div_eq_iff (by positivity)]; /-> ⊢ A = (√(A + u) - √u) * (√(A + u) + √u) -/ linear_combination sq_sqrt hu.le - sq_sqrt (add_pos hA hu).le
  have hd {A x : ℝ} (hA : 0 < A) (hx : 0 ≤ x) := ((hasDerivAt_id' x).const_add A).sqrt (by positivity)
  --> hd : ∀ {A x : ℝ}, 0 < A → 0 ≤ x → HasDerivAt (fun y => √(A + y)) (1 / (2 * √(A + x))) x
  have h2 := hasInt_deriv (F := fun u => 2 * π ^ 2 * (θ * √(A + u) + (1 - θ) * √(B + u) - √(C + u)))
    (fun x hx => (((((hd hA hx).const_mul _).fun_add ((hd hB hx).const_mul _)).fun_sub (hd hC hx)).const_mul _).congr_deriv (by ring))
    (fun u hu => (hq u hu).nonneg (hp u hu)) ((((((hl hA).const_mul θ).add ((hl hB).const_mul (1 - θ))).sub (hl hC)).const_mul (2 * π ^ 2)).congr fun u => by ring)
  --> h2 : HasInt pos (fun u => θ * (π ^ 2 / √(A + u)) + (1 - θ) * (π ^ 2 / √(B + u)) - π ^ 2 / √(C + u)) (2 * π ^ 2 * (θ * 0 + (1 - θ) * 0 - 0) - 2 * π ^ 2 * (θ * √(A + 0) + (1 - θ) * √(B + 0) - √(C + 0)))
  refine (h2.congr (fun _ => rfl) (by simp only [add_zero]; ring)).tonelli F (by fun_prop) (ae_pos.mono fun u hu => ⟨.of_forall (hp u hu), hq u hu⟩) (.of_forall fun q => ?_)
  --> q : E  ⊢ HasInt pos (fun x => F x q) (… - 1 / (‖q + c‖ ^ 2 + C))
  have k (a : E) {A} (hA : 0 < A) := feynman (B := ‖q + a‖ ^ 2 + A) one_pos (by positivity) 0
  --> k : ∀ (a : E) {A : ℝ}, 0 < A → HasInt pos (fun u => (↑0 + 1) / (u * 1 + (‖q + a‖ ^ 2 + A)) ^ (0 + 2)) (1 / (1 * (‖q + a‖ ^ 2 + A) ^ (0 + 1)))
  exact ((((k a hA).mul θ).add ((k b hB).mul (1 - θ))).sub (k c hC)).congr (fun u => by simp only [F]; ring) (by simp)
end

section
/-! ### The three-body kernel, and Schur's test for functions that are odd under a reflection -/
structure L2 (ψ : E → ℝ) : Prop where
  meas : Measurable ψ
  int : Integrable fun x => (1 + ‖x‖) * ψ x ^ 2
structure Lin (V : E → ℝ) : Prop where
  meas : Measurable V
  bd : ∃ C, ∀ x, |V x| ≤ C * (1 + ‖x‖)
lemma two_abs (a b : ℝ) : |a * b| ≤ a ^ 2 + b ^ 2 := by
  rw [abs_le]; /-> ⊢ -(a ^ 2 + b ^ 2) ≤ a * b ∧ a * b ≤ a ^ 2 + b ^ 2 -/ constructor <;> nlinarith [sq_nonneg (a + b), sq_nonneg (a - b)]
section
variable {ψ φ V : E → ℝ}
lemma L2.mul (h : L2 ψ) (k : L2 φ) (hV : Lin V) : Integrable fun x => V x * (ψ x * φ x) := by
  obtain ⟨hm, C, hC⟩ := hV
  --> hm : Measurable V;  C : ℝ;  hC : ∀ (x : E), |V x| ≤ C * (1 + ‖x‖)
  refine ((h.int.add k.int).const_mul C).mono' (hm.mul (h.meas.mul k.meas)).aestronglyMeasurable (.of_forall fun x => ?_)
  --> x : E  ⊢ ‖V x * (ψ x * φ x)‖ ≤ C * ((fun x => (1 + ‖x‖) * ψ x ^ 2) + fun x => (1 + ‖x‖) * φ x ^ 2) x
  rw [norm_mul]
  --> ⊢ ‖V x‖ * ‖ψ x * φ x‖ ≤ C * ((fun x => (1 + ‖x‖) * ψ x ^ 2) + fun x => (1 + ‖x‖) * φ x ^ 2) x
  exact (mul_le_mul (hC x) (two_abs _ _) (abs_nonneg _) ((abs_nonneg _).trans (hC x))).trans_eq (by simp; /-> ⊢ C * (1 + ‖x‖) * (ψ x ^ 2 + φ x ^ 2) = C * ((1 + ‖x‖) * ψ x ^ 2 + (1 + ‖x‖) * φ x ^ 2) -/ ring)
lemma L2.sq (h : L2 ψ) (hV : Lin V) : Integrable fun x => V x * ψ x ^ 2 := by simpa only [pow_two] using h.mul h hV
lemma L2.of_le (hm : Measurable ψ) {f : E → ℝ} (hf : Integrable f) (h : ∀ x, (1 + ‖x‖) * ψ x ^ 2 ≤ f x) : L2 ψ :=
  ⟨hm, hf.mono' (Measurable.aestronglyMeasurable (by fun_prop)) (.of_forall fun x => by rw [norm_of_nonneg (by positivity)]; /-> ⊢ (1 + ‖x‖) * ψ x ^ 2 ≤ f x -/ exact h x)⟩
lemma L2.add (h : L2 ψ) (k : L2 φ) : L2 fun x => ψ x + φ x :=
  .of_le (h.meas.add k.meas) ((h.int.add k.int).const_mul 2) fun x => by
    --> ⊢ (1 + ‖x‖) * (ψ x + φ x) ^ 2 ≤ 2 * ((fun x => (1 + ‖x‖) * ψ x ^ 2) + fun x => (1 + ‖x‖) * φ x ^ 2) x
    have : 0 ≤ (1 + ‖x‖) * (ψ x - φ x) ^ 2 := by positivity
    simp only [Pi.add_apply]; /-> ⊢ (1 + ‖x‖) * (ψ x + φ x) ^ 2 ≤ 2 * ((1 + ‖x‖) * ψ x ^ 2 + (1 + ‖x‖) * φ x ^ 2) -/ linarith
lemma L2.smul (h : L2 ψ) (c : ℝ) : L2 fun x => c * ψ x := .of_le (h.meas.const_mul c) (h.int.const_mul (c ^ 2)) fun x => by linarith
lemma L2.rot (h : L2 ψ) (g : G) : L2 fun x => ψ (rot g x) :=
  .of_le (h.meas.comp (STM.rot g).continuous.measurable) ((hasInt h.int).comp (STM.rot g).measurePreserving).int fun x => by simp
lemma L2.shift (h : L2 ψ) (w : E) : L2 fun x => ψ (x + w) :=
  .of_le (h.meas.comp (by fun_prop)) (((hasInt h.int).comp (measurePreserving_add_right volume w)).mul (1 + ‖w‖)).int fun x => by
    --> ⊢ (1 + ‖x‖) * ψ (x + w) ^ 2 ≤ (1 + ‖w‖) * ((1 + ‖x + w‖) * ψ (x + w) ^ 2)
    rw [← mul_assoc]; gcongr; /-> ⊢ 1 + ‖x‖ ≤ (1 + ‖w‖) * (1 + ‖x + w‖) -/ nlinarith [norm_le_add_norm_add x w, norm_nonneg w, norm_nonneg (x + w)]
lemma L2.of_cont (h : Continuous ψ) (k : HasCompactSupport ψ) : L2 ψ :=
  .of_le h.measurable (f := fun x => (1 + ‖x‖) * ψ x * ψ x) (Continuous.integrable_of_hasCompactSupport (by fun_prop) k.mul_left) fun x => by linarith
lemma Lin.of_bd (h : Measurable V) {C : ℝ} (k : ∀ x, |V x| ≤ C) : Lin V :=
  ⟨h, C, fun x => by nlinarith [k x, abs_nonneg (V x), norm_nonneg x]⟩
lemma Lin.add (h : Lin V) (k : Lin φ) : Lin fun x => V x + φ x := by
  obtain ⟨h1, C, h2⟩ := h; obtain ⟨k1, D, k2⟩ := k
  --> h1 : Measurable V;  C : ℝ;  h2 : ∀ (x : E), |V x| ≤ C * (1 + ‖x‖);  k1 : Measurable φ;  D : ℝ
  --> k2 : ∀ (x : E), |φ x| ≤ D * (1 + ‖x‖)
  exact ⟨h1.add k1, C + D, fun x => by linarith [abs_add_le (V x) (φ x), h2 x, k2 x]⟩
lemma Lin.mul (h : Lin V) (hm : Measurable φ) {D : ℝ} (k : ∀ x, |φ x| ≤ D) : Lin fun x => φ x * V x := by
  obtain ⟨h1, C, h2⟩ := h
  --> h1 : Measurable V;  C : ℝ;  h2 : ∀ (x : E), |V x| ≤ C * (1 + ‖x‖)
  exact ⟨hm.mul h1, D * C, fun x => by rw [abs_mul, mul_assoc]; /-> x : E  ⊢ |φ x| * |V x| ≤ D * (C * (1 + ‖x‖)) -/ exact mul_le_mul (k x) (h2 x) (abs_nonneg _) ((abs_nonneg _).trans (k x))⟩
lemma Lin.smul (h : Lin V) (c : ℝ) : Lin fun x => c * V x := h.mul measurable_const fun _ => le_rfl
lemma Lin.shift (h : Lin V) (w : E) : Lin fun x => V (x + w) := by
  obtain ⟨h1, C, h2⟩ := h
  --> h1 : Measurable V;  C : ℝ;  h2 : ∀ (x : E), |V x| ≤ C * (1 + ‖x‖)
  refine ⟨by fun_prop, |C| * (1 + ‖w‖), fun x => (h2 _).trans ?_⟩
  --> x : E  ⊢ C * (1 + ‖x + w‖) ≤ |C| * (1 + ‖w‖) * (1 + ‖x‖)
  rw [mul_assoc]; gcongr; /-> ⊢ C ≤ |C| -/ exacts [le_abs_self C, by nlinarith [norm_add_le x w, norm_nonneg w, norm_nonneg x]]
lemma lin_sqrt {γ : ℝ} (h : 0 < γ) : Lin fun x => √(‖x‖ ^ 2 + γ) := ⟨by fun_prop, √(1 + γ), fun x => by
  --> ⊢ |√(‖x‖ ^ 2 + γ)| ≤ √(1 + γ) * (1 + ‖x‖)
  rw [abs_of_nonneg (sqrt_nonneg _), sqrt_le_left (by positivity), mul_pow, sq_sqrt (by positivity)]
  --> ⊢ ‖x‖ ^ 2 + γ ≤ (1 + γ) * (1 + ‖x‖) ^ 2
  have : 0 ≤ 1 + 2 * ‖x‖ + γ * (2 * ‖x‖ + ‖x‖ ^ 2) := by positivity
  linarith⟩

structure Ker (k : E → E → ℝ) : Prop where
  meas : Measurable fun x : E × E => k x.1 x.2
  symm : ∀ x y, k x y = k y x
  bd : ∃ C, ∀ x y, |k x y| * (‖x‖ ^ 2 + ‖y‖ ^ 2) ≤ C
def kf (k : E → E → ℝ) (ψ φ : E → ℝ) : ℝ := ∫ x : E × E, k x.1 x.2 * (ψ x.1 * φ x.2)
lemma ae_both {P : E → Prop} (h : ∀ᵐ x, P x) : ∀ᵐ x : E × E, P x.1 ∧ P x.2 :=
  (Measure.quasiMeasurePreserving_fst.ae h).and (Measure.quasiMeasurePreserving_snd.ae h)
variable {k : E → E → ℝ}
lemma Ker.has (hk : Ker k) (h : L2 ψ) (h' : L2 φ) : HasInt volume (fun x : E × E => k x.1 x.2 * (ψ x.1 * φ x.2)) (kf k ψ φ) := by
  obtain ⟨hm, -, C, hC⟩ := hk
  --> hm : Measurable fun x => k x.1 x.2;  C : ℝ;  hC : ∀ (x y : E), |k x y| * (‖x‖ ^ 2 + ‖y‖ ^ 2) ≤ C
  have key {ψ} (h : L2 ψ) : Integrable fun x : E × E => (‖x.1‖ * ψ x.1) ^ 2 * (1 / (‖x.2‖ ^ 2 * (‖x.2‖ ^ 2 + ‖x.1‖ ^ 2))) := by
    have := h.meas
    --> this : Measurable ψ
    exact (((hasInt (h.sq (V := fun x => ‖x‖) ⟨by fun_prop, 1, by simp⟩)).mul (2 * π ^ 2)).lift (fun x (y : E) => (‖x‖ * ψ x) ^ 2 * (1 / (‖y‖ ^ 2 * (‖y‖ ^ 2 + ‖x‖ ^ 2)))) (by fun_prop)
      (ae_ne.mono fun x hx => ⟨.of_forall fun y => by positivity, ((int_coulomb (pow_pos hx 2)).mul _).congr (fun _ => rfl) (by rw [sqrt_sq hx.le]; field_simp; ring)⟩)).int
  have := h.meas; have := h'.meas
  --> this✝ : Measurable ψ;  this : Measurable φ
  refine hasInt ((((hasInt (key h)).add (hasInt (key h')).swap).mul C).int.mono' (Measurable.aestronglyMeasurable (by fun_prop)) ((ae_both ae_ne).mono ?_))
  --> ⊢ ∀ (x : E × E), 0 < ‖x.1‖ ∧ 0 < ‖x.2‖ → ‖k x.1 x.2 * (ψ x.1 * φ x.2)‖ ≤ C * ((‖x.1‖ * ψ x.1) ^ 2 * (1 / (‖x.2‖ ^ 2 * (‖x.2‖ ^ 2 + ‖x.1‖ ^ 2))) + (‖(x.2, x.1).1‖ * φ (x.2, x.1).1) ^ 2 * (1 / (‖(x.2, x.1).2‖ ^ 2 * (‖(x.2, x.1).2‖ ^ 2 + ‖(x.2, x.1).1‖ ^ 2))))
  rintro ⟨x, y⟩ ⟨hx, hy⟩
  --> x y : E;  hx : 0 < ‖(x, y).1‖;  hy : 0 < ‖(x, y).2‖
  --> ⊢ ‖k (x, y).1 (x, y).2 * (ψ (x, y).1 * φ (x, y).2)‖ ≤ C * ((‖(x, y).1‖ * ψ (x, y).1) ^ 2 * (1 / (‖(x, y).2‖ ^ 2 * (‖(x, y).2‖ ^ 2 + ‖(x, y).1‖ ^ 2))) + (‖((x, y).2, (x, y).1).1‖ * φ ((x, y).2, (x, y).1).1) ^ 2 * (1 / (‖((x, y).2, (x, y).1).2‖ ^ 2 * (‖((x, y).2, (x, y).1).2‖ ^ 2 + ‖((x, y).2, (x, y).1).1‖ ^ 2))))
  dsimp only at *
  --> hx : 0 < ‖x‖;  hy : 0 < ‖y‖
  --> ⊢ ‖k x y * (ψ x * φ y)‖ ≤ C * ((‖x‖ * ψ x) ^ 2 * (1 / (‖y‖ ^ 2 * (‖y‖ ^ 2 + ‖x‖ ^ 2))) + (‖y‖ * φ y) ^ 2 * (1 / (‖x‖ ^ 2 * (‖x‖ ^ 2 + ‖y‖ ^ 2))))
  rw [norm_mul, show ψ x * φ y = (‖x‖ * ψ x / ‖y‖) * (‖y‖ * φ y / ‖x‖) by field_simp]
  --> ⊢ ‖k x y‖ * ‖‖x‖ * ψ x / ‖y‖ * (‖y‖ * φ y / ‖x‖)‖ ≤ …
  have h1 := (le_div_iff₀ (by positivity)).2 (hC x y)
  --> h1 : |k x y| ≤ C / (‖x‖ ^ 2 + ‖y‖ ^ 2)
  exact (mul_le_mul h1 (two_abs _ _) (abs_nonneg _) ((abs_nonneg _).trans h1)).trans_eq (by field_simp; /-> ⊢ C * (‖x‖ ^ 4 * ψ x ^ 2 + ‖y‖ ^ 4 * φ y ^ 2) * (‖y‖ ^ 2 + ‖x‖ ^ 2) = C * (‖x‖ ^ 4 * (‖x‖ ^ 2 + ‖y‖ ^ 2) * ψ x ^ 2 + ‖y‖ ^ 4 * φ y ^ 2 * (‖y‖ ^ 2 + ‖x‖ ^ 2)) -/ ring)
lemma mp_rot (g h : G) : MeasurePreserving (fun x : E × E => (rot g x.1, rot h x.2)) := (rot g).measurePreserving.prod (rot h).measurePreserving
lemma ae_coord (i : Fin 3) : ∀ᵐ x : E, x i ≠ 0 := by
  have := Measure.addHaar_submodule (volume : Measure E) (LinearMap.ker (EuclideanSpace.projₗ i)) fun h => by
    --> h : (EuclideanSpace.projₗ i).ker = ⊤  ⊢ False
    have : ev i ∈ LinearMap.ker (EuclideanSpace.projₗ (𝕜 := ℝ) i) := h ▸ trivial
    simp at this
  --> this : volume ↑(EuclideanSpace.projₗ i).ker = 0
  filter_upwards [compl_mem_ae_iff.2 this] with x hx; /-> x : E;  hx : x ∈ (↑(EuclideanSpace.projₗ i).ker)ᶜ -/ simpa using hx
lemma norm_pos_of {x : E} {i : Fin 3} (h : x i ≠ 0) : 0 < ‖x‖ := norm_pos_iff.2 fun k => h (by simp [k])

/-- A rotation-invariant kernel that decreases with `x ⬝ y`, and for which `x / f |x|` is a supersolution with potential `V`. -/
structure Super (k : E → E → ℝ) (f : ℝ → ℝ) (V : E → ℝ) : Prop where
  fm : Measurable f
  fp : ∀ r, 0 < r → 0 < f r
  ker : Ker k
  lin : Lin V
  inv : ∀ g x y, k (rot g x) (rot g y) = k x y
  anti : ∀ x y y', ‖y‖ = ‖y'‖ → ⟪x, y⟫ ≤ ⟪x, y'⟫ → k x y' ≤ k x y
  sol : ∀ i x, 0 < ‖x‖ → ∃ W ≤ V x, HasInt volume (fun y => k x y * (y i / f ‖y‖)) (-W * (x i / f ‖x‖))

lemma Super.odd {f} (H : Super k f V) (h : L2 ψ) (i : Fin 3) (ho : ∀ x, ψ (rot (refl (ev i)) x) = -ψ x) : |kf k ψ ψ| ≤ ∫ x, V x * ψ x ^ 2 := by
  choose! W hW hs using H.sol i
  --> W : E → ℝ;  hW : ∀ (x : E), 0 < ‖x‖ → W x ≤ V x
  --> hs : ∀ (x : E), 0 < ‖x‖ → HasInt volume (fun y => k x y * (y.ofLp i / f ‖y‖)) (-W x * (x.ofLp i / f ‖x‖))
  let σ := rot (refl (ev i))
  have fm := H.fm
  --> fm : Measurable f
  have fp {x : E} (hx : x i ≠ 0) := H.fp _ (norm_pos_of hx)
  --> fp : ∀ {x : E}, x.ofLp i ≠ 0 → 0 < f ‖x‖
  let u := fun x : E => x i / f ‖x‖
  let m := fun x y => k x (σ y) - k x y
  have msymm (x y) : m y x = m x y := by
    simp only [m]; /-> ⊢ k y (σ x) - k y x = k x (σ y) - k x y -/ rw [← H.inv (refl (ev i)) y (σ x), refl_refl, H.ker.symm, H.ker.symm y]
  have mpos (x y) : 0 ≤ m x y * (u x * u y) := by
    have h1 : ⟪x, σ y⟫ = ⟪x, y⟫ - 2 * (x i * y i) := by simp [σ, rot_refl, inner_sub_right, inner_smul_right]; /-> ⊢ 2 * y.ofLp i * x.ofLp i = 2 * (x.ofLp i * y.ofLp i) -/ ring
    have : 0 ≤ m x y * (x i * y i) := by
      rcases le_total 0 (x i * y i) with h | h
      --> h : 0 ≤ x.ofLp i * y.ofLp i
      · exact mul_nonneg (sub_nonneg.2 (H.anti _ _ _ (by simp) (by linarith))) h
      --> h : x.ofLp i * y.ofLp i ≤ 0
      · exact mul_nonneg_of_nonpos_of_nonpos (sub_nonpos.2 (H.anti _ _ _ (by simp) (by linarith))) h
    by_cases hx : x i = 0
    --> hx : x.ofLp i = 0
    · simp [u, hx]
    --> hx : ¬x.ofLp i = 0
    by_cases hy : y i = 0
    --> hy : y.ofLp i = 0
    · simp [u, hy]
    --> hy : ¬y.ofLp i = 0
    exact (div_nonneg this (mul_pos (fp hx) (fp hy)).le).trans_eq (by simp only [u]; /-> ⊢ m x y * (x.ofLp i * y.ofLp i) / (f ‖x‖ * f ‖y‖) = m x y * (x.ofLp i / f ‖x‖ * (y.ofLp i / f ‖y‖)) -/ ring)
  let F := fun x y => (ψ x / u x) ^ 2 * (m x y * (u x * u y))
  have hF : Measurable fun x : E × E => F x.1 x.2 := by
    have := h.meas
    --> this : Measurable ψ
    exact Measurable.mul (by fun_prop) (((H.ker.meas.comp (mp_rot 1 (refl (ev i))).measurable).sub H.ker.meas).mul (by fun_prop))
  have hF0 (x y) : 0 ≤ F x y := mul_nonneg (sq_nonneg _) (mpos x y)
  have hu {x : E} (hx : x i ≠ 0) : u x ≠ 0 := by have := fp hx; /-> this : 0 < f ‖x‖ -/ positivity
  have hFx (x : E) (hx : x i ≠ 0) : HasInt volume (F x) (2 * (W x * ψ x ^ 2)) := by
    have h1 := hs x (norm_pos_of hx)
    --> h1 : HasInt volume (fun y => k x y * (y.ofLp i / f ‖y‖)) (-W x * (x.ofLp i / f ‖x‖))
    refine (((h1.comp σ.measurePreserving).add h1).mul (-(ψ x / u x) ^ 2 * u x)).congr (fun y => ?_) ?_
    --> y : E
    --> ⊢ -(ψ x / u x) ^ 2 * u x * (k x (σ y) * ((σ y).ofLp i / f ‖σ y‖) + k x y * (y.ofLp i / f ‖y‖)) = F x y
    · simp [F, m, u, σ, refl_ev]; /-> ⊢ -((ψ x / (x.ofLp i / f ‖x‖)) ^ 2 * (x.ofLp i / f ‖x‖) * (k x ((rot (refl (ev i))) y) * (-y.ofLp i / f ‖y‖) + k x y * (y.ofLp i / f ‖y‖))) = (ψ x / (x.ofLp i / f ‖x‖)) ^ 2 * ((k x ((rot (refl (ev i))) y) - k x y) * (x.ofLp i / f ‖x‖ * (y.ofLp i / f ‖y‖))) -/ ring
    --> ⊢ -(ψ x / u x) ^ 2 * u x * (-W x * (x.ofLp i / f ‖x‖) + -W x * (x.ofLp i / f ‖x‖)) = 2 * (W x * ψ x ^ 2)
    · have := fp hx; simp only [u]; field_simp; /-> this : 0 < f ‖x‖  ⊢ -(ψ x ^ 2 * W x * (-1 + -1)) = ψ x ^ 2 * W x * 2 -/ ring
  have hb : ∀ᵐ x, ∫ y, F x y ≤ 2 * (V x * ψ x ^ 2) := (ae_coord i).mono fun x hx => by
    --> x : E;  hx : x.ofLp i ≠ 0  ⊢ ∫ (y : E), F x y ≤ 2 * (V x * ψ x ^ 2)
    rw [(hFx x hx).eq]; gcongr; /-> ⊢ W x ≤ V x -/ exact hW x (norm_pos_of hx)
  have hV := (hasInt (h.sq H.lin)).mul 2
  --> hV : HasInt volume (fun x => 2 * (V x * ψ x ^ 2)) (2 * ∫ (x : E), V x * ψ x ^ 2)
  have h1 := hasInt (hV.int.mono' hF.stronglyMeasurable.integral_prod_right'.aestronglyMeasurable
    (hb.mono fun x hx => (norm_of_nonneg (integral_nonneg (hF0 x))).trans_le hx))
  --> h1 : HasInt volume (fun x => ∫ (y : E), F (x, y).1 (x, y).2 ∂volume) (∫ (x : E), ∫ (y : E), F (x, y).1 (x, y).2 ∂volume)
  have h2 := h1.lift F hF ((ae_coord i).mono fun x hx => ⟨.of_forall (hF0 x), hasInt (hFx x hx).int⟩)
  --> h2 : HasInt (volume.prod volume) (fun x => F x.1 x.2) (∫ (x : E), ∫ (y : E), F (x, y).1 (x, y).2 ∂volume)
  have h3 := h1.le_ae hV hb
  --> h3 : ∫ (x : E), ∫ (y : E), F (x, y).1 (x, y).2 ∂volume ≤ 2 * ∫ (x : E), V x * ψ x ^ 2
  have h4 := H.ker.has h h
  --> h4 : HasInt volume (fun x => k x.1 x.2 * (ψ x.1 * ψ x.2)) (kf k ψ ψ)
  have key (c : ℝ) (hc : c ^ 2 = 1) := (((h4.comp (mp_rot 1 (refl (ev i)))).add h4).mul (2 * c)).le_ae (h2.add h2.swap) ((ae_both (ae_coord i)).mono (by
    --> c : ℝ;  hc : c ^ 2 = 1
    --> ⊢ ∀ (x : E × E), x.1.ofLp i ≠ 0 ∧ x.2.ofLp i ≠ 0 → 2 * c * (k ((rot 1) x.1, (rot (refl (ev i))) x.2).1 ((rot 1) x.1, (rot (refl (ev i))) x.2).2 * (ψ ((rot 1) x.1, (rot (refl (ev i))) x.2).1 * ψ ((rot 1) x.1, (rot (refl (ev i))) x.2).2) + k x.1 x.2 * (ψ x.1 * ψ x.2)) ≤ F x.1 x.2 + F (x.2, x.1).1 (x.2, x.1).2
    rintro ⟨x, y⟩ ⟨hx, hy⟩
    --> x y : E;  hx : (x, y).1.ofLp i ≠ 0;  hy : (x, y).2.ofLp i ≠ 0
    --> ⊢ 2 * c * (k ((rot 1) (x, y).1, (rot (refl (ev i))) (x, y).2).1 ((rot 1) (x, y).1, (rot (refl (ev i))) (x, y).2).2 * (ψ ((rot 1) (x, y).1, (rot (refl (ev i))) (x, y).2).1 * ψ ((rot 1) (x, y).1, (rot (refl (ev i))) (x, y).2).2) + k (x, y).1 (x, y).2 * (ψ (x, y).1 * ψ (x, y).2)) ≤ F (x, y).1 (x, y).2 + F ((x, y).2, (x, y).1).1 ((x, y).2, (x, y).1).2
    have h5 := mul_nonneg (sq_nonneg (ψ x / u x + c * (ψ y / u y))) (mpos x y)
    --> h5 : 0 ≤ (ψ x / u x + c * (ψ y / u y)) ^ 2 * (m x y * (u x * u y))
    have h6 : ψ x / u x * (ψ y / u y) * (u x * u y) = ψ x * ψ y := by have := hu hx; have := hu hy; /-> this✝ : u (x, y).1 ≠ 0;  this : u (x, y).2 ≠ 0 -/ field_simp
    simp only [F, ho, rot_one, msymm x y]
    --> ⊢ 2 * c * (k x ((rot (refl (ev i))) y) * (ψ x * -ψ y) + k x y * (ψ x * ψ y)) ≤ (ψ x / u x) ^ 2 * (m x y * (u x * u y)) + (ψ y / u y) ^ 2 * (m x y * (u y * u x))
    rw [add_sq, mul_pow c, hc] at h5
    --> h5 : 0 ≤ ((ψ x / u x) ^ 2 + 2 * (ψ x / u x) * (c * (ψ y / u y)) + 1 * (ψ y / u y) ^ 2) * (m x y * (u x * u y))
    simp only [m, σ] at h5 ⊢
    --> h5 : 0 ≤ … * ((k x ((rot (refl (ev i))) y) - k x y) * (u x * u y))
    --> ⊢ … ≤ (ψ x / u x) ^ 2 * ((k x ((rot (refl (ev i))) y) - k x y) * (u x * u y)) + (ψ y / u y) ^ 2 * ((k x ((rot (refl (ev i))) y) - k x y) * (u y * u x))
    linear_combination h5 + 2 * c * (k x (rot (refl (ev i)) y) - k x y) * h6))
  --> key : ∀ (c : ℝ), c ^ 2 = 1 → 2 * c * (kf k ψ ψ + kf k ψ ψ) ≤ (∫ (x : E), ∫ (y : E), F (x, y).1 (x, y).2 ∂volume) + ∫ (x : E), ∫ (y : E), F (x, y).1 (x, y).2 ∂volume
  have := key 1 (by norm_num); have := key (-1) (by norm_num)
  --> this✝ : 2 * 1 * (kf k ψ ψ + kf k ψ ψ) ≤ (∫ (x : E), ∫ (y : E), F (x, y).1 (x, y).2 ∂volume) + ∫ (x : E), ∫ (y : E), F (x, y).1 (x, y).2 ∂volume
  --> this : 2 * -1 * (kf k ψ ψ + kf k ψ ψ) ≤ (∫ (x : E), ∫ (y : E), F (x, y).1 (x, y).2 ∂volume) + ∫ (x : E), ∫ (y : E), F (x, y).1 (x, y).2 ∂volume
  rw [abs_le]; /-> ⊢ -∫ (x : E), V x * ψ x ^ 2 ≤ kf k ψ ψ ∧ kf k ψ ψ ≤ ∫ (x : E), V x * ψ x ^ 2 -/ constructor <;> linarith

lemma Super.all {f} (H : Super k f V) (hV : ∀ x, 0 ≤ V x) (hi : ∀ g x, V (rot g x) = V x)
    (he : ∀ ψ, L2 ψ → (∀ x, ψ (-x) = ψ x) → 0 ≤ kf k ψ ψ) (h : L2 ψ) : 0 ≤ kf k ψ ψ + ∫ x, V x * ψ x ^ 2 := by
  let B := fun ψ : E → ℝ => kf k ψ ψ + ∫ x, V x * ψ x ^ 2
  let S := fun (i : Fin 3) (c : ℝ) (ψ : E → ℝ) x => ψ x + c * ψ (rot (refl (ev i)) x)
  have hS (i c) {ψ} (h : L2 ψ) : L2 (S i c ψ) := h.add ((h.rot _).smul c)
  have step (i) {ψ} (h : L2 ψ) (hp : 0 ≤ B (S i 1 ψ)) : 0 ≤ B ψ := by
    have a := hS i 1 h; have b := hS i (-1) h
    --> a : L2 (S i 1 ψ);  b : L2 (S i (-1) ψ)
    have h1 := (abs_le.1 (H.odd b i fun x => by simp [S])).1
    --> h1 : -∫ (x : E), V x * S i (-1) ψ x ^ 2 ≤ kf k (S i (-1) ψ) (S i (-1) ψ)
    have h2 := ((H.ker.has a a).add (H.ker.has b b)).unique (((H.ker.has h h).add ((H.ker.has h h).comp (mp_rot (refl (ev i)) (refl (ev i))))).mul 2)
      fun x => by simp only [H.inv, S]; /-> x : E × E  ⊢ k x.1 x.2 * ((ψ x.1 + 1 * ψ ((rot (refl (ev i))) x.1)) * (ψ x.2 + 1 * ψ ((rot (refl (ev i))) x.2))) + k x.1 x.2 * ((ψ x.1 + -1 * ψ ((rot (refl (ev i))) x.1)) * (ψ x.2 + -1 * ψ ((rot (refl (ev i))) x.2))) = 2 * (k x.1 x.2 * (ψ x.1 * ψ x.2) + k x.1 x.2 * (ψ ((rot (refl (ev i))) x.1) * ψ ((rot (refl (ev i))) x.2))) -/ ring
    --> h2 : kf k (S i 1 ψ) (S i 1 ψ) + kf k (S i (-1) ψ) (S i (-1) ψ) = 2 * (kf k ψ ψ + kf k ψ ψ)
    have h3 := ((hasInt (a.sq H.lin)).add (hasInt (b.sq H.lin))).unique (((hasInt (h.sq H.lin)).add ((hasInt (h.sq H.lin)).comp (rot (refl (ev i))).measurePreserving)).mul 2)
      fun x => by simp only [hi, S]; /-> x : E  ⊢ V x * (ψ x + 1 * ψ ((rot (refl (ev i))) x)) ^ 2 + V x * (ψ x + -1 * ψ ((rot (refl (ev i))) x)) ^ 2 = 2 * (V x * ψ x ^ 2 + V x * ψ ((rot (refl (ev i))) x) ^ 2) -/ ring
    --> h3 : (∫ (x : E), V x * S i 1 ψ x ^ 2) + ∫ (x : E), V x * S i (-1) ψ x ^ 2 = 2 * ((∫ (x : E), V x * ψ x ^ 2) + ∫ (x : E), V x * ψ x ^ 2)
    simp only [B] at hp ⊢; /-> hp : 0 ≤ kf k (S i 1 ψ) (S i 1 ψ) + ∫ (x : E), V x * S i 1 ψ x ^ 2  ⊢ 0 ≤ kf k ψ ψ + ∫ (x : E), V x * ψ x ^ 2 -/ linarith
  refine step 0 h (step 1 (hS 0 1 h) (step 2 (hS 1 1 (hS 0 1 h)) (add_nonneg (he _ (hS 2 1 (hS 1 1 (hS 0 1 h))) fun x => ?_)
    (integral_nonneg fun x => mul_nonneg (hV x) (sq_nonneg _)))))
  --> x : E  ⊢ S 2 1 (S 1 1 (S 0 1 ψ)) (-x) = S 2 1 (S 1 1 (S 0 1 ψ)) x
  obtain ⟨f, rfl⟩ : ∃ f : ℝ → ℝ → ℝ → ℝ, ψ = fun x => f (x 0) (x 1) (x 2) :=
    ⟨fun a b c => ψ !₂[a, b, c], funext fun x => congrArg ψ (by ext i; /-> i : Fin 3  ⊢ x.ofLp i = !₂[x.ofLp 0, x.ofLp 1, x.ofLp 2].ofLp i -/ fin_cases i <;> rfl)⟩
  --> ⊢ S 2 1 (S 1 1 (S 0 1 fun x => f (x.ofLp 0) (x.ofLp 1) (x.ofLp 2))) (-x) = S 2 1 (S 1 1 (S 0 1 fun x => f (x.ofLp 0) (x.ofLp 1) (x.ofLp 2))) x
  simp [S, refl_ev]; ring
end

def den (s γ : ℝ) (x y : E) : ℝ := ‖x‖ ^ 2 + ‖y‖ ^ 2 + 2 * s * ⟪x, y⟫ + (1 - s ^ 2) * γ
def rho (γ : ℝ) (x : E) : ℝ := 1 / (‖x‖ ^ 2 + γ)
def eta (s γ : ℝ) (x : E) : ℝ := 1 - γ * (1 + s ^ 2) * rho γ x
def zeta (s γ : ℝ) (x y : E) : ℝ := -2 * (γ * (1 + s ^ 2)) * s * (rho γ x * rho γ y * ⟪x, y⟫) + eta s γ x * eta s γ y
/-- What is left of the kernel after `n` terms of its expansion in `zeta`. -/
def rem (s γ : ℝ) (n : ℕ) (x y : E) : ℝ := zeta s γ x y ^ n / den s γ x y
def bas (s γ : ℝ) (i a b c : ℕ) (x : E) : ℝ := eta s γ x ^ i * (rho γ x * x 0) ^ a * (rho γ x * x 1) ^ b * (rho γ x * x 2) ^ c * rho γ x
structure Par (s γ : ℝ) : Prop where
  s0 : 0 ≤ s
  s1 : s < 1
  g : 0 < γ
lemma den_eq (s γ : ℝ) (x y : E) : den s γ x y = ‖y + s • x‖ ^ 2 + (1 - s ^ 2) * (‖x‖ ^ 2 + γ) := by
  simp [den, norm3, inner3]; /-> ⊢ x.ofLp 0 ^ 2 + x.ofLp 1 ^ 2 + x.ofLp 2 ^ 2 + (y.ofLp 0 ^ 2 + y.ofLp 1 ^ 2 + y.ofLp 2 ^ 2) + 2 * s * (x.ofLp 0 * y.ofLp 0 + x.ofLp 1 * y.ofLp 1 + x.ofLp 2 * y.ofLp 2) + (1 - s ^ 2) * γ = (y.ofLp 0 + s * x.ofLp 0) ^ 2 + (y.ofLp 1 + s * x.ofLp 1) ^ 2 + (y.ofLp 2 + s * x.ofLp 2) ^ 2 + (1 - s ^ 2) * (x.ofLp 0 ^ 2 + x.ofLp 1 ^ 2 + x.ofLp 2 ^ 2 + γ) -/ ring
@[fun_prop] lemma meas_rho (γ) : Measurable (rho γ) := by unfold rho; /-> ⊢ Measurable fun x => 1 / (‖x‖ ^ 2 + γ) -/ fun_prop
@[fun_prop] lemma meas_eta (s γ) : Measurable (eta s γ) := by unfold eta; /-> ⊢ Measurable fun x => 1 - γ * (1 + s ^ 2) * rho γ x -/ fun_prop
@[fun_prop] lemma meas_bas (s γ i a b c) : Measurable (bas s γ i a b c) := by unfold bas; /-> ⊢ Measurable fun x => eta s γ x ^ i * (rho γ x * x.ofLp 0) ^ a * (rho γ x * x.ofLp 1) ^ b * (rho γ x * x.ofLp 2) ^ c * rho γ x -/ fun_prop
/-- The Schur potential of the whole kernel, over the kinetic term, at `t = |x| / √(x² + γ)`. -/
def lam (s t : ℝ) : ℝ := 2 / (π * √(1 - s ^ 2)) * ((t - √(1 - s ^ 2) / s * arctan (s / √(1 - s ^ 2) * t)) / s)
def kin (s γ : ℝ) (x : E) : ℝ := √(1 - s ^ 2) * √(‖x‖ ^ 2 + γ)
namespace Par
variable {s γ : ℝ} (P : Par s γ) {ψ : E → ℝ}
include P
lemma d : 0 < 1 - s ^ 2 := by nlinarith [P.s0, P.s1]
lemma den_pos (x y : E) : 0 < den s γ x y := by have := P.d; have := P.g; rw [den_eq]; /-> this✝ : 0 < 1 - s ^ 2;  this : 0 < γ  ⊢ 0 < ‖y + s • x‖ ^ 2 + (1 - s ^ 2) * (‖x‖ ^ 2 + γ) -/ positivity
lemma rho_pos (x : E) : 0 < rho γ x := by have := P.g; unfold rho; /-> this : 0 < γ  ⊢ 0 < 1 / (‖x‖ ^ 2 + γ) -/ positivity
lemma rho_mul (x : E) : rho γ x * (‖x‖ ^ 2 + γ) = 1 := by have := P.g; unfold rho; /-> this : 0 < γ  ⊢ 1 / (‖x‖ ^ 2 + γ) * (‖x‖ ^ 2 + γ) = 1 -/ field_simp
lemma one_sub (x y : E) : 1 - zeta s γ x y = γ * (1 + s ^ 2) * (rho γ x * rho γ y) * den s γ x y := by
  have := P.g; unfold zeta eta rho den; field_simp; /-> this : 0 < γ  ⊢ (‖x‖ ^ 2 + γ) * (‖y‖ ^ 2 + γ) - (-(2 * γ * s * (1 + s ^ 2) * ⟪x, y⟫) + (‖x‖ ^ 2 + γ - γ * (1 + s ^ 2)) * (‖y‖ ^ 2 + γ - γ * (1 + s ^ 2))) = γ * (1 + s ^ 2) * (‖x‖ ^ 2 + ‖y‖ ^ 2 + 2 * s * ⟪x, y⟫ + γ * (1 - s ^ 2)) -/ ring
lemma sph (x : E) : eta s γ x ^ 2 + 2 * (γ * (1 + s ^ 2)) * s * (rho γ x * ‖x‖) ^ 2 < 1 := by
  have := P.g; have := P.d; have := P.rho_pos x; have := sub_pos.2 P.s1
  --> this✝² : 0 < γ;  this✝¹ : 0 < 1 - s ^ 2;  this✝ : 0 < rho γ x;  this : 0 < 1 - s
  have h : 0 < γ * (1 + s ^ 2) * rho γ x ^ 2 * (γ * (1 - s ^ 2) + 2 * (1 - s) * ‖x‖ ^ 2) := by positivity
  unfold eta; /-> ⊢ (1 - γ * (1 + s ^ 2) * rho γ x) ^ 2 + 2 * (γ * (1 + s ^ 2)) * s * (rho γ x * ‖x‖) ^ 2 < 1 -/ linear_combination h + 2 * γ * (1 + s ^ 2) * rho γ x * P.rho_mul x
lemma zeta_lt (x y : E) : |zeta s γ x y| < 1 := by
  have := P.g; have := P.s0
  --> this✝ : 0 < γ;  this : 0 ≤ s
  have h (c : ℝ) : 0 ≤ (eta s γ x - c * eta s γ y) ^ 2 + 2 * (γ * (1 + s ^ 2)) * s * ‖rho γ x • x + (c * rho γ y) • y‖ ^ 2 := by positivity
  simp only [norm_add_sq_real, real_inner_smul_left, inner_smul_right, norm_smul, mul_pow ‖(_ : ℝ)‖, norm_eq_abs, sq_abs, mul_pow] at h
  --> h : ∀ (c : ℝ), 0 ≤ (eta s γ x - c * eta s γ y) ^ 2 + 2 * (γ * (1 + s ^ 2)) * s * (rho γ x ^ 2 * ‖x‖ ^ 2 + 2 * (c * rho γ y * (rho γ x * ⟪x, y⟫)) + c ^ 2 * rho γ y ^ 2 * ‖y‖ ^ 2)
  rw [abs_lt, zeta]; /-> ⊢ -1 < -2 * (γ * (1 + s ^ 2)) * s * (rho γ x * rho γ y * ⟪x, y⟫) + eta s γ x * eta s γ y ∧ -2 * (γ * (1 + s ^ 2)) * s * (rho γ x * rho γ y * ⟪x, y⟫) + eta s γ x * eta s γ y < 1 -/ constructor <;> linarith [h 1, h (-1), P.sph x, P.sph y]
lemma rem_le (n : ℕ) (x y : E) : |rem s γ n x y| ≤ rem s γ 0 x y := by
  have := P.den_pos x y
  --> this : 0 < den s γ x y
  rw [rem, rem, abs_div, abs_of_pos this, abs_pow, pow_zero]; gcongr; /-> ⊢ |zeta s γ x y| ^ n ≤ 1 -/ exact pow_le_one₀ (abs_nonneg _) (P.zeta_lt x y).le
lemma ker (n : ℕ) : Ker (rem s γ n) := by
  refine ⟨by unfold rem zeta den; fun_prop, fun x y => by unfold rem zeta den; rw [real_inner_comm]; congr 1 <;> ring, 1 / (1 - s), fun x y => ?_⟩
  --> x y : E  ⊢ |rem s γ n x y| * (‖x‖ ^ 2 + ‖y‖ ^ 2) ≤ 1 / (1 - s)
  grw [P.rem_le]
  --> ⊢ rem s γ 0 x y * (‖x‖ ^ 2 + ‖y‖ ^ 2) ≤ 1 / (1 - s)
  rw [rem, pow_zero, div_mul_eq_mul_div, div_le_div_iff₀ (P.den_pos x y) (sub_pos.2 P.s1), den]
  --> ⊢ 1 * (‖x‖ ^ 2 + ‖y‖ ^ 2) * (1 - s) ≤ 1 * (‖x‖ ^ 2 + ‖y‖ ^ 2 + 2 * s * ⟪x, y⟫ + (1 - s ^ 2) * γ)
  have := mul_nonneg P.s0 (sq_nonneg ‖x + y‖); rw [norm_add_sq_real] at this
  --> this : 0 ≤ s * (‖x‖ ^ 2 + 2 * ⟪x, y⟫ + ‖y‖ ^ 2)
  linarith [mul_pos P.d P.g]
lemma bas_int (h : L2 ψ) (i a b c : ℕ) : Integrable fun x => bas s γ i a b c x * ψ x := by
  have := P.g; have := P.s0; have := h.meas
  --> this✝¹ : 0 < γ;  this✝ : 0 ≤ s;  this : Measurable ψ
  have h1 (x : E) : |eta s γ x| ≤ 1 := (sq_le_one_iff_abs_le_one _).1 ((le_add_of_nonneg_right (by positivity)).trans (P.sph x).le)
  have h2 (x : E) (j) : |rho γ x * x j| ≤ 1 + 1 / γ := by
    rw [abs_mul, abs_of_pos (P.rho_pos x), rho, one_div_mul_eq_div, div_le_iff₀ (by positivity)]
    --> ⊢ |x.ofLp j| ≤ (1 + 1 / γ) * (‖x‖ ^ 2 + γ)
    have h3 : |x j| ≤ ‖x‖ := PiLp.norm_apply_le x j
    have h4 : 1 ≤ 1 / γ * (‖x‖ ^ 2 + γ) := by field_simp; /-> ⊢ γ ≤ ‖x‖ ^ 2 + γ -/ nlinarith
    nlinarith [sq_nonneg (‖x‖ - 1)]
  refine (((int_sq P.g).int.add (h.sq (.of_bd (V := fun _ => 1) measurable_const fun _ => le_rfl))).const_mul (1 ^ i * (1 + 1 / γ) ^ a * (1 + 1 / γ) ^ b * (1 + 1 / γ) ^ c)).mono'
    (Measurable.aestronglyMeasurable (by fun_prop)) (.of_forall fun x => ?_)
  --> x : E
  --> ⊢ ‖bas s γ i a b c x * ψ x‖ ≤ 1 ^ i * (1 + 1 / γ) ^ a * (1 + 1 / γ) ^ b * (1 + 1 / γ) ^ c * ((fun x => 1 / (‖x‖ ^ 2 + γ) ^ 2) + fun x => 1 * ψ x ^ 2) x
  rw [bas, mul_assoc _ (rho γ x), norm_eq_abs, abs_mul, abs_mul, abs_mul, abs_mul]
  --> ⊢ |eta s γ x ^ i| * |(rho γ x * x.ofLp 0) ^ a| * |(rho γ x * x.ofLp 1) ^ b| * |(rho γ x * x.ofLp 2) ^ c| * |rho γ x * ψ x| ≤ …
  simp only [abs_pow]
  --> ⊢ |eta s γ x| ^ i * |rho γ x * x.ofLp 0| ^ a * |rho γ x * x.ofLp 1| ^ b * |rho γ x * x.ofLp 2| ^ c * |rho γ x * ψ x| ≤ …
  gcongr
  --> ⊢ |eta s γ x| ≤ 1
  exacts [h1 x, h2 x 0, h2 x 1, h2 x 2, (two_abs _ _).trans_eq (by simp [rho])]
lemma expand (h : L2 ψ) (β : ℝ) (n : ℕ) :
    HasInt volume (fun x : E × E => (β * (rho γ x.1 * rho γ x.2 * ⟪x.1, x.2⟫) + eta s γ x.1 * eta s γ x.2) ^ n * (rho γ x.1 * rho γ x.2 * (ψ x.1 * ψ x.2)))
      (∑ j ∈ .range (n + 1), ∑ l ∈ .range (j + 1), ∑ m ∈ .range (l + 1),
        (n.choose j : ℝ) * j.choose l * l.choose m * β ^ j * (∫ x, bas s γ (n - j) (j - l) (l - m) m x * ψ x) ^ 2) := by
  have k (i a b c) := (hasInt (P.bas_int h i a b c)).prod (hasInt (P.bas_int h i a b c))
  --> k : ∀ (i a b c : ℕ), HasInt (volume.prod volume) (fun x => bas s γ i a b c x.1 * ψ x.1 * (bas s γ i a b c x.2 * ψ x.2)) ((∫ (x : E), bas s γ i a b c x * ψ x) * ∫ (x : E), bas s γ i a b c x * ψ x)
  simp only [← pow_two] at k
  --> k : ∀ (i a b c : ℕ), HasInt (volume.prod volume) … (… ^ 2)
  refine (HasInt.sum _ fun j _ => .sum _ fun l _ => .sum _ fun m _ => (k _ _ _ _).mul _).congr (fun ⟨x, y⟩ => ?_) rfl
  --> x✝ : E × E;  x y : E  ⊢ (long)
  dsimp only
  --> ⊢ ∑ i ∈ Finset.range (n + 1), ∑ i_1 ∈ Finset.range (i + 1), ∑ i_2 ∈ Finset.range (i_1 + 1), ↑(n.choose i) * ↑(i.choose i_1) * ↑(i_1.choose i_2) * β ^ i * (bas s γ (n - i) (i - i_1) (i_1 - i_2) i_2 x * ψ x * (bas s γ (n - i) (i - i_1) (i_1 - i_2) i_2 y * ψ y)) = (β * (rho γ x * rho γ y * ⟪x, y⟫) + eta s γ x * eta s γ y) ^ n * (rho γ x * rho γ y * (ψ x * ψ y))
  rw [add_pow, Finset.sum_mul]; refine Finset.sum_congr rfl fun j _ => ?_
  --> j : ℕ;  x✝ : j ∈ Finset.range (n + 1)
  --> ⊢ ∑ i ∈ Finset.range (j + 1), ∑ i_1 ∈ Finset.range (i + 1), ↑(n.choose j) * ↑(j.choose i) * ↑(i.choose i_1) * β ^ j * (bas s γ (n - j) (j - i) (i - i_1) i_1 x * ψ x * (bas s γ (n - j) (j - i) (i - i_1) i_1 y * ψ y)) = (β * (rho γ x * rho γ y * ⟪x, y⟫)) ^ j * (eta s γ x * eta s γ y) ^ (n - j) * ↑(n.choose j) * (rho γ x * rho γ y * (ψ x * ψ y))
  rw [mul_pow β, show rho γ x * rho γ y * ⟪x, y⟫ = rho γ x * x 2 * (rho γ y * y 2) + rho γ x * x 1 * (rho γ y * y 1) + rho γ x * x 0 * (rho γ y * y 0) by rw [inner3]; /-> ⊢ rho γ x * rho γ y * (x.ofLp 0 * y.ofLp 0 + x.ofLp 1 * y.ofLp 1 + x.ofLp 2 * y.ofLp 2) = … -/ ring]
  --> ⊢ … = β ^ j * (rho γ x * x.ofLp 2 * (rho γ y * y.ofLp 2) + rho γ x * x.ofLp 1 * (rho γ y * y.ofLp 1) + rho γ x * x.ofLp 0 * (rho γ y * y.ofLp 0)) ^ j * (eta s γ x * eta s γ y) ^ (n - j) * ↑(n.choose j) * (rho γ x * rho γ y * (ψ x * ψ y))
  simp only [add_pow, Finset.sum_mul, Finset.mul_sum]
  --> ⊢ … = ∑ x_1 ∈ Finset.range (j + 1), ∑ i ∈ Finset.range (x_1 + 1), β ^ j * ((rho γ x * x.ofLp 2 * (rho γ y * y.ofLp 2)) ^ i * (rho γ x * x.ofLp 1 * (rho γ y * y.ofLp 1)) ^ (x_1 - i) * ↑(x_1.choose i) * (rho γ x * x.ofLp 0 * (rho γ y * y.ofLp 0)) ^ (j - x_1) * ↑(j.choose x_1)) * (eta s γ x * eta s γ y) ^ (n - j) * ↑(n.choose j) * (rho γ x * rho γ y * (ψ x * ψ y))
  exact Finset.sum_congr rfl fun l _ => Finset.sum_congr rfl fun m _ => by unfold bas; /-> l : ℕ;  x✝¹ : l ∈ Finset.range (j + 1);  m : ℕ;  x✝ : m ∈ Finset.range (l + 1)  ⊢ (long) -/ ring
lemma rem_step (h : L2 ψ) (n : ℕ) : HasInt volume (fun x : E × E => γ * (1 + s ^ 2) * (zeta s γ x.1 x.2 ^ n * (rho γ x.1 * rho γ x.2 * (ψ x.1 * ψ x.2))))
    (kf (rem s γ n) ψ ψ - kf (rem s γ (n + 1)) ψ ψ) :=
  (((P.ker n).has h h).sub ((P.ker (n + 1)).has h h)).congr (fun x => by
    --> ⊢ rem s γ n x.1 x.2 * (ψ x.1 * ψ x.2) - rem s γ (n + 1) x.1 x.2 * (ψ x.1 * ψ x.2) = γ * (1 + s ^ 2) * (zeta s γ x.1 x.2 ^ n * (rho γ x.1 * rho γ x.2 * (ψ x.1 * ψ x.2)))
    have := P.den_pos x.1 x.2; unfold rem; field_simp; linear_combination zeta s γ x.1 x.2 ^ n * ψ x.1 * ψ x.2 * P.one_sub x.1 x.2) rfl
lemma rem_nonneg (h : L2 ψ) (he : s = 0 ∨ ∀ x, ψ (-x) = ψ x) (n : ℕ) : 0 ≤ kf (rem s γ n) ψ ψ := by
  have := P.g; have := P.s0
  --> this✝ : 0 < γ;  this : 0 ≤ s
  refine Antitone.le_of_tendsto (f := fun n => kf (rem s γ n) ψ ψ) (antitone_nat_of_succ_le fun n => sub_nonneg.1 ?_) ?_ n
  --> ⊢ 0 ≤ kf (rem s γ n) ψ ψ - kf (rem s γ (n + 1)) ψ ψ
  · have h1 := (P.expand h (2 * (γ * (1 + s ^ 2)) * s) n).mul (γ * (1 + s ^ 2))
    rcases he with he | he
    --> he : s = 0
    · rw [(P.rem_step h n).unique h1 fun x => by simp [zeta, he]]; /-> ⊢ 0 ≤ γ * (1 + s ^ 2) * ∑ j ∈ Finset.range (n + 1), ∑ l ∈ Finset.range (j + 1), ∑ m ∈ Finset.range (l + 1), ↑(n.choose j) * ↑(j.choose l) * ↑(l.choose m) * (2 * (γ * (1 + s ^ 2)) * s) ^ j * (∫ (x : E), bas s γ (n - j) (j - l) (l - m) m x * ψ x) ^ 2 -/ positivity
    --> he : ∀ (x : E), ψ (-x) = ψ x
    · rw [(P.rem_step h n).unique (h1.comp ((MeasurePreserving.id volume).prod (Measure.measurePreserving_neg (volume : Measure E)))) fun x => by simp [zeta, he, eta, rho]]
      --> ⊢ 0 ≤ γ * (1 + s ^ 2) * ∑ j ∈ Finset.range (n + 1), ∑ l ∈ Finset.range (j + 1), ∑ m ∈ Finset.range (l + 1), ↑(n.choose j) * ↑(j.choose l) * ↑(l.choose m) * (2 * (γ * (1 + s ^ 2)) * s) ^ j * (∫ (x : E), bas s γ (n - j) (j - l) (l - m) m x * ψ x) ^ 2
      positivity
  --> ⊢ Tendsto (fun n => kf (rem s γ n) ψ ψ) atTop (𝓝 0)
  have := tendsto_integral_of_dominated_convergence (f := fun _ => (0 : ℝ)) _ (fun n => ((P.ker n).has h h).int.1) ((P.ker 0).has h h).int.norm
    (fun n => .of_forall fun x => by rw [norm_mul, norm_mul (rem _ _ _ _ _)]; gcongr; /-> x : E × E  ⊢ ‖rem s γ n x.1 x.2‖ ≤ ‖rem s γ 0 x.1 x.2‖ -/ exact (P.rem_le n _ _).trans (le_abs_self _))
    (.of_forall fun x => by simpa [rem] using ((tendsto_pow_atTop_nhds_zero_of_abs_lt_one (P.zeta_lt x.1 x.2)).div_const (den s γ x.1 x.2)).mul_const (ψ x.1 * ψ x.2))
  --> this : Tendsto (fun n => ∫ (a : E × E), rem s γ n a.1 a.2 * (ψ a.1 * ψ a.2)) atTop (𝓝 (∫ (a : E × E), 0))
  simpa [kf] using this
lemma rem_anti {n : ℕ} (hn : ∀ a b : ℝ, a ≤ b → b < 1 → a ^ n / (1 - a) ≤ b ^ n / (1 - b)) (x y y' : E) (h : ‖y‖ = ‖y'‖) (hl : ⟪x, y⟫ ≤ ⟪x, y'⟫) :
    rem s γ n x y' ≤ rem s γ n x y := by
  have := P.g; have := P.s0; have := P.rho_pos x; have := P.rho_pos y
  --> this✝² : 0 < γ;  this✝¹ : 0 ≤ s;  this✝ : 0 < rho γ x;  this : 0 < rho γ y
  have k (y : E) : rem s γ n x y = γ * (1 + s ^ 2) * (rho γ x * rho γ y) * (zeta s γ x y ^ n / (1 - zeta s γ x y)) := by
    have := P.rho_pos y; rw [P.one_sub, rem]; /-> this : 0 < rho γ y  ⊢ zeta s γ x y ^ n / den s γ x y = … * (zeta s γ x y ^ n / (γ * (1 + s ^ 2) * (rho γ x * rho γ y) * den s γ x y)) -/ field_simp
  have hr : rho γ y' = rho γ y := by simp [rho, h]
  rw [k, k, hr]
  --> ⊢ γ * (1 + s ^ 2) * (rho γ x * rho γ y) * (zeta s γ x y' ^ n / (1 - zeta s γ x y')) ≤ γ * (1 + s ^ 2) * (rho γ x * rho γ y) * (zeta s γ x y ^ n / (1 - zeta s γ x y))
  refine mul_le_mul_of_nonneg_left (hn _ _ ?_ (abs_lt.1 (P.zeta_lt x y)).2) (by positivity)
  --> ⊢ zeta s γ x y' ≤ zeta s γ x y
  have := mul_le_mul_of_nonneg_left hl (a := γ * (1 + s ^ 2) * s * rho γ x * rho γ y) (by positivity)
  --> this : γ * (1 + s ^ 2) * s * rho γ x * rho γ y * ⟪x, y⟫ ≤ γ * (1 + s ^ 2) * s * rho γ x * rho γ y * ⟪x, y'⟫
  simp only [zeta, eta, hr]; /-> ⊢ -2 * (γ * (1 + s ^ 2)) * s * (rho γ x * rho γ y * ⟪x, y'⟫) + (1 - γ * (1 + s ^ 2) * rho γ x) * (1 - γ * (1 + s ^ 2) * rho γ y) ≤ -2 * (γ * (1 + s ^ 2)) * s * (rho γ x * rho γ y * ⟪x, y⟫) + (1 - γ * (1 + s ^ 2) * rho γ x) * (1 - γ * (1 + s ^ 2) * rho γ y) -/ linarith
lemma kin_pos (x : E) : 0 < kin s γ x := by have := P.d; have := P.g; unfold kin; /-> this✝ : 0 < 1 - s ^ 2;  this : 0 < γ  ⊢ 0 < √(1 - s ^ 2) * √(‖x‖ ^ 2 + γ) -/ positivity
lemma kin_lin : Lin (kin s γ) := (lin_sqrt P.g).smul _
lemma field (hs : 0 < s) (i : Fin 3) {x : E} (hx : 0 < ‖x‖) : HasInt volume (fun y => rem s γ 0 x y * (y i / ‖y‖ ^ 3))
    (-(2 * π ^ 2 * lam s (‖x‖ / √(‖x‖ ^ 2 + γ)) * kin s γ x) * (x i / ‖x‖ ^ 3)) := by
  have := P.d; have := P.g
  --> this✝ : 0 < 1 - s ^ 2;  this : 0 < γ
  have hn : ‖s • x‖ = s * ‖x‖ := by rw [norm_smul, norm_of_nonneg hs.le]
  refine (critical_field (ev i) (s • x) (P.kin_pos x) (by rw [hn]; positivity)).congr (fun y => ?_) ?_
  --> y : E
  --> ⊢ ⟪ev i, y⟫ / (‖y + s • x‖ ^ 2 + kin s γ x ^ 2) * (1 / ‖y‖ ^ 3) = rem s γ 0 x y * (y.ofLp i / ‖y‖ ^ 3)
  · rw [rem, den_eq, kin, mul_pow, sq_sqrt P.d.le, sq_sqrt (by positivity), ev_inner]; /-> ⊢ y.ofLp i / (‖y + s • x‖ ^ 2 + (1 - s ^ 2) * (‖x‖ ^ 2 + γ)) * (1 / ‖y‖ ^ 3) = zeta s γ x y ^ 0 / (‖y + s • x‖ ^ 2 + (1 - s ^ 2) * (‖x‖ ^ 2 + γ)) * (y.ofLp i / ‖y‖ ^ 3) -/ ring
  --> ⊢ -4 * π * ⟪ev i, s • x⟫ * ((1 - kin s γ x / ‖s • x‖ * arctan (‖s • x‖ / kin s γ x)) / ‖s • x‖ ^ 2) = … * (x.ofLp i / ‖x‖ ^ 3)
  · rw [hn, lam, kin, ev_inner, div_mul_div_comm s]; simp only [PiLp.smul_apply, smul_eq_mul]; field_simp; /-> ⊢ -(4 * x.ofLp i * (s * ‖x‖ - √(1 - s ^ 2) * √(‖x‖ ^ 2 + γ) * arctan (s * ‖x‖ / (√(1 - s ^ 2) * √(‖x‖ ^ 2 + γ))))) = -(x.ofLp i * (s * ‖x‖ - √(1 - s ^ 2) * √(‖x‖ ^ 2 + γ) * arctan (s * ‖x‖ / (√(1 - s ^ 2) * √(‖x‖ ^ 2 + γ)))) * 2 ^ 2) -/ ring
lemma ratio_le (x : E) : ‖x‖ / √(‖x‖ ^ 2 + γ) ≤ 1 := div_le_one_of_le₀ (le_sqrt_of_sq_le (by linarith [P.g])) (sqrt_nonneg _)
lemma lam_mono (hs : 0 < s) : Monotone (lam s) := by
  have := P.d
  --> this : 0 < 1 - s ^ 2
  refine monotone_of_hasDerivAt_nonneg (f' := fun t => 2 / (π * √(1 - s ^ 2)) * ((s / √(1 - s ^ 2) * t) ^ 2 / (1 + (s / √(1 - s ^ 2) * t) ^ 2) / s)) (fun t => ?_) fun t => by
    --> t : ℝ
    --> ⊢ 0 t ≤ (fun t => 2 / (π * √(1 - s ^ 2)) * ((s / √(1 - s ^ 2) * t) ^ 2 / (1 + (s / √(1 - s ^ 2) * t) ^ 2) / s)) t
    dsimp only [Pi.zero_apply]; /-> ⊢ 0 ≤ 2 / (π * √(1 - s ^ 2)) * ((s / √(1 - s ^ 2) * t) ^ 2 / (1 + (s / √(1 - s ^ 2) * t) ^ 2) / s) -/ positivity
  --> t : ℝ
  --> ⊢ HasDerivAt (lam s) (2 / (π * √(1 - s ^ 2)) * ((s / √(1 - s ^ 2) * t) ^ 2 / (1 + (s / √(1 - s ^ 2) * t) ^ 2) / s)) t
  refine ((((hasDerivAt_id' t).fun_sub (((hasDerivAt_id' t).const_mul _).arctan.const_mul _)).div_const s).const_mul _).congr_deriv ?_
  --> ⊢ 2 / (π * √(1 - s ^ 2)) * ((1 - √(1 - s ^ 2) / s * (1 / (1 + (s / √(1 - s ^ 2) * t) ^ 2) * (s / √(1 - s ^ 2) * 1))) / s) = 2 / (π * √(1 - s ^ 2)) * …
  field_simp; /-> ⊢ √(1 - s ^ 2) ^ 2 + s ^ 2 * t ^ 2 - √(1 - s ^ 2) ^ 2 = s ^ 2 * t ^ 2 -/ ring
lemma super0 (hs : 0 < s) : Super (rem s γ 0) (· ^ 3) fun x => 2 * π ^ 2 * lam s 1 * kin s γ x :=
  ⟨by fun_prop, fun _ h => pow_pos h 3, P.ker 0, P.kin_lin.smul _, fun g x y => by simp [rem, den], P.rem_anti fun a b h k => by rw [pow_zero, pow_zero]; have := sub_pos.2 k; /-> this : 0 < 1 - b  ⊢ 1 / (1 - a) ≤ 1 / (1 - b) -/ gcongr,
    fun i x hx => ⟨_, by have := P.kin_pos x; have := P.lam_mono hs (P.ratio_le x); gcongr, P.field hs i hx⟩⟩
end Par
end

section
/-! ### The four-body form: cutting off small momenta, and concavity in `s` -/
def Dk (s : ℝ) (k p : E) : ℝ := √((1 - s) * (‖p‖ ^ 2 + ‖k‖ ^ 2 + s * ‖p + k‖ ^ 2))
def hk (s : ℝ) (k p q : E) : ℝ := (1 - s) * (‖p‖ ^ 2 + ‖q‖ ^ 2 + ‖k‖ ^ 2) + s * ‖p + q + k‖ ^ 2
def QD (s : ℝ) (ξ : E → E → ℝ) : ℝ := ∫ x : E × E, Dk s x.1 x.2 * ξ x.1 x.2 ^ 2
def QK (s : ℝ) (ξ : E → E → ℝ) : ℝ := ∫ x : E × E × E, ξ x.1 x.2.1 * ξ x.1 x.2.2 / hk s x.1 x.2.1 x.2.2
structure Test (ξ : E → E → ℝ) : Prop where
  cont : Continuous fun x : E × E => ξ x.1 x.2
  anti : ∀ k p, ξ p k = -ξ k p
  supp : ∃ R, ∀ k p, R < ‖k‖ → ξ k p = 0
structure Nice (L : ℝ) (ξ : E → E → ℝ) : Prop where
  cont : Continuous fun x : E × E => ξ x.1 x.2
  anti : ∀ k p, ξ p k = -ξ k p
  supp : ∀ k p, ‖k‖ ∉ Icc (exp (-L)) (exp L) → ξ k p = 0
section
variable {ξ : E → E → ℝ} {s L : ℝ}
lemma Nice.test (h : Nice L ξ) : Test ξ := ⟨h.cont, h.anti, exp L, fun k p hk => h.supp k p fun m => hk.not_ge m.2⟩
lemma Test.cs (h : Test ξ) : HasCompactSupport fun x : E × E => ξ x.1 x.2 := by
  obtain ⟨R, hR⟩ := h.supp
  --> R : ℝ;  hR : ∀ (k p : E), R < ‖k‖ → ξ k p = 0
  refine .intro (isCompact_closedBall 0 R) fun x hx => ?_
  --> x : E × E;  hx : x ∉ Metric.closedBall 0 R  ⊢ ξ x.1 x.2 = 0
  rw [mem_closedBall_zero_iff, not_le, Prod.norm_def, lt_max_iff] at hx
  --> hx : R < ‖x.1‖ ∨ R < ‖x.2‖
  exact hx.elim (hR _ _) fun hx => by rw [h.anti, hR _ _ hx, neg_zero]
lemma Test.hasD (h : Test ξ) (s : ℝ) : HasInt volume (fun x : E × E => Dk s x.1 x.2 * ξ x.1 x.2 ^ 2) (QD s ξ) := by
  have := h.cont
  --> this : Continuous fun x => ξ x.1 x.2
  exact hasInt (Continuous.integrable_of_hasCompactSupport (by unfold Dk; fun_prop) (h.cs.mono fun x hx h0 => hx (by simp only at h0; /-> x : E × E;  hx : x ∈ Function.support fun x => Dk s x.1 x.2 * ξ x.1 x.2 ^ 2;  h0 : ξ x.1 x.2 = 0  ⊢ (fun x => Dk s x.1 x.2 * ξ x.1 x.2 ^ 2) x = 0 -/ simp [h0])))
lemma Test.hasK (h : Test ξ) (h0 : 0 ≤ s) (h1 : s < 1) : HasInt volume (fun x : E × E × E => ξ x.1 x.2.1 * ξ x.1 x.2.2 / hk s x.1 x.2.1 x.2.2) (QK s ξ) := by
  have hc := h.cont
  --> hc : Continuous fun x => ξ x.1 x.2
  obtain ⟨C, hC⟩ := Continuous.bounded_above_of_compact_support (f := fun x : E × E => (‖x.1‖ ^ 2 + 1) * (‖x.2‖ ^ 2 + 1) ^ 2 * ξ x.1 x.2) (by fun_prop)
    (h.cs.mono fun x hx => right_ne_zero_of_mul hx)
  --> C : ℝ;  hC : ∀ (x : E × E), ‖(‖x.1‖ ^ 2 + 1) * (‖x.2‖ ^ 2 + 1) ^ 2 * ξ x.1 x.2‖ ≤ C
  have C0 := (norm_nonneg _).trans (hC 0)
  --> C0 : 0 ≤ C
  have hb (k p) : |ξ k p| ≤ C / ((‖k‖ ^ 2 + 1) * (‖p‖ ^ 2 + 1) ^ 2) := by
    have := hC (k, p); /-> this : ‖(‖(k, p).1‖ ^ 2 + 1) * (‖(k, p).2‖ ^ 2 + 1) ^ 2 * ξ (k, p).1 (k, p).2‖ ≤ C -/ rwa [norm_mul, norm_of_nonneg (by positivity), ← le_div_iff₀' (by positivity)] at this
  have s1 := sub_pos.2 h1
  --> s1 : 0 < 1 - s
  have m1 : Continuous fun x : E × E × E => ξ x.1 x.2.1 * ξ x.1 x.2.2 := by fun_prop
  have m2 : Continuous fun x : E × E × E => hk s x.1 x.2.1 x.2.2 := by unfold hk; /-> ⊢ Continuous fun x => (1 - s) * (‖x.2.1‖ ^ 2 + ‖x.2.2‖ ^ 2 + ‖x.1‖ ^ 2) + s * ‖x.2.1 + x.2.2 + x.1‖ ^ 2 -/ fun_prop
  have i1 := (((int_coulomb one_pos).prod ((int_sq one_pos).prod (int_sq one_pos))).mul (C ^ 2 / (1 - s))).int
  --> i1 : Integrable (fun x => C ^ 2 / (1 - s) * (1 / (‖x.1‖ ^ 2 * (‖x.1‖ ^ 2 + 1)) * (1 / (‖x.2.1‖ ^ 2 + 1) ^ 2 * (1 / (‖x.2.2‖ ^ 2 + 1) ^ 2)))) (volume.prod (volume.prod volume))
  refine hasInt (i1.mono' (m1.measurable.div m2.measurable).aestronglyMeasurable ((Measure.quasiMeasurePreserving_fst.ae ae_ne).mono ?_))
  --> ⊢ ∀ (x : E × E × E), 0 < ‖x.1‖ → ‖…‖ ≤ C ^ 2 / (1 - s) * (1 / (‖x.1‖ ^ 2 * (‖x.1‖ ^ 2 + 1)) * (1 / (‖x.2.1‖ ^ 2 + 1) ^ 2 * (1 / (‖x.2.2‖ ^ 2 + 1) ^ 2)))
  rintro ⟨k, p, q⟩ k0; dsimp only at *
  --> k p q : E;  k0 : 0 < ‖k‖
  --> ⊢ ‖ξ k p * ξ k q / hk s k p q‖ ≤ C ^ 2 / (1 - s) * (1 / (‖k‖ ^ 2 * (‖k‖ ^ 2 + 1)) * (1 / (‖p‖ ^ 2 + 1) ^ 2 * (1 / (‖q‖ ^ 2 + 1) ^ 2)))
  rw [norm_eq_abs, abs_div, abs_mul, abs_of_pos (a := hk s k p q) (by unfold hk; positivity), hk]
  --> ⊢ |ξ k p| * |ξ k q| / ((1 - s) * (‖p‖ ^ 2 + ‖q‖ ^ 2 + ‖k‖ ^ 2) + s * ‖p + q + k‖ ^ 2) ≤ …
  calc _ ≤ C / ((‖k‖ ^ 2 + 1) * (‖p‖ ^ 2 + 1) ^ 2) * (C / ((0 + 1) * (‖q‖ ^ 2 + 1) ^ 2)) / ((1 - s) * (0 + ‖k‖ ^ 2) + 0) := by
        refine div_le_div₀ (by positivity) (mul_le_mul (hb k p) ((hb k q).trans ?_) (abs_nonneg _) (by positivity)) (by positivity) ?_ <;> gcongr <;> positivity
    _ = _ := by simp only [zero_add, add_zero]; /-> ⊢ … * (C / (1 * (‖q‖ ^ 2 + 1) ^ 2)) / ((1 - s) * ‖k‖ ^ 2) = … -/ field_simp
lemma contact_eq (M : ℝ) (f : (Fin (spectators + 1) → Space) → ℝ) (hM : 0 < M) (h : Test fun k p => f ![p, k]) :
    contactForm M f = QD (M / (M + 1)) (fun k p => f ![p, k]) + QK (M / (M + 1)) (fun k p => f ![p, k]) / π ^ 2 := by
  have hK := h.hasK (s := M / (M + 1)) (by positivity) (by rw [div_lt_one (by positivity)]; /-> ⊢ M < M + 1 -/ linarith)
  --> hK : HasInt volume (fun x => f ![x.2.1, x.1] * f ![x.2.2, x.1] / hk (M / (M + 1)) x.1 x.2.1 x.2.2) (QK (M / (M + 1)) fun k p => f ![p, k])
  unfold contactForm; dsimp only; generalize M / (M + 1) = s at *
  --> s : ℝ
  --> hK : HasInt volume (fun x => f ![x.2.1, x.1] * f ![x.2.2, x.1] / hk s x.1 x.2.1 x.2.2) (QK s fun k p => f ![p, k])
  --> ⊢ (∫ (k : Fin (spectators + 1) → Space), √((1 - s) * (∑ i, ‖k i‖ ^ 2 + s * ‖∑ i, k i‖ ^ 2)) * f k ^ 2) + (↑spectators + 1) / (2 * π ^ 2) * ∫ (k : Fin spectators → Space) (p : Space) (q : Space), f (Matrix.vecCons p k) * f (Matrix.vecCons q k) / ((1 - s) * (‖p‖ ^ 2 + ‖q‖ ^ 2 + ∑ i, ‖k i‖ ^ 2) + s * ‖p + q + ∑ i, k i‖ ^ 2) = (QD s fun k p => f ![p, k]) + (QK s fun k p => f ![p, k]) / π ^ 2
  congr 1
  --> ⊢ ∫ (k : Fin (spectators + 1) → Space), … = QD s fun k p => f ![p, k]
  · refine ((((h.hasD s).swap).comp (volume_preserving_finTwoArrow E)).congr (fun k => ?_) rfl).eq
    --> k : Fin 2 → E
    --> ⊢ Dk s ((MeasurableEquiv.finTwoArrow k).2, (MeasurableEquiv.finTwoArrow k).1).1 ((MeasurableEquiv.finTwoArrow k).2, (MeasurableEquiv.finTwoArrow k).1).2 * f ![((MeasurableEquiv.finTwoArrow k).2, (MeasurableEquiv.finTwoArrow k).1).2, ((MeasurableEquiv.finTwoArrow k).2, (MeasurableEquiv.finTwoArrow k).1).1] ^ 2 = …
    have : ![k 0, k 1] = k := by ext1 i; /-> i : Fin (Nat.succ 0).succ  ⊢ ![k 0, k 1] i = k i -/ fin_cases i <;> rfl
    simp [Dk, spectators, this]
  --> ⊢ … = (QK s fun k p => f ![p, k]) / π ^ 2
  · rw [((hK.fubini.ae (hK.int.prod_right_ae.mono fun k hk => integral_prod _ hk) rfl).comp (volume_preserving_funUnique (Fin 1) E)).eq.symm, div_eq_inv_mul _ (π ^ 2)]
    congr 1
    --> ⊢ (↑spectators + 1) / (2 * π ^ 2) = (π ^ 2)⁻¹
    · simp [spectators]; /-> ⊢ (1 + 1) / (2 * π ^ 2) = (π ^ 2)⁻¹ -/ ring
    refine int_congr fun k => ?_
    --> k : Fin spectators → Space  ⊢ (long)
    obtain ⟨k, rfl⟩ : ∃ a, ![a] = k := ⟨k 0, by ext1 i; fin_cases i; /-> ⊢ ![k 0] ((fun i => i) ⟨0, ⋯⟩) = k ((fun i => i) ⟨0, ⋯⟩) -/ rfl⟩
    simp [hk, spectators]
lemma stable_iff {M : ℝ} (hM : 0 < M) : Stable M ↔ ∀ L ξ, Nice L ξ → 0 ≤ QD (M / (M + 1)) ξ + QK (M / (M + 1)) ξ / π ^ 2 := by
  constructor
  --> ⊢ Stable M → ∀ (L : ℝ) (ξ : E → E → ℝ), Nice L ξ → 0 ≤ QD (M / (M + 1)) ξ + QK (M / (M + 1)) ξ / π ^ 2
  · intro H L ξ h
    --> H : Stable M;  L : ℝ;  ξ : E → E → ℝ;  h : Nice L ξ
    refine (H (fun k => ξ (k 1) (k 0)) (by have := h.cont; fun_prop) (h.test.cs.comp_homeomorph ((Homeomorph.finTwoArrow (X := E)).trans (.prodComm _ _)))
      fun i j hij k => ?_).trans_eq (contact_eq M _ hM h.test)
    --> i j : Fin (spectators + 1);  hij : i ≠ j;  k : Fin (spectators + 1) → Space
    --> ⊢ ξ ((k ∘ ⇑(Equiv.swap i j)) 1) ((k ∘ ⇑(Equiv.swap i j)) 0) = -ξ (k 1) (k 0)
    fin_cases i <;> fin_cases j <;> first | exact absurd rfl hij | exact h.anti _ _
  --> ⊢ (∀ (L : ℝ) (ξ : E → E → ℝ), Nice L ξ → 0 ≤ QD (M / (M + 1)) ξ + QK (M / (M + 1)) ξ / π ^ 2) → Stable M
  intro H f hc hs ha
  --> H : ∀ (L : ℝ) (ξ : E → E → ℝ), Nice L ξ → 0 ≤ QD (M / (M + 1)) ξ + QK (M / (M + 1)) ξ / π ^ 2
  --> f : (Fin (spectators + 1) → Space) → ℝ;  hc : Continuous f;  hs : HasCompactSupport f
  --> ha : ∀ (i j : Fin (spectators + 1)), i ≠ j → ∀ (k : Fin (spectators + 1) → Space), f (k ∘ ⇑(Equiv.swap i j)) = -f k
  --> ⊢ 0 ≤ contactForm M f
  have h : Test fun k p => f ![p, k] := by
    obtain ⟨R, -, hR⟩ := hs.exists_pos_le_norm
    --> R : ℝ;  hR : ∀ (x : Fin (spectators + 1) → Space), R ≤ ‖x‖ → f x = 0
    exact ⟨by fun_prop, fun k p => by rw [← ha 0 1 (by decide)]; congr 1; ext1 i; fin_cases i <;> rfl, R, fun k p hk => hR _ (hk.le.trans (norm_le_pi_norm ![p, k] 1))⟩
  rw [contact_eq M f hM h]
  --> ⊢ 0 ≤ (QD (M / (M + 1)) fun k p => f ![p, k]) + (QK (M / (M + 1)) fun k p => f ![p, k]) / π ^ 2
  have s0 : 0 ≤ M / (M + 1) := by positivity
  have s1 : M / (M + 1) < 1 := by rw [div_lt_one (by positivity)]; linarith
  generalize M / (M + 1) = s, (fun k p => f ![p, k]) = ξ at *
  --> s : ℝ;  ξ : Space → Space → ℝ;  H : ∀ (L : ℝ) (ξ : E → E → ℝ), Nice L ξ → 0 ≤ QD s ξ + QK s ξ / π ^ 2
  --> h : Test ξ;  s0 : 0 ≤ s;  s1 : s < 1  ⊢ 0 ≤ QD s ξ + QK s ξ / π ^ 2
  let χ := fun (n : ℕ) (k : E) => smoothTransition (exp n * ‖k‖ - 1)
  have χc (n) : Continuous (χ n) := smoothTransition.continuous.comp (by fun_prop)
  have χ1 (k : E) (hk : 0 < ‖k‖) : ∀ᶠ n in atTop, χ n k = 1 :=
    (((tendsto_exp_atTop.comp tendsto_natCast_atTop_atTop).atTop_mul_const hk).eventually_ge_atTop 2).mono fun n hn => smoothTransition.one_of_one_le (by simp at hn; /-> k : E;  hk : 0 < ‖k‖;  n : ℕ;  hn : 2 ≤ rexp ↑n * ‖k‖  ⊢ 1 ≤ rexp ↑n * ‖k‖ - 1 -/ linarith)
  let η := fun n k p => χ n k * χ n p * ξ k p
  have hn (n) : ∃ L, Nice L (η n) := by
    obtain ⟨R, hR⟩ := h.supp
    --> R : ℝ;  hR : ∀ (k p : E), R < ‖k‖ → ξ k p = 0
    refine ⟨max R n, .mul (by fun_prop) h.cont, fun k p => by simp only [η, h.anti k p]; ring, fun k p hk => ?_⟩
    --> k p : E;  hk : ‖k‖ ∉ Icc (rexp (-max R ↑n)) (rexp (max R ↑n))  ⊢ η n k p = 0
    rcases not_and_or.1 hk with hk | hk <;> rw [not_le] at hk
    --> hk : ‖k‖ < rexp (-max R ↑n)
    · have : exp n * ‖k‖ ≤ exp (max R n) * exp (-max R n) := by gcongr; /-> ⊢ ↑n ≤ max R ↑n -/ exact le_max_right _ _
      rw [← exp_add, add_neg_cancel, exp_zero] at this; /-> this : rexp ↑n * ‖k‖ ≤ 1 -/ simp [η, χ, smoothTransition.zero_of_nonpos (sub_nonpos.2 this)]
    --> hk : rexp (max R ↑n) < ‖k‖
    · simp [η, hR k p (by linarith [add_one_le_exp (max R n), le_max_left R n])]
  choose L hL using hn
  --> L : ℕ → ℝ;  hL : ∀ (n : ℕ), Nice (L n) (η n)
  have hb (n k p) : ‖η n k p‖ ≤ ‖ξ k p‖ := by
    simp only [η, χ, norm_mul, norm_of_nonneg (smoothTransition.nonneg _)]
    --> ⊢ (rexp ↑n * ‖k‖ - 1).smoothTransition * (rexp ↑n * ‖p‖ - 1).smoothTransition * ‖ξ k p‖ ≤ ‖ξ k p‖
    exact mul_le_of_le_one_left (norm_nonneg _) (mul_le_one₀ (smoothTransition.le_one _) (smoothTransition.nonneg _) (smoothTransition.le_one _))
  have hl : ∀ᵐ x : E × E, ∀ᶠ n in atTop, χ n x.1 = 1 ∧ χ n x.2 = 1 := (ae_both ae_ne).mono fun x hx => (χ1 _ hx.1).and (χ1 _ hx.2)
  refine ge_of_tendsto' (x := atTop) (Tendsto.add ?_ (Tendsto.div_const ?_ _)) fun n => H _ _ (hL n)
  --> ⊢ Tendsto (fun n => QD s (η n)) atTop (𝓝 (QD s ξ))
  · exact tendsto_integral_of_dominated_convergence _ (fun n => ((hL n).test.hasD s).int.1) (h.hasD s).int.norm
      (fun n => .of_forall fun x => by simp only [norm_mul (Dk _ _ _), norm_pow]; gcongr; /-> n : ℕ;  x : E × E  ⊢ ‖η n x.1 x.2‖ ≤ ‖ξ x.1 x.2‖ -/ apply hb)
      (hl.mono fun x hx => tendsto_const_nhds.congr' (hx.mono fun n hn => by simp [η, hn]))
  --> ⊢ Tendsto (fun n => QK s (η n)) atTop (𝓝 (QK s ξ))
  · exact tendsto_integral_of_dominated_convergence _ (fun n => ((hL n).test.hasK s0 s1).int.1) (h.hasK s0 s1).int.norm
      (fun n => .of_forall fun x => by rw [norm_div, norm_div, norm_mul, norm_mul (ξ _ _)]; /-> n : ℕ;  x : E × E × E  ⊢ ‖η n x.1 x.2.1‖ * ‖η n x.1 x.2.2‖ / ‖hk s x.1 x.2.1 x.2.2‖ ≤ ‖ξ x.1 x.2.1‖ * ‖ξ x.1 x.2.2‖ / ‖hk s x.1 x.2.1 x.2.2‖ -/ gcongr <;> apply hb)
      (((Measure.quasiMeasurePreserving_fst.ae ae_ne).and (Measure.quasiMeasurePreserving_snd.ae hl)).mono fun x hx =>
        tendsto_const_nhds.congr' (((χ1 _ hx.1).and hx.2).mono fun n hn => by simp [η, hn]))

/-- The form is concave in `s`, because `1 / hk` is convex. -/
lemma concave (h : Test ξ) (s0 : 0 ≤ s) (s1 : s < 1) {θ : ℝ} (h0 : 0 ≤ θ) (h1 : θ ≤ 1) :
    θ * (QD s ξ + QK s ξ / π ^ 2) + (1 - θ) * (QD 0 ξ + QK 0 ξ / π ^ 2) ≤ QD (θ * s) ξ + QK (θ * s) ξ / π ^ 2 := by
  have t0 : 0 ≤ θ * s := by positivity
  have t1 : θ * s < 1 := by nlinarith
  let Δ := fun k p q => θ * (1 / hk s k p q) + (1 - θ) * (1 / hk 0 k p q) - 1 / hk (θ * s) k p q
  have e1 (s k p q) : ‖q + s • (p + k)‖ ^ 2 + (1 - s) * (‖p‖ ^ 2 + ‖k‖ ^ 2 + s * ‖p + k‖ ^ 2) = hk s k p q := by simp [hk, norm3]; ring
  have e2 (k p q) : hk (θ * s) k p q = θ * hk s k p q + (1 - θ) * hk 0 k p q := by unfold hk; /-> ⊢ (1 - θ * s) * (‖p‖ ^ 2 + ‖q‖ ^ 2 + ‖k‖ ^ 2) + θ * s * ‖p + q + k‖ ^ 2 = θ * ((1 - s) * (‖p‖ ^ 2 + ‖q‖ ^ 2 + ‖k‖ ^ 2) + s * ‖p + q + k‖ ^ 2) + (1 - θ) * ((1 - 0) * (‖p‖ ^ 2 + ‖q‖ ^ 2 + ‖k‖ ^ 2) + 0 * ‖p + q + k‖ ^ 2) -/ ring
  have e3 {s : ℝ} (s0 : 0 ≤ s) (s1 : s < 1) {k : E} (k0 : 0 < ‖k‖) (p : E) : 0 < (1 - s) * (‖p‖ ^ 2 + ‖k‖ ^ 2 + s * ‖p + k‖ ^ 2) := by have := sub_pos.2 s1; /-> this : 0 < 1 - s -/ positivity
  have Δ0 {k : E} (k0 : 0 < ‖k‖) (p q) : 0 ≤ Δ k p q := by
    have := e3 s0 s1 k0 p; have := e3 le_rfl one_pos k0 p
    --> this✝ : 0 < (1 - s) * (‖p‖ ^ 2 + ‖k‖ ^ 2 + s * ‖p + k‖ ^ 2)
    --> this : 0 < (1 - 0) * (‖p‖ ^ 2 + ‖k‖ ^ 2 + 0 * ‖p + k‖ ^ 2)
    simpa only [pow_one, Δ, e2] using convex_inv (A := hk s k p q) (B := hk 0 k p q) h0 h1 (by rw [← e1]; positivity) (by rw [← e1]; positivity) 1
  have m3 := (measurePreserving_prodAssoc (volume : Measure E) (volume : Measure E) (volume : Measure E)).symm _
  --> m3 : MeasurePreserving (⇑MeasurableEquiv.prodAssoc.symm) (volume.prod (volume.prod volume)) ((volume.prod volume).prod volume)
  have k1 := (((((h.hasD (θ * s)).sub ((h.hasD s).mul θ)).sub ((h.hasD 0).mul (1 - θ))).mul (2 * π ^ 2)).lift (ν := volume) (fun x q => ξ x.1 x.2 ^ 2 * Δ x.1 x.2 q)
    (((h.cont.measurable.comp measurable_fst).pow_const 2).mul (by unfold Δ hk; fun_prop)) ((ae_both ae_ne).mono fun x hx => ⟨.of_forall fun q => mul_nonneg (sq_nonneg _) (Δ0 hx.1 _ _),
      ((convex_int h0 h1 (e3 s0 s1 hx.1 x.2) (e3 le_rfl one_pos hx.1 x.2) (e3 t0 t1 hx.1 x.2) (s • (x.2 + x.1)) ((0 : ℝ) • (x.2 + x.1)) ((θ * s) • (x.2 + x.1))
        fun q => by rw [e1, e1, e1, e2]).mul (ξ x.1 x.2 ^ 2)).congr (fun q => by rw [e1, e1, e1]) (by simp only [Dk]; ring)⟩)).comp m3
  --> k1 : HasInt (volume.prod (volume.prod volume)) (fun x => ξ (MeasurableEquiv.prodAssoc.symm x).1.1 (MeasurableEquiv.prodAssoc.symm x).1.2 ^ 2 * Δ (MeasurableEquiv.prodAssoc.symm x).1.1 (MeasurableEquiv.prodAssoc.symm x).1.2 (MeasurableEquiv.prodAssoc.symm x).2) (2 * π ^ 2 * (QD (θ * s) ξ - θ * QD s ξ - (1 - θ) * QD 0 ξ))
  have k2 := (k1.sub (((((h.hasK s0 s1).mul θ).add ((h.hasK le_rfl one_pos).mul (1 - θ))).sub (h.hasK t0 t1)).mul 2)).congr
    (g := fun x => Δ x.1 x.2.1 x.2.2 * (ξ x.1 x.2.1 ^ 2 - 2 * ξ x.1 x.2.1 * ξ x.1 x.2.2)) (fun x => by simp [Δ, MeasurableEquiv.prodAssoc]; ring) rfl
  --> k2 : HasInt (volume.prod (volume.prod volume)) (fun x => Δ x.1 x.2.1 x.2.2 * (ξ x.1 x.2.1 ^ 2 - 2 * ξ x.1 x.2.1 * ξ x.1 x.2.2)) (2 * π ^ 2 * (QD (θ * s) ξ - θ * QD s ξ - (1 - θ) * QD 0 ξ) - 2 * (θ * QK s ξ + (1 - θ) * QK 0 ξ - QK (θ * s) ξ))
  have cy : MeasurePreserving (fun x : E × E × E => (x.2.2, x.1, x.2.1)) := Measure.measurePreserving_swap.comp m3
  have k3 := (k2.mul 0).le_ae ((k2.add (k2.comp cy)).add ((k2.comp cy).comp cy)) ((Measure.quasiMeasurePreserving_fst.ae ae_ne).mono (by
    rintro ⟨k, p, q⟩ k0
    --> k p q : E;  k0 : 0 < ‖(k, p, q).1‖  ⊢ (long)
    have c1 (s k p q) : hk s q k p = hk s k p q := by simp [hk, norm3]; ring
    have c2 (k p q) : Δ q k p = Δ k p q := by simp only [Δ, c1 _ k p q]
    dsimp only; rw [c2 q k p, c2 k p q, h.anti k p, h.anti k q, h.anti p q]
    --> ⊢ 0 * (Δ k p q * (ξ k p ^ 2 - 2 * ξ k p * ξ k q)) ≤ Δ k p q * (ξ k p ^ 2 - 2 * ξ k p * ξ k q) + Δ k p q * ((-ξ k q) ^ 2 - 2 * -ξ k q * -ξ p q) + Δ k p q * (ξ p q ^ 2 - 2 * ξ p q * -ξ k p)
    linarith [mul_nonneg (Δ0 k0 p q) (sq_nonneg (ξ k p + ξ p q - ξ k q))]))
  exact sub_nonneg.1 ((div_nonneg (zero_mul (M₀ := ℝ) _ ▸ k3) (b := 6 * π ^ 2) (by positivity)).trans_eq (by field_simp; /-> ⊢ 2 * (π ^ 2 * (QD (θ * s) ξ - θ * QD s ξ - (1 - θ) * QD 0 ξ) - (θ * QK s ξ + (1 - θ) * QK 0 ξ - QK (θ * s) ξ)) * (1 + 1 + 1) = 6 * (π ^ 2 * QD (θ * s) ξ + QK (θ * s) ξ - (θ * (π ^ 2 * QD s ξ + QK s ξ) + (1 - θ) * (π ^ 2 * QD 0 ξ + QK 0 ξ))) -/ ring))
lemma Test.l2 (h : Test ξ) (k : E) : L2 (ξ k) := by
  obtain ⟨R, hR⟩ := h.supp; have := h.cont
  --> R : ℝ;  hR : ∀ (k p : E), R < ‖k‖ → ξ k p = 0;  this : Continuous fun x => ξ x.1 x.2
  exact .of_cont (by fun_prop) (.intro (isCompact_closedBall 0 R) fun p hp => by rw [h.anti, hR _ _ (by simpa using hp), neg_zero])
lemma QD_nonneg : 0 ≤ QD s ξ := integral_nonneg fun x => mul_nonneg (sqrt_nonneg _) (sq_nonneg _)
lemma concave' (h : Test ξ) (s0 : 0.93 ≤ s) (s1 : s < 1) {s' θ : ℝ} (h0 : 0 ≤ θ) (h1 : θ ≤ 1) (h2 : 0 ≤ s') (h3 : s' < 1) :
    θ * (QD s' ξ + QK s' ξ / π ^ 2) + (1 - θ) * (2.2 * QD s ξ) ≤ QD (θ * s') ξ + QK (θ * s') ξ / π ^ 2 := by
  refine le_trans (add_le_add_right (mul_le_mul_of_nonneg_left (le_add_of_le_of_nonneg ?_ (div_nonneg ?_ (sq_nonneg π))) (sub_nonneg.2 h1)) _) (concave h h2 h3 h0 h1)
  --> ⊢ 2.2 * QD s ξ ≤ QD 0 ξ
  · refine ((h.hasD s).mul 2.2).le (h.hasD 0) fun ⟨k, p⟩ => ?_
    --> x✝ : E × E;  k p : E
    --> ⊢ 2.2 * (Dk s (k, p).1 (k, p).2 * ξ (k, p).1 (k, p).2 ^ 2) ≤ Dk 0 (k, p).1 (k, p).2 * ξ (k, p).1 (k, p).2 ^ 2
    rw [← mul_assoc, Dk, ← sqrt_sq (x := 2.2) (by norm_num), ← sqrt_mul (sq_nonneg _)]
    --> ⊢ √(2.2 ^ 2 * ((1 - s) * (‖(k, p).2‖ ^ 2 + ‖(k, p).1‖ ^ 2 + s * ‖(k, p).2 + (k, p).1‖ ^ 2))) * ξ (k, p).1 (k, p).2 ^ 2 ≤ …
    refine mul_le_mul_of_nonneg_right (sqrt_le_sqrt ?_) (sq_nonneg _)
    --> ⊢ 2.2 ^ 2 * … ≤ (1 - 0) * (‖(k, p).2‖ ^ 2 + ‖(k, p).1‖ ^ 2 + 0 * ‖(k, p).2 + (k, p).1‖ ^ 2)
    have a := mul_nonneg (mul_nonneg (sub_pos.2 s1).le (by linarith : 0 ≤ s)) (sq_nonneg ‖p - k‖)
    --> a : 0 ≤ (1 - s) * s * ‖p - k‖ ^ 2
    have b := mul_nonneg (mul_nonneg (sub_nonneg.2 s0) (by linarith : 0 ≤ s + 0.43)) (add_nonneg (sq_nonneg ‖p‖) (sq_nonneg ‖k‖))
    --> b : 0 ≤ (s - 0.93) * (s + 0.43) * (‖p‖ ^ 2 + ‖k‖ ^ 2)
    rw [norm_sub_sq_real] at a; dsimp only; rw [norm_add_sq_real]; /-> a : 0 ≤ (1 - s) * s * (‖p‖ ^ 2 - 2 * ⟪p, k⟫ + ‖k‖ ^ 2)  ⊢ 2.2 ^ 2 * ((1 - s) * (‖p‖ ^ 2 + ‖k‖ ^ 2 + s * (‖p‖ ^ 2 + 2 * ⟪p, k⟫ + ‖k‖ ^ 2))) ≤ (1 - 0) * (‖p‖ ^ 2 + ‖k‖ ^ 2 + 0 * (‖p‖ ^ 2 + 2 * ⟪p, k⟫ + ‖k‖ ^ 2)) -/ linarith [sq_nonneg ‖p‖, sq_nonneg ‖k‖]
  --> ⊢ 0 ≤ QK 0 ξ
  · rw [← (h.hasK le_rfl one_pos).fubini.eq]
    --> ⊢ 0 ≤ ∫ (x : E) (y : E × E), ξ (x, y).1 (x, y).2.1 * ξ (x, y).1 (x, y).2.2 / hk 0 (x, y).1 (x, y).2.1 (x, y).2.2
    exact integral_nonneg_of_ae (ae_ne.mono fun k k0 => (Par.rem_nonneg (s := 0) ⟨le_rfl, one_pos, pow_pos k0 2⟩ (h.l2 k) (.inl rfl) 0).trans_eq
      (int_congr fun x => by simp [rem, den, hk]; /-> k : E;  k0 : 0 < ‖k‖;  x : E × E  ⊢ (‖x.1‖ ^ 2 + ‖x.2‖ ^ 2 + ‖k‖ ^ 2)⁻¹ * (ξ k x.1 * ξ k x.2) = ξ k x.1 * ξ k x.2 / (‖x.1‖ ^ 2 + ‖x.2‖ ^ 2 + ‖k‖ ^ 2) -/ ring))
end
end

section
/-! ### Spherical harmonics (written by harmonics.py) -/
def pol : List ℝ → ℝ → ℝ | [], _ => 0 | a :: l, z => a + z * pol l z
def pol1 : List ℝ → ℝ → ℝ | [], _ => 0 | _ :: l, z => pol l z + z * pol1 l z
def pol2 : List ℝ → ℝ → ℝ | [], _ => 0 | _ :: l, z => 2 * pol1 l z + z * pol2 l z
def leg : ℕ → List ℝ
  | 0 => [1]
  | 1 => [0, 1]
  | 2 => [-1/2, 0, 3/2]
  | 3 => [0, -3/2, 0, 5/2]
  | 4 => [3/8, 0, -15/4, 0, 35/8]
  | 5 => [0, 15/8, 0, -35/4, 0, 63/8]
  | 6 => [-5/16, 0, 105/16, 0, -315/16, 0, 231/16]
  | 7 => [0, -35/16, 0, 315/16, 0, -693/16, 0, 429/16]
  | 8 => [35/128, 0, -315/32, 0, 3465/64, 0, -3003/32, 0, 6435/128]
  | _ => []
def Addition (L : ℕ) : Prop := ∃ S : ℕ → E → ℝ, (∀ m, ContDiff ℝ 1 (S m)) ∧
  ∀ k p : E, ‖k‖ = 1 → ‖p‖ = 1 → ∑ m ∈ .range (2 * L + 1), S m k * S m p = pol (leg L) ⟪k, p⟫
lemma addition_of {L : ℕ} (w : ℕ → ℝ) (Y : ℕ → ℝ → ℝ → ℝ → ℝ) (H : ℝ → ℝ → ℝ) (hw : ∀ m, 0 ≤ w m)
    (hY : ∀ m, ContDiff ℝ 1 fun k : E => Y m (k 0) (k 1) (k 2)) (hH : ∀ z, H z 1 = pol (leg L) z)
    (h : ∀ a b c x y z, ∑ m ∈ .range (2 * L + 1), w m * (Y m a b c * Y m x y z) = H (a * x + b * y + c * z) ((a ^ 2 + b ^ 2 + c ^ 2) * (x ^ 2 + y ^ 2 + z ^ 2))) : Addition L :=
  ⟨fun m k => √(w m) * Y m (k 0) (k 1) (k 2), fun m => contDiff_const.mul (hY m), fun k p hk hp => by
    --> ⊢ ∑ m ∈ Finset.range (2 * L + 1), (fun m k => √(w m) * Y m (k.ofLp 0) (k.ofLp 1) (k.ofLp 2)) m k * (fun m k => √(w m) * Y m (k.ofLp 0) (k.ofLp 1) (k.ofLp 2)) m p = pol (leg L) ⟪k, p⟫
    simp only [mul_mul_mul_comm (√_), mul_self_sqrt (hw _), h, ← norm3, ← inner3, hk, hp, one_pow, mul_one, hH]⟩
def hW0 : ℕ → ℝ | 0 => 1 | _ => 0
def hY0 (m : ℕ) (x y z : ℝ) : ℝ := match m with 
  | 0 => 1
  | _ => 0
lemma addition0 : Addition 0 := addition_of hW0 hY0 (fun z y => 1)
  (fun m => by unfold hW0; split <;> norm_num) (fun m => by unfold hY0; /-> ⊢ ContDiff ℝ 1 fun k => match m with | 0 => 1 | x => 0 -/ split <;> fun_prop)
  (fun z => by simp only [leg, pol]; ring) (fun a b c x y z => by simp only [Finset.sum_range_succ, Finset.sum_range_zero, hW0, hY0]; /-> ⊢ ∑ m ∈ Finset.range (2 * 0), (match m with | 0 => 1 | x => 0) * ((match m with | 0 => 1 | x => 0) * match m with | 0 => 1 | x => 0) + 1 * (1 * 1) = 1 -/ ring)
def hW1 : ℕ → ℝ | 0 => 1 | 1 => 1 | 2 => 1 | _ => 0
def hY1 (m : ℕ) (x y z : ℝ) : ℝ := match m with 
  | 0 => z
  | 1 => x
  | 2 => y
  | _ => 0
lemma addition1 : Addition 1 := addition_of hW1 hY1 (fun z y => z)
  (fun m => by unfold hW1; split <;> norm_num) (fun m => by unfold hY1; /-> ⊢ ContDiff ℝ 1 fun k => match m with | 0 => k.ofLp 2 | 1 => k.ofLp 0 | 2 => k.ofLp 1 | x => 0 -/ split <;> fun_prop)
  (fun z => by simp only [leg, pol]; ring) (fun a b c x y z => by simp only [Finset.sum_range_succ, Finset.sum_range_zero, hW1, hY1]; /-> ⊢ 0 + 1 * (c * z) + 1 * (a * x) + 1 * (b * y) = a * x + b * y + c * z -/ ring)
def hW2 : ℕ → ℝ | 0 => 1/4 | 1 => 3 | 2 => 3 | 3 => 3/4 | 4 => 3 | _ => 0
def hY2 (m : ℕ) (x y z : ℝ) : ℝ := match m with 
  | 0 => -x^2 - y^2 + 2*z^2
  | 1 => x*z
  | 2 => y*z
  | 3 => x^2 - y^2
  | 4 => x*y
  | _ => 0
lemma addition2 : Addition 2 := …  -- left out, as it's much like another proof
def hW3 : ℕ → ℝ | 0 => 1/4 | 1 => 3/8 | 2 => 3/8 | 3 => 15/4 | 4 => 15 | 5 => 5/8 | 6 => 5/8 | _ => 0
def hY3 (m : ℕ) (x y z : ℝ) : ℝ := match m with 
  | 0 => -3*x^2*z - 3*y^2*z + 2*z^3
  | 1 => -x^3 - x*y^2 + 4*x*z^2
  | 2 => -x^2*y - y^3 + 4*y*z^2
  | 3 => x^2*z - y^2*z
  | 4 => x*y*z
  | 5 => x^3 - 3*x*y^2
  | 6 => 3*x^2*y - y^3
  | _ => 0
lemma addition3 : Addition 3 := addition_of hW3 hY3 (fun z y => -3*y*z/2 + 5*z^3/2)
  (fun m => by unfold hW3; split <;> norm_num) (fun m => by unfold hY3; split <;> fun_prop)
  (fun z => by simp only [leg, pol]; ring) (fun a b c x y z => by simp only [Finset.sum_range_succ, Finset.sum_range_zero, hW3, hY3]; ring)
def hW4 : ℕ → ℝ | 0 => 1/64 | 1 => 5/8 | 2 => 5/8 | 3 => 5/16 | 4 => 5/4 | 5 => 35/8 | 6 => 35/8 | 7 => 35/64 | 8 => 35/4 | _ => 0
def hY4 (m : ℕ) (x y z : ℝ) : ℝ := match m with 
  | 0 => 3*x^4 + 6*x^2*y^2 - 24*x^2*z^2 + 3*y^4 - 24*y^2*z^2 + 8*z^4
  | 1 => -3*x^3*z - 3*x*y^2*z + 4*x*z^3
  | 2 => -3*x^2*y*z - 3*y^3*z + 4*y*z^3
  | 3 => -x^4 + 6*x^2*z^2 + y^4 - 6*y^2*z^2
  | 4 => -x^3*y - x*y^3 + 6*x*y*z^2
  | 5 => x^3*z - 3*x*y^2*z
  | 6 => 3*x^2*y*z - y^3*z
  | 7 => x^4 - 6*x^2*y^2 + y^4
  | 8 => x^3*y - x*y^3
  | _ => 0
lemma addition4 : Addition 4 := …  -- left out, as it's much like another proof
def hW5 : ℕ → ℝ | 0 => 1/64 | 1 => 15/64 | 2 => 15/64 | 3 => 105/16 | 4 => 105/4 | 5 => 35/128 | 6 => 35/128 | 7 => 315/64 | 8 => 315/4 | 9 => 63/128 | 10 => 63/128 | _ => 0
def hY5 (m : ℕ) (x y z : ℝ) : ℝ := match m with 
  | 0 => 15*x^4*z + 30*x^2*y^2*z - 40*x^2*z^3 + 15*y^4*z - 40*y^2*z^3 + 8*z^5
  | 1 => x^5 + 2*x^3*y^2 - 12*x^3*z^2 + x*y^4 - 12*x*y^2*z^2 + 8*x*z^4
  | 2 => x^4*y + 2*x^2*y^3 - 12*x^2*y*z^2 + y^5 - 12*y^3*z^2 + 8*y*z^4
  | 3 => -x^4*z + 2*x^2*z^3 + y^4*z - 2*y^2*z^3
  | 4 => -x^3*y*z - x*y^3*z + 2*x*y*z^3
  | 5 => -x^5 + 2*x^3*y^2 + 8*x^3*z^2 + 3*x*y^4 - 24*x*y^2*z^2
  | 6 => -3*x^4*y - 2*x^2*y^3 + 24*x^2*y*z^2 + y^5 - 8*y^3*z^2
  | 7 => x^4*z - 6*x^2*y^2*z + y^4*z
  | 8 => x^3*y*z - x*y^3*z
  | 9 => x^5 - 10*x^3*y^2 + 5*x*y^4
  | 10 => 5*x^4*y - 10*x^2*y^3 + y^5
  | _ => 0
lemma addition5 : Addition 5 := addition_of hW5 hY5 (fun z y => 15*y^2*z/8 - 35*y*z^3/4 + 63*z^5/8)
  (fun m => by unfold hW5; split <;> norm_num) (fun m => by unfold hY5; split <;> fun_prop)
  (fun z => by simp only [leg, pol]; ring) (fun a b c x y z => by simp only [Finset.sum_range_succ, Finset.sum_range_zero, hW5, hY5]; ring)
def hW6 : ℕ → ℝ | 0 => 1/256 | 1 => 21/64 | 2 => 21/64 | 3 => 105/512 | 4 => 105/128 | 5 => 105/128 | 6 => 105/128 | 7 => 63/256 | 8 => 63/16 | 9 => 693/128 | 10 => 693/128 | 11 => 231/512 | 12 => 231/128 | _ => 0
def hY6 (m : ℕ) (x y z : ℝ) : ℝ := match m with 
  | 0 => -5*x^6 - 15*x^4*y^2 + 90*x^4*z^2 - 15*x^2*y^4 + 180*x^2*y^2*z^2 - 120*x^2*z^4 - 5*y^6 + 90*y^4*z^2 - 120*y^2*z^4 + 16*z^6
  | 1 => 5*x^5*z + 10*x^3*y^2*z - 20*x^3*z^3 + 5*x*y^4*z - 20*x*y^2*z^3 + 8*x*z^5
  | 2 => 5*x^4*y*z + 10*x^2*y^3*z - 20*x^2*y*z^3 + 5*y^5*z - 20*y^3*z^3 + 8*y*z^5
  | 3 => x^6 + x^4*y^2 - 16*x^4*z^2 - x^2*y^4 + 16*x^2*z^4 - y^6 + 16*y^4*z^2 - 16*y^2*z^4
  | 4 => x^5*y + 2*x^3*y^3 - 16*x^3*y*z^2 + x*y^5 - 16*x*y^3*z^2 + 16*x*y*z^4
  | 5 => -3*x^5*z + 6*x^3*y^2*z + 8*x^3*z^3 + 9*x*y^4*z - 24*x*y^2*z^3
  | 6 => -9*x^4*y*z - 6*x^2*y^3*z + 24*x^2*y*z^3 + 3*y^5*z - 8*y^3*z^3
  | 7 => -x^6 + 5*x^4*y^2 + 10*x^4*z^2 + 5*x^2*y^4 - 60*x^2*y^2*z^2 - y^6 + 10*y^4*z^2
  | 8 => -x^5*y + 10*x^3*y*z^2 + x*y^5 - 10*x*y^3*z^2
  | 9 => x^5*z - 10*x^3*y^2*z + 5*x*y^4*z
  | 10 => 5*x^4*y*z - 10*x^2*y^3*z + y^5*z
  | 11 => x^6 - 15*x^4*y^2 + 15*x^2*y^4 - y^6
  | 12 => 3*x^5*y - 10*x^3*y^3 + 3*x*y^5
  | _ => 0
lemma addition6 : Addition 6 := addition_of hW6 hY6 (fun z y => -5*y^3/16 + 105*y^2*z^2/16 - 315*y*z^4/16 + 231*z^6/16)
  (fun m => by unfold hW6; split <;> norm_num) (fun m => by unfold hY6; split <;> fun_prop)
  (fun z => by simp only [leg, pol]; ring) (fun a b c x y z => by simp only [Finset.sum_range_succ, Finset.sum_range_zero, hW6, hY6]; ring)
def hW7 : ℕ → ℝ | 0 => 1/256 | 1 => 7/1024 | 2 => 7/1024 | 3 => 21/512 | 4 => 21/128 | 5 => 21/1024 | 6 => 21/1024 | 7 => 231/256 | 8 => 231/16 | 9 => 231/1024 | 10 => 231/1024 | 11 => 3003/512 | 12 => 3003/128 | 13 => 429/1024 | 14 => 429/1024 | _ => 0
def hY7 (m : ℕ) (x y z : ℝ) : ℝ := match m with 
  | 0 => -35*x^6*z - 105*x^4*y^2*z + 210*x^4*z^3 - 105*x^2*y^4*z + 420*x^2*y^2*z^3 - 168*x^2*z^5 - 35*y^6*z + 210*y^4*z^3 - 168*y^2*z^5 + 16*z^7
  | 1 => -5*x^7 - 15*x^5*y^2 + 120*x^5*z^2 - 15*x^3*y^4 + 240*x^3*y^2*z^2 - 240*x^3*z^4 - 5*x*y^6 + 120*x*y^4*z^2 - 240*x*y^2*z^4 + 64*x*z^6
  | 2 => -5*x^6*y - 15*x^4*y^3 + 120*x^4*y*z^2 - 15*x^2*y^5 + 240*x^2*y^3*z^2 - 240*x^2*y*z^4 - 5*y^7 + 120*y^5*z^2 - 240*y^3*z^4 + 64*y*z^6
  | 3 => 15*x^6*z + 15*x^4*y^2*z - 80*x^4*z^3 - 15*x^2*y^4*z + 48*x^2*z^5 - 15*y^6*z + 80*y^4*z^3 - 48*y^2*z^5
  | 4 => 15*x^5*y*z + 30*x^3*y^3*z - 80*x^3*y*z^3 + 15*x*y^5*z - 80*x*y^3*z^3 + 48*x*y*z^5
  | 5 => 3*x^7 - 3*x^5*y^2 - 60*x^5*z^2 - 15*x^3*y^4 + 120*x^3*y^2*z^2 + 80*x^3*z^4 - 9*x*y^6 + 180*x*y^4*z^2 - 240*x*y^2*z^4
  | 6 => 9*x^6*y + 15*x^4*y^3 - 180*x^4*y*z^2 + 3*x^2*y^5 - 120*x^2*y^3*z^2 + 240*x^2*y*z^4 - 3*y^7 + 60*y^5*z^2 - 80*y^3*z^4
  | 7 => -3*x^6*z + 15*x^4*y^2*z + 10*x^4*z^3 + 15*x^2*y^4*z - 60*x^2*y^2*z^3 - 3*y^6*z + 10*y^4*z^3
  | 8 => -3*x^5*y*z + 10*x^3*y*z^3 + 3*x*y^5*z - 10*x*y^3*z^3
  | 9 => -x^7 + 9*x^5*y^2 + 12*x^5*z^2 + 5*x^3*y^4 - 120*x^3*y^2*z^2 - 5*x*y^6 + 60*x*y^4*z^2
  | 10 => -5*x^6*y + 5*x^4*y^3 + 60*x^4*y*z^2 + 9*x^2*y^5 - 120*x^2*y^3*z^2 - y^7 + 12*y^5*z^2
  | 11 => x^6*z - 15*x^4*y^2*z + 15*x^2*y^4*z - y^6*z
  | 12 => 3*x^5*y*z - 10*x^3*y^3*z + 3*x*y^5*z
  | 13 => x^7 - 21*x^5*y^2 + 35*x^3*y^4 - 7*x*y^6
  | 14 => 7*x^6*y - 35*x^4*y^3 + 21*x^2*y^5 - y^7
  | _ => 0
lemma addition7 : Addition 7 := …  -- left out, as it's much like another proof
def hW8 : ℕ → ℝ | 0 => 1/16384 | 1 => 9/1024 | 2 => 9/1024 | 3 => 315/2048 | 4 => 315/512 | 5 => 1155/1024 | 6 => 1155/1024 | 7 => 693/4096 | 8 => 693/256 | 9 => 9009/1024 | 10 => 9009/1024 | 11 => 429/2048 | 12 => 429/512 | 13 => 6435/1024 | 14 => 6435/1024 | 15 => 6435/16384 | 16 => 6435/256 | _ => 0
def hY8 (m : ℕ) (x y z : ℝ) : ℝ := match m with 
  | 0 => 35*x^8 + 140*x^6*y^2 - 1120*x^6*z^2 + 210*x^4*y^4 - 3360*x^4*y^2*z^2 + 3360*x^4*z^4 + 140*x^2*y^6 - 3360*x^2*y^4*z^2 + 6720*x^2*y^2*z^4 - 1792*x^2*z^6 + 35*y^8 - 1120*y^6*z^2 + 3360*y^4*z^4 - 1792*y^2*z^6 + 128*z^8
  | 1 => -35*x^7*z - 105*x^5*y^2*z + 280*x^5*z^3 - 105*x^3*y^4*z + 560*x^3*y^2*z^3 - 336*x^3*z^5 - 35*x*y^6*z + 280*x*y^4*z^3 - 336*x*y^2*z^5 + 64*x*z^7
  | 2 => -35*x^6*y*z - 105*x^4*y^3*z + 280*x^4*y*z^3 - 105*x^2*y^5*z + 560*x^2*y^3*z^3 - 336*x^2*y*z^5 - 35*y^7*z + 280*y^5*z^3 - 336*y^3*z^5 + 64*y*z^7
  | 3 => -x^8 - 2*x^6*y^2 + 30*x^6*z^2 + 30*x^4*y^2*z^2 - 80*x^4*z^4 + 2*x^2*y^6 - 30*x^2*y^4*z^2 + 32*x^2*z^6 + y^8 - 30*y^6*z^2 + 80*y^4*z^4 - 32*y^2*z^6
  | 4 => -x^7*y - 3*x^5*y^3 + 30*x^5*y*z^2 - 3*x^3*y^5 + 60*x^3*y^3*z^2 - 80*x^3*y*z^4 - x*y^7 + 30*x*y^5*z^2 - 80*x*y^3*z^4 + 32*x*y*z^6
  | 5 => 3*x^7*z - 3*x^5*y^2*z - 20*x^5*z^3 - 15*x^3*y^4*z + 40*x^3*y^2*z^3 + 16*x^3*z^5 - 9*x*y^6*z + 60*x*y^4*z^3 - 48*x*y^2*z^5
  | 6 => 9*x^6*y*z + 15*x^4*y^3*z - 60*x^4*y*z^3 + 3*x^2*y^5*z - 40*x^2*y^3*z^3 + 48*x^2*y*z^5 - 3*y^7*z + 20*y^5*z^3 - 16*y^3*z^5
  | 7 => x^8 - 4*x^6*y^2 - 24*x^6*z^2 - 10*x^4*y^4 + 120*x^4*y^2*z^2 + 40*x^4*z^4 - 4*x^2*y^6 + 120*x^2*y^4*z^2 - 240*x^2*y^2*z^4 + y^8 - 24*y^6*z^2 + 40*y^4*z^4
  | 8 => x^7*y + x^5*y^3 - 24*x^5*y*z^2 - x^3*y^5 + 40*x^3*y*z^4 - x*y^7 + 24*x*y^5*z^2 - 40*x*y^3*z^4
  | 9 => -x^7*z + 9*x^5*y^2*z + 4*x^5*z^3 + 5*x^3*y^4*z - 40*x^3*y^2*z^3 - 5*x*y^6*z + 20*x*y^4*z^3
  | 10 => -5*x^6*y*z + 5*x^4*y^3*z + 20*x^4*y*z^3 + 9*x^2*y^5*z - 40*x^2*y^3*z^3 - y^7*z + 4*y^5*z^3
  | 11 => -x^8 + 14*x^6*y^2 + 14*x^6*z^2 - 210*x^4*y^2*z^2 - 14*x^2*y^6 + 210*x^2*y^4*z^2 + y^8 - 14*y^6*z^2
  | 12 => -3*x^7*y + 7*x^5*y^3 + 42*x^5*y*z^2 + 7*x^3*y^5 - 140*x^3*y^3*z^2 - 3*x*y^7 + 42*x*y^5*z^2
  | 13 => x^7*z - 21*x^5*y^2*z + 35*x^3*y^4*z - 7*x*y^6*z
  | 14 => 7*x^6*y*z - 35*x^4*y^3*z + 21*x^2*y^5*z - y^7*z
  | 15 => x^8 - 28*x^6*y^2 + 70*x^4*y^4 - 28*x^2*y^6 + y^8
  | 16 => x^7*y - 7*x^5*y^3 + 7*x^3*y^5 - x*y^7
  | _ => 0
lemma addition8 : Addition 8 := …  -- left out, as it's much like another proof
lemma addition (L : ℕ) (h : L < 9) : Addition L := by
  interval_cases L; /-> h : 0 < 9  ⊢ Addition 0 -/ exacts [addition0, addition1, addition2, addition3, addition4, addition5, addition6, addition7, addition8]
def frob (t : ℕ) : List ℝ := if t = 0 then [99225/16384, -99225/1024, -297675/2048, 5457375/1024, 27286875/4096, -79241085/1024, -184895865/… (a table of numbers)
end

section
/-! ### Vector spherical harmonics: their addition theorem and Bessel's inequality -/
open Numerics
def cross (a b : E) : E := !₂[a 1 * b 2 - a 2 * b 1, a 2 * b 0 - a 0 * b 2, a 0 * b 1 - a 1 * b 0]
@[fun_prop] lemma cont_cross {X : Type*} [TopologicalSpace X] {a b : X → E} (ha : Continuous a) (hb : Continuous b) :
    Continuous fun x => cross (a x) (b x) := by unfold cross; /-> ⊢ Continuous[inst✝, _] fun x => !₂[(a x).ofLp 1 * (b x).ofLp 2 - (a x).ofLp 2 * (b x).ofLp 1, (a x).ofLp 2 * (b x).ofLp 0 - (a x).ofLp 0 * (b x).ofLp 2, (a x).ofLp 0 * (b x).ofLp 1 - (a x).ofLp 1 * (b x).ofLp 0] -/ fun_prop
def tang (k u : E) : E := u - ⟪k, u⟫ • k
/-- The direction of a channel of helicity `t`. -/
def av (t : ℕ) (k p : E) : E := if t = 0 then k else tang k p
@[fun_prop] lemma cont_av {X : Type*} [TopologicalSpace X] {a b : X → E} (t : ℕ) (ha : Continuous a) (hb : Continuous b) :
    Continuous fun x => av t (a x) (b x) := by unfold av tang; /-> ⊢ Continuous[inst✝, _] fun x => if t = 0 then a x else b x - ⟪a x, b x⟫ • a x -/ split_ifs <;> fun_prop
lemma tang_inner (k u v : E) : ⟪tang k u, v⟫ = ⟪u, tang k v⟫ := by simp [tang, inner3]; ring
lemma pol_deriv (l : List ℝ) (z : ℝ) : HasDerivAt (pol l) (pol1 l z) z ∧ HasDerivAt (pol1 l) (pol2 l z) z := by
  induction l with
  | nil => exact ⟨hasDerivAt_const z 0, hasDerivAt_const z 0⟩
  | cons a l h => exact ⟨(((hasDerivAt_id' z).fun_mul h.1).const_add a).congr_deriv (by rw [pol1]; ring),
      (h.1.fun_add ((hasDerivAt_id' z).fun_mul h.2)).congr_deriv (by rw [pol2]; ring)⟩
lemma exists_curve {k : E} (hk : ‖k‖ = 1) (u : E) : ∃ c : ℝ → E, c 0 = k ∧ (∀ t, ‖c t‖ = 1) ∧ HasDerivAt c (tang k u) 0 := by
  have h : ⟪k, tang k u⟫ = 0 := by simp [tang, inner_sub_right, inner_smul_right, hk]
  generalize tang k u = v at *
  --> v : E;  h : ⟪k, v⟫ = 0  ⊢ ∃ c, c 0 = k ∧ (∀ (t : ℝ), ‖c t‖ = 1) ∧ HasDerivAt c v 0
  refine ⟨fun t => (√(1 + t ^ 2 * ‖v‖ ^ 2))⁻¹ • (k + t • v), by simp, fun t => ?_, ?_⟩
  --> t : ℝ  ⊢ ‖(fun t => (√(1 + t ^ 2 * ‖v‖ ^ 2))⁻¹ • (k + t • v)) t‖ = 1
  · rw [← sq_eq_sq₀ (norm_nonneg _) zero_le_one]
    --> ⊢ ‖(fun t => (√(1 + t ^ 2 * ‖v‖ ^ 2))⁻¹ • (k + t • v)) t‖ ^ 2 = 1 ^ 2
    simp only [norm_smul, mul_pow, norm_eq_abs, sq_abs, norm_add_sq_real, inner_smul_right, h, hk, inv_pow]
    --> ⊢ (√(1 + t ^ 2 * ‖v‖ ^ 2) ^ 2)⁻¹ * (1 ^ 2 + 2 * (t * 0) + t ^ 2 * ‖v‖ ^ 2) = 1 ^ 2
    rw [sq_sqrt (by positivity)]; field_simp; /-> ⊢ 1 + t * 2 * 0 + t ^ 2 * ‖v‖ ^ 2 = 1 + t ^ 2 * ‖v‖ ^ 2 -/ ring
  --> ⊢ HasDerivAt (fun t => (√(1 + t ^ 2 * ‖v‖ ^ 2))⁻¹ • (k + t • v)) v 0
  · exact ((((((hasDerivAt_pow 2 (0 : ℝ)).mul_const _).const_add 1).sqrt (by simp)).fun_inv (by simp)).fun_smul
      (((hasDerivAt_id' (0 : ℝ)).smul_const v).const_add k)).congr_deriv (by simp)
def gr (f : E → ℝ) (k : E) : E := tang k (gradient f k)
lemma gr_deriv {f : E → ℝ} (hf : ContDiff ℝ 1 f) {c : ℝ → E} {u : E} (h : HasDerivAt c (tang (c 0) u) 0) :
    HasDerivAt (fun t => f (c t)) ⟪gr f (c 0), u⟫ 0 :=
  ((hf.differentiable (by simp) _).hasFDerivAt.comp_hasDerivAt 0 h).congr_deriv (by simp [gr, tang_inner, gradient])
lemma cont_gr {f : E → ℝ} (hf : ContDiff ℝ 1 f) : Continuous (gr f) := by
  have := hf.continuous_fderiv (by simp); unfold gr tang gradient; /-> this : Continuous (fderiv ℝ f)  ⊢ Continuous fun k => (InnerProductSpace.toDual ℝ E).symm (fderiv ℝ f k) - ⟪k, (InnerProductSpace.toDual ℝ E).symm (fderiv ℝ f k)⟫ • k -/ fun_prop
lemma gr_sum {S : ℕ → E → ℝ} {R : Finset ℕ} {l : List ℝ} (hS : ∀ m, ContDiff ℝ 1 (S m))
    (h : ∀ k p : E, ‖k‖ = 1 → ‖p‖ = 1 → ∑ m ∈ R, S m k * S m p = pol l ⟪k, p⟫) :
    (∀ k p v : E, ‖k‖ = 1 → ‖p‖ = 1 → ∑ m ∈ R, S m k * ⟪gr (S m) p, v⟫ = pol1 l ⟪k, p⟫ * ⟪k, tang p v⟫) ∧
    ∀ k p u v : E, ‖k‖ = 1 → ‖p‖ = 1 → ∑ m ∈ R, ⟪gr (S m) k, u⟫ * ⟪gr (S m) p, v⟫ =
      pol2 l ⟪k, p⟫ * ⟪tang k u, p⟫ * ⟪k, tang p v⟫ + pol1 l ⟪k, p⟫ * ⟪tang k u, tang p v⟫ := by
  refine (and_iff_left_of_imp fun h1 k p u v hk hp => ?_).2 fun k p v hk hp => ?_
  --> h1 : ∀ (k p v : E), ‖k‖ = 1 → ‖p‖ = 1 → ∑ m ∈ R, S m k * ⟪gr (S m) p, v⟫ = pol1 l ⟪k, p⟫ * ⟪k, tang p v⟫
  --> k p u v : E;  hk : ‖k‖ = 1;  hp : ‖p‖ = 1
  · obtain ⟨c, rfl, hc, hd⟩ := exists_curve hk u
    --> c : ℝ → E;  hk : ‖c 0‖ = 1;  hc : ∀ (t : ℝ), ‖c t‖ = 1;  hd : HasDerivAt c (tang (c 0) u) 0
    --> ⊢ ∑ m ∈ R, ⟪gr (S m) (c 0), u⟫ * ⟪gr (S m) p, v⟫ = pol2 l ⟪c 0, p⟫ * ⟪tang (c 0) u, p⟫ * ⟪c 0, tang p v⟫ + pol1 l ⟪c 0, p⟫ * ⟪tang (c 0) u, tang p v⟫
    have h2 := HasDerivAt.fun_sum (u := R) fun m _ => (gr_deriv (hS m) hd).mul_const ⟪gr (S m) p, v⟫
    --> h2 : HasDerivAt (fun y => ∑ i ∈ R, S i (c y) * ⟪gr (S i) p, v⟫) (∑ i ∈ R, ⟪gr (S i) (c 0), u⟫ * ⟪gr (S i) p, v⟫) 0
    simp only [h1 _ _ _ (hc _) hp] at h2
    --> h2 : HasDerivAt (fun y => pol1 l ⟪c y, p⟫ * ⟪c y, tang p v⟫) (∑ i ∈ R, ⟪gr (S i) (c 0), u⟫ * ⟪gr (S i) p, v⟫) 0
    simpa using h2.unique (((pol_deriv l _).2.comp 0 (hd.inner ℝ (hasDerivAt_const 0 p))).mul (hd.inner ℝ (hasDerivAt_const 0 (tang p v))))
  --> k p v : E;  hk : ‖k‖ = 1;  hp : ‖p‖ = 1
  --> ⊢ ∑ m ∈ R, S m k * ⟪gr (S m) p, v⟫ = pol1 l ⟪k, p⟫ * ⟪k, tang p v⟫
  · obtain ⟨c, rfl, hc, hd⟩ := exists_curve hp v
    --> c : ℝ → E;  hp : ‖c 0‖ = 1;  hc : ∀ (t : ℝ), ‖c t‖ = 1;  hd : HasDerivAt c (tang (c 0) v) 0
    --> ⊢ ∑ m ∈ R, S m k * ⟪gr (S m) (c 0), v⟫ = pol1 l ⟪k, c 0⟫ * ⟪k, tang (c 0) v⟫
    have h2 := HasDerivAt.fun_sum (u := R) fun m _ => (gr_deriv (hS m) hd).const_mul (S m k)
    --> h2 : HasDerivAt (fun y => ∑ i ∈ R, S i k * S i (c y)) (∑ i ∈ R, S i k * ⟪gr (S i) (c 0), v⟫) 0
    simp only [h _ _ hk (hc _)] at h2
    --> h2 : HasDerivAt (fun y => pol l ⟪k, c y⟫) (∑ i ∈ R, S i k * ⟪gr (S i) (c 0), v⟫) 0
    simpa using h2.unique ((pol_deriv l _).1.comp 0 ((hasDerivAt_const 0 k).inner ℝ hd))
def kerA (b t : ℕ) (z : ℝ) : ℝ := let l := leg ((b + 1) / 2)
  if b % 2 = 0 then (if t = 0 then pol l z else if t = 1 then pol1 l z else pol2 l z) else if t = 2 then -pol1 l z - z * pol2 l z else 0
def kerB (b t : ℕ) (z : ℝ) : ℝ := let l := leg ((b + 1) / 2)
  if t = 2 then (if b % 2 = 0 then pol1 l z else z * pol1 l z - (1 - z ^ 2) * pol2 l z) else 0
def mult (b : ℕ) : Finset ℕ := .range (2 * ((b + 1) / 2) + 1)
lemma unit3 {k : E} (h : ‖k‖ = 1) : k 0 ^ 2 + k 1 ^ 2 + k 2 ^ 2 = 1 := by rw [← norm3, h, one_pow]
lemma tang_cross (k u : E) : tang k (cross u k) = cross u k := by
  rw [tang, show ⟪k, cross u k⟫ = 0 by simp [inner3, cross]; ring]; /-> ⊢ cross u k - 0 • k = cross u k -/ simp
lemma curl_ids {k p : E} (hk : ‖k‖ = 1) (hp : ‖p‖ = 1) (u v : E) :
    ⟪cross u k, cross v p⟫ = ⟪k, p⟫ * ⟪tang k u, tang p v⟫ - ⟪tang k p, u⟫ * ⟪tang p k, v⟫ ∧
    ⟪cross u k, p⟫ * ⟪k, cross v p⟫ = -((1 - ⟪k, p⟫ ^ 2) * ⟪tang k u, tang p v⟫ + ⟪k, p⟫ * ⟪tang k p, u⟫ * ⟪tang p k, v⟫) := by
  constructor
  --> ⊢ ⟪cross u k, cross v p⟫ = ⟪k, p⟫ * ⟪tang k u, tang p v⟫ - ⟪tang k p, u⟫ * ⟪tang p k, v⟫
  · simp [inner3, cross, tang]; ring
  --> ⊢ ⟪cross u k, p⟫ * ⟪k, cross v p⟫ = -((1 - ⟪k, p⟫ ^ 2) * ⟪tang k u, tang p v⟫ + ⟪k, p⟫ * ⟪tang k p, u⟫ * ⟪tang p k, v⟫)
  linear_combination (norm := skip) (⟪u, p⟫ * ⟪p, v⟫ - ⟪u, v⟫ * ⟪p, p⟫) * unit3 hk + (⟪u, k⟫ * ⟪k, v⟫ - ⟪u, v⟫) * unit3 hp
  --> ⊢ ⟪cross u k, p⟫ * ⟪k, cross v p⟫ + ((⟪u, p⟫ * ⟪p, v⟫ - ⟪u, v⟫ * ⟪p, p⟫) * 1 + (⟪u, k⟫ * ⟪k, v⟫ - ⟪u, v⟫) * 1) - (… + ((⟪u, p⟫ * ⟪p, v⟫ - ⟪u, v⟫ * ⟪p, p⟫) * (k.ofLp 0 ^ 2 + k.ofLp 1 ^ 2 + k.ofLp 2 ^ 2) + (⟪u, k⟫ * ⟪k, v⟫ - ⟪u, v⟫) * (p.ofLp 0 ^ 2 + p.ofLp 1 ^ 2 + p.ofLp 2 ^ 2))) = 0
  simp only [inner3]; simp [inner3, cross, tang]; ring
lemma exists_block (b : ℕ) (hb : b < 17) : ∃ Y : ℕ → ℕ → E → E, (∀ t m, Continuous (Y t m)) ∧ ∀ t < 2, ∀ t' < 2, ∀ k p u v : E, ‖k‖ = 1 → ‖p‖ = 1 →
    ∑ m ∈ mult b, ⟪Y t m k, u⟫ * ⟪Y t' m p, v⟫ = kerA b (t + t') ⟪k, p⟫ * (⟪av t k p, u⟫ * ⟪av t' p k, v⟫) + kerB b (t + t') ⟪k, p⟫ * ⟪tang k u, tang p v⟫ := by
  obtain ⟨S, hS, h0⟩ := addition ((b + 1) / 2) (by omega)
  --> S : ℕ → E → ℝ;  hS : ∀ (m : ℕ), ContDiff ℝ 1 (S m)
  --> h0 : ∀ (k p : E), ‖k‖ = 1 → ‖p‖ = 1 → ∑ m ∈ Finset.range (2 * ((b + 1) / 2) + 1), S m k * S m p = pol (leg ((b + 1) / 2)) ⟪k, p⟫
  obtain ⟨h1, h2⟩ := gr_sum hS h0
  --> h1 : ∀ (k p v : E), ‖k‖ = 1 → ‖p‖ = 1 → ∑ m ∈ Finset.range (2 * ((b + 1) / 2) + 1), S m k * ⟪gr (S m) p, v⟫ = pol1 (leg ((b + 1) / 2)) ⟪k, p⟫ * ⟪k, tang p v⟫
  --> h2 : ∀ (k p u v : E), ‖k‖ = 1 → ‖p‖ = 1 → ∑ m ∈ Finset.range (2 * ((b + 1) / 2) + 1), ⟪gr (S m) k, u⟫ * ⟪gr (S m) p, v⟫ = pol2 (leg ((b + 1) / 2)) ⟪k, p⟫ * ⟪tang k u, p⟫ * ⟪k, tang p v⟫ + pol1 (leg ((b + 1) / 2)) ⟪k, p⟫ * ⟪tang k u, tang p v⟫
  have c1 (m) := (hS m).continuous
  --> c1 : ∀ (m : ℕ), Continuous (S m)
  have c2 (m) := cont_gr (hS m)
  --> c2 : ∀ (m : ℕ), Continuous (gr (S m))
  by_cases he : b % 2 = 0
  --> he : b % 2 = 0
  · refine ⟨fun t m k => if t = 0 then S m k • k else gr (S m) k, fun t m => by dsimp only; split_ifs <;> fun_prop, fun t ht t' ht' k p u v hk hp => ?_⟩
    --> t : ℕ;  ht : t < 2;  t' : ℕ;  ht' : t' < 2;  k p u v : E;  hk : ‖k‖ = 1;  hp : ‖p‖ = 1
    --> ⊢ ∑ m ∈ mult b, ⟪(fun t m k => if t = 0 then S m k • k else gr (S m) k) t m k, u⟫ * ⟪(fun t m k => if t = 0 then S m k • k else gr (S m) k) t' m p, v⟫ = …
    interval_cases t <;> interval_cases t' <;> simp [kerA, kerB, he, av, mult, real_inner_smul_left]
    --> ht ht' : 0 < 2
    --> ⊢ ∑ m ∈ Finset.range (2 * ((b + 1) / 2) + 1), S m k * ⟪k, u⟫ * (S m p * ⟪p, v⟫) = pol (leg ((b + 1) / 2)) ⟪k, p⟫ * (⟪k, u⟫ * ⟪p, v⟫)
    · rw [← h0 k p hk hp, Finset.sum_mul]; /-> ⊢ … = ∑ i ∈ Finset.range (2 * ((b + 1) / 2) + 1), S i k * S i p * (⟪k, u⟫ * ⟪p, v⟫) -/ exact Finset.sum_congr rfl fun _ _ => by ring
    --> ht : 0 < 2;  ht' : 1 < 2
    --> ⊢ ∑ m ∈ Finset.range (2 * ((b + 1) / 2) + 1), S m k * ⟪k, u⟫ * ⟪gr (S m) p, v⟫ = pol1 (leg ((b + 1) / 2)) ⟪k, p⟫ * (⟪k, u⟫ * ⟪tang p k, v⟫)
    · rw [tang_inner, mul_left_comm, ← h1 k p v hk hp, Finset.mul_sum]; /-> ⊢ … = ∑ i ∈ Finset.range (2 * ((b + 1) / 2) + 1), ⟪k, u⟫ * (S i k * ⟪gr (S i) p, v⟫) -/ exact Finset.sum_congr rfl fun _ _ => by ring
    --> ht : 1 < 2;  ht' : 0 < 2
    --> ⊢ ∑ m ∈ Finset.range (2 * ((b + 1) / 2) + 1), ⟪gr (S m) k, u⟫ * (S m p * ⟪p, v⟫) = pol1 (leg ((b + 1) / 2)) ⟪k, p⟫ * (⟪tang k p, u⟫ * ⟪p, v⟫)
    · rw [tang_inner, ← mul_assoc, real_inner_comm p k, ← h1 p k u hp hk, Finset.sum_mul]; /-> ⊢ … = ∑ i ∈ Finset.range (2 * ((b + 1) / 2) + 1), S i p * ⟪gr (S i) k, u⟫ * ⟪p, v⟫ -/ exact Finset.sum_congr rfl fun _ _ => by ring
    --> ht ht' : 1 < 2
    --> ⊢ ∑ m ∈ Finset.range (2 * ((b + 1) / 2) + 1), ⟪gr (S m) k, u⟫ * ⟪gr (S m) p, v⟫ = pol2 (leg ((b + 1) / 2)) ⟪k, p⟫ * (⟪tang k p, u⟫ * ⟪tang p k, v⟫) + pol1 (leg ((b + 1) / 2)) ⟪k, p⟫ * ⟪tang k u, tang p v⟫
    · rw [h2 k p u v hk hp, tang_inner k p, tang_inner p k, real_inner_comm p (tang k u)]; /-> ⊢ pol2 (leg ((b + 1) / 2)) ⟪k, p⟫ * ⟪p, tang k u⟫ * ⟪k, tang p v⟫ + … = pol2 (leg ((b + 1) / 2)) ⟪k, p⟫ * (⟪p, tang k u⟫ * ⟪k, tang p v⟫) + pol1 (leg ((b + 1) / 2)) ⟪k, p⟫ * ⟪tang k u, tang p v⟫ -/ ring
  --> he : ¬b % 2 = 0
  · refine ⟨fun t m k => if t = 0 then 0 else cross k (gr (S m) k), fun t m => by dsimp only; split_ifs <;> fun_prop, fun t ht t' ht' k p u v hk hp => ?_⟩
    --> t : ℕ;  ht : t < 2;  t' : ℕ;  ht' : t' < 2;  k p u v : E;  hk : ‖k‖ = 1;  hp : ‖p‖ = 1
    --> ⊢ ∑ m ∈ mult b, ⟪(fun t m k => if t = 0 then 0 else cross k (gr (S m) k)) t m k, u⟫ * ⟪(fun t m k => if t = 0 then 0 else cross k (gr (S m) k)) t' m p, v⟫ = …
    have hc (k g u : E) : ⟪cross k g, u⟫ = ⟪g, cross u k⟫ := by simp [inner3, cross]; /-> ⊢ (k.ofLp 1 * g.ofLp 2 - k.ofLp 2 * g.ofLp 1) * u.ofLp 0 + (k.ofLp 2 * g.ofLp 0 - k.ofLp 0 * g.ofLp 2) * u.ofLp 1 + (k.ofLp 0 * g.ofLp 1 - k.ofLp 1 * g.ofLp 0) * u.ofLp 2 = g.ofLp 0 * (u.ofLp 1 * k.ofLp 2 - u.ofLp 2 * k.ofLp 1) + g.ofLp 1 * (u.ofLp 2 * k.ofLp 0 - u.ofLp 0 * k.ofLp 2) + g.ofLp 2 * (u.ofLp 0 * k.ofLp 1 - u.ofLp 1 * k.ofLp 0) -/ ring
    interval_cases t <;> interval_cases t' <;> simp only [kerA, kerB, he] <;> simp [av, mult, hc]
    --> ht ht' : 1 < 2
    --> ⊢ ∑ x ∈ Finset.range (2 * ((b + 1) / 2) + 1), ⟪gr (S x) k, cross u k⟫ * ⟪gr (S x) p, cross v p⟫ = (-pol1 (leg ((b + 1) / 2)) ⟪k, p⟫ - ⟪k, p⟫ * pol2 (leg ((b + 1) / 2)) ⟪k, p⟫) * (⟪tang k p, u⟫ * ⟪tang p k, v⟫) + (⟪k, p⟫ * pol1 (leg ((b + 1) / 2)) ⟪k, p⟫ - (1 - ⟪k, p⟫ ^ 2) * pol2 (leg ((b + 1) / 2)) ⟪k, p⟫) * ⟪tang k u, tang p v⟫
    rw [h2 _ _ _ _ hk hp, tang_cross, tang_cross, mul_assoc, (curl_ids hk hp u v).1, (curl_ids hk hp u v).2]; /-> ⊢ pol2 (leg ((b + 1) / 2)) ⟪k, p⟫ * -((1 - ⟪k, p⟫ ^ 2) * ⟪tang k u, tang p v⟫ + ⟪k, p⟫ * ⟪tang k p, u⟫ * ⟪tang p k, v⟫) + pol1 (leg ((b + 1) / 2)) ⟪k, p⟫ * (⟪k, p⟫ * ⟪tang k u, tang p v⟫ - ⟪tang k p, u⟫ * ⟪tang p k, v⟫) = … -/ ring

lemma bessel {ι : Type*} (S : Finset ι) (f : ι → G → E) (hf : ∀ i ∈ S, Continuous (f i))
    (h1 : ∀ g, ∑ c, ∑ i ∈ S, f i g c * f i g c = S.card)
    (h2 : ∀ g, ∫ h, ∑ c, ∑ d, (∑ i ∈ S, f i g c * f i h d) ^ 2 = S.card) {u : G → E} (hu : Continuous u) :
    ∑ i ∈ S, (∫ g, ⟪f i g, u g⟫) ^ 2 ≤ ∫ g, ‖u g‖ ^ 2 := by
  classical
  let M := fun i j => ∫ g, ⟪f i g, f j g⟫
  have hM (i) (hi : i ∈ S) (j) (hj : j ∈ S) : HasInt volume (fun g => ⟪f i g, f j g⟫) (M i j) := hasG _ ((hf i hi).inner (hf j hj))
  have t1 := (HasInt.sum S fun i hi => hM i hi i hi).unique (hasG_const S.card) fun g => by
    --> g : G  ⊢ ∑ i ∈ S, ⟪f i g, f i g⟫ = ↑S.card
    rw [← h1 g, Finset.sum_comm]; /-> ⊢ ∑ i ∈ S, ⟪f i g, f i g⟫ = ∑ y ∈ S, ∑ x, (f y g).ofLp x * (f y g).ofLp x -/ simp only [inner3, Fin.sum_univ_three]
  --> t1 : ∑ i ∈ S, M i i = ↑S.card
  have t2 := (HasInt.sum S fun i hi => .sum S fun j hj => (hM i hi j hj).prod (hM i hi j hj)).fubini.unique (hasG_const S.card) fun g => by
    --> g : G
    --> ⊢ ∫ (y : G), ∑ i ∈ S, ∑ i_1 ∈ S, ⟪f i (g, y).1, f i_1 (g, y).1⟫ * ⟪f i (g, y).2, f i_1 (g, y).2⟫ = ↑S.card
    rw [← h2 g]; refine int_congr fun h => ?_
    --> h : G
    --> ⊢ ∑ i ∈ S, ∑ i_1 ∈ S, ⟪f i (g, h).1, f i_1 (g, h).1⟫ * ⟪f i (g, h).2, f i_1 (g, h).2⟫ = ∑ c, ∑ d, (∑ i ∈ S, (f i g).ofLp c * (f i h).ofLp d) ^ 2
    simp only [pow_two, Finset.sum_mul_sum, Fin.sum_univ_three, ← Finset.sum_add_distrib, inner3]
    exact Finset.sum_congr rfl fun _ _ => Finset.sum_congr rfl fun _ _ => by ring
  --> t2 : ∑ i ∈ S, ∑ i_1 ∈ S, M i i_1 * M i i_1 = ↑S.card
  have t3 : ∑ i ∈ S, ∑ j ∈ S, (M i j - if i = j then 1 else 0) ^ 2 = 0 := by
    have this (i j) : (M i j - if i = j then 1 else 0) ^ 2 = M i j * M i j + if i = j then 1 - 2 * M i j else 0 := by split_ifs <;> ring
    simp [this, Finset.sum_add_distrib, t2, ← Finset.mul_sum, t1]; /-> ⊢ ↑S.card + (↑S.card - 2 * ↑S.card) = 0 -/ ring
  have t4 (i) (hi : i ∈ S) (j) (hj : j ∈ S) : M i j = if i = j then 1 else 0 := sub_eq_zero.1 <| pow_eq_zero_iff two_ne_zero |>.1 <|
    (Finset.sum_eq_zero_iff_of_nonneg fun _ _ => by positivity).1 ((Finset.sum_eq_zero_iff_of_nonneg fun _ _ => by positivity).1 t3 i hi) j hj
  let a := fun i => ∫ g, ⟪f i g, u g⟫
  have k1 : HasInt volume (fun g => ⟪∑ i ∈ S, a i • f i g, u g⟫) (∑ i ∈ S, a i ^ 2) :=
    (HasInt.sum S fun i hi => (hasG (fun g => ⟪f i g, u g⟫) ((hf i hi).inner hu)).mul (a i)).congr (by simp [sum_inner, real_inner_smul_left]) (by simp [a, pow_two])
  have k2 : HasInt volume (fun g => ‖∑ i ∈ S, a i • f i g‖ ^ 2) (∑ i ∈ S, a i ^ 2) :=
    (HasInt.sum S fun i hi => (HasInt.sum S fun j hj => ((hM i hi j hj).congr (fun _ => rfl) (t4 i hi j hj)).mul (a j)).mul (a i)).congr
      (fun g => by rw [← real_inner_self_eq_norm_sq]; simp only [sum_inner, real_inner_smul_left]; simp only [inner_sum, inner_smul_right]) (by simp [pow_two])
  have := ((k2.sub (k1.mul 2)).add (hasG fun g => ‖u g‖ ^ 2)).nonneg fun g => by rw [← norm_sub_sq_real]; /-> g : G  ⊢ 0 ≤ ‖∑ i ∈ S, a i • f i g - u g‖ ^ 2 -/ positivity
  --> this : 0 ≤ ∑ i ∈ S, a i ^ 2 - 2 * ∑ i ∈ S, a i ^ 2 + ∫ (g : G), ‖u g‖ ^ 2
  simp only [a] at this; /-> this : 0 ≤ ∑ x ∈ S, (∫ (g : G), ⟪f x g, u g⟫) ^ 2 - 2 * ∑ x ∈ S, (∫ (g : G), ⟪f x g, u g⟫) ^ 2 + ∫ (g : G), ‖u g‖ ^ 2 -/ linarith

lemma harm_sum (n : ℕ) (hn : n < 7) (t : ℕ) (ht : t < 3) (z : ℝ) :
    ∑ b ∈ .range 17, harm n t b * kerA b t z = z ^ n ∧ ∑ b ∈ .range 17, harm n t b * kerB b t z = 0 := by
  interval_cases t <;> simp only [Finset.sum_range_succ, Finset.sum_range_zero, kerA, kerB] <;> norm_num only <;>
    simp only [leg, pol, pol1, pol2, if_true, if_false, mul_zero, add_zero, zero_add, and_true, harm] <;> interval_cases n <;>
    simp only [Nat.reduceEqDiff, if_true, if_false, harm00, harm01, harm02, harm03, harm04, harm05, harm06, harm10, harm11, harm12, harm13, harm14, harm15, harm16,
      harm20, harm21, harm22, harm23, harm24, harm25, harm26] <;> (try apply And.intro) <;> ring
def used (t : ℕ) : Finset ℕ := (Finset.range 17).filter fun b => if t = 0 then b % 2 = 0 else b ≠ 0
lemma frob_sum (t : ℕ) (ht : t < 2) {k p : E} (hk : ‖k‖ = 1) (hp : ‖p‖ = 1) (a b : ℝ) :
    ∑ c, ∑ d, (a * (⟪av t k p, ev c⟫ * ⟪av t p k, ev d⟫) + b * ⟪tang k (ev c), tang p (ev d)⟫) ^ 2 =
      a ^ 2 * (1 - t * ⟪k, p⟫ ^ 2) ^ 2 - 2 * t * a * b * ⟪k, p⟫ * (1 - ⟪k, p⟫ ^ 2) + b ^ 2 * (1 + ⟪k, p⟫ ^ 2) := by
  have key (x y w : ℝ) : ∑ c, ∑ d, (b * ev c d + x * (k c * k d + p c * p d) + y * (k c * p d) + w * (p c * k d)) ^ 2 =
      3 * b ^ 2 + 2 * b * (x * (‖k‖ ^ 2 + ‖p‖ ^ 2) + (y + w) * ⟪k, p⟫) + x ^ 2 * ((‖k‖ ^ 2) ^ 2 + (‖p‖ ^ 2) ^ 2 + 2 * ⟪k, p⟫ ^ 2) +
        2 * x * (y + w) * ⟪k, p⟫ * (‖k‖ ^ 2 + ‖p‖ ^ 2) + (y ^ 2 + w ^ 2) * ‖k‖ ^ 2 * ‖p‖ ^ 2 + 2 * y * w * ⟪k, p⟫ ^ 2 := by
    simp [Fin.sum_univ_three, norm3, inner3]; ring
  have hA (c d) : ⟪tang k (ev c), tang p (ev d)⟫ = ev c d - k c * k d - p c * p d + ⟪k, p⟫ * k c * p d := by
    simp only [tang, inner_sub_left, inner_sub_right, real_inner_smul_left, inner_smul_right]; rw [inner_ev d (ev c)]; simp only [inner_ev, ev_inner]; /-> ⊢ (ev c).ofLp d - k.ofLp c * k.ofLp d - p.ofLp d * (p.ofLp c - k.ofLp c * ⟪k, p⟫) = … -/ ring
  rw [hk, hp] at key
  --> key : ∀ (x y w : ℝ), … = 3 * b ^ 2 + 2 * b * (x * (1 ^ 2 + 1 ^ 2) + (y + w) * ⟪k, p⟫) + x ^ 2 * ((1 ^ 2) ^ 2 + (1 ^ 2) ^ 2 + 2 * ⟪k, p⟫ ^ 2) + 2 * x * (y + w) * ⟪k, p⟫ * (1 ^ 2 + 1 ^ 2) + (y ^ 2 + w ^ 2) * 1 ^ 2 * 1 ^ 2 + 2 * y * w * ⟪k, p⟫ ^ 2
  interval_cases t
  --> ht : 0 < 2
  --> ⊢ ∑ c, ∑ d, (a * (⟪av 0 k p, ev c⟫ * ⟪av 0 p k, ev d⟫) + b * ⟪tang k (ev c), tang p (ev d)⟫) ^ 2 = a ^ 2 * (1 - ↑0 * ⟪k, p⟫ ^ 2) ^ 2 - 2 * ↑0 * a * b * ⟪k, p⟫ * (1 - ⟪k, p⟫ ^ 2) + b ^ 2 * (1 + ⟪k, p⟫ ^ 2)
  · refine Eq.trans (Finset.sum_congr rfl fun c _ => Finset.sum_congr rfl fun d _ => ?_) ((key (-b) (a + b * ⟪k, p⟫) 0).trans (by push_cast; /-> ⊢ 3 * b ^ 2 + 2 * b * (-b * (1 ^ 2 + 1 ^ 2) + (a + b * ⟪k, p⟫ + 0) * ⟪k, p⟫) + (-b) ^ 2 * ((1 ^ 2) ^ 2 + (1 ^ 2) ^ 2 + 2 * ⟪k, p⟫ ^ 2) + 2 * -b * (a + b * ⟪k, p⟫ + 0) * ⟪k, p⟫ * (1 ^ 2 + 1 ^ 2) + ((a + b * ⟪k, p⟫) ^ 2 + 0 ^ 2) * 1 ^ 2 * 1 ^ 2 + 2 * (a + b * ⟪k, p⟫) * 0 * ⟪k, p⟫ ^ 2 = a ^ 2 * (1 - 0 * ⟪k, p⟫ ^ 2) ^ 2 - 2 * 0 * a * b * ⟪k, p⟫ * (1 - ⟪k, p⟫ ^ 2) + b ^ 2 * (1 + ⟪k, p⟫ ^ 2) -/ ring))
    --> c : Fin 3;  x✝¹ : c ∈ Finset.univ;  d : Fin 3;  x✝ : d ∈ Finset.univ
    --> ⊢ … = (b * (ev c).ofLp d + -b * (k.ofLp c * k.ofLp d + p.ofLp c * p.ofLp d) + (a + b * ⟪k, p⟫) * (k.ofLp c * p.ofLp d) + 0 * (p.ofLp c * k.ofLp d)) ^ 2
    rw [hA]; simp [av, -ev_apply]; /-> ⊢ (a * (k.ofLp c * p.ofLp d) + b * ((ev c).ofLp d - k.ofLp c * k.ofLp d - p.ofLp c * p.ofLp d + ⟪k, p⟫ * k.ofLp c * p.ofLp d)) ^ 2 = (b * (ev c).ofLp d + -(b * …) + …) ^ 2 -/ ring
  --> ht : 1 < 2
  --> ⊢ ∑ c, ∑ d, (a * (⟪av 1 k p, ev c⟫ * ⟪av 1 p k, ev d⟫) + b * ⟪tang k (ev c), tang p (ev d)⟫) ^ 2 = a ^ 2 * (1 - ↑1 * ⟪k, p⟫ ^ 2) ^ 2 - 2 * ↑1 * a * b * ⟪k, p⟫ * (1 - ⟪k, p⟫ ^ 2) + b ^ 2 * (1 + ⟪k, p⟫ ^ 2)
  · refine Eq.trans (Finset.sum_congr rfl fun c _ => Finset.sum_congr rfl fun d _ => ?_) ((key (-b - a * ⟪k, p⟫) (a * ⟪k, p⟫ ^ 2 + b * ⟪k, p⟫) a).trans (by push_cast; ring))
    --> c : Fin 3;  x✝¹ : c ∈ Finset.univ;  d : Fin 3;  x✝ : d ∈ Finset.univ
    --> ⊢ … = (b * (ev c).ofLp d + (-b - a * ⟪k, p⟫) * (k.ofLp c * k.ofLp d + p.ofLp c * p.ofLp d) + (a * ⟪k, p⟫ ^ 2 + b * ⟪k, p⟫) * (k.ofLp c * p.ofLp d) + a * (p.ofLp c * k.ofLp d)) ^ 2
    rw [hA]; simp [av, tang, -ev_apply, real_inner_comm k p]; /-> ⊢ (a * ((p.ofLp c - ⟪k, p⟫ * k.ofLp c) * (k.ofLp d - ⟪k, p⟫ * p.ofLp d)) + b * ((ev c).ofLp d - k.ofLp c * k.ofLp d - p.ofLp c * p.ofLp d + ⟪k, p⟫ * k.ofLp c * p.ofLp d)) ^ 2 = … -/ ring
def sumA (t : ℕ) (z : ℝ) : ℝ := ∑ b ∈ used t, hNorm b t * kerA b (t + t) z
def sumB (t : ℕ) (z : ℝ) : ℝ := ∑ b ∈ used t, hNorm b t * kerB b (t + t) z
lemma frob_poly (t : ℕ) (ht : t < 2) : (∀ z, sumA t z ^ 2 * (1 - t * z ^ 2) ^ 2 - 2 * t * sumA t z * sumB t z * z * (1 - z ^ 2) + sumB t z ^ 2 * (1 + z ^ 2) =
    ∑ n ∈ .range 17, (frob t).getD n 0 * z ^ n) ∧ (1 - t) * sumA t 1 + 2 * sumB t 1 = ((used t).sigma mult).card ∧
    ∑ n ∈ .range 17, (frob t).getD n 0 * ((1 + (-1) ^ n) / (2 * (n + 1))) = ((used t).sigma mult).card := by
  simp only [Finset.card_sigma, mult, Finset.card_range, sumA, sumB, used, Finset.sum_filter, Finset.sum_range_succ, Finset.sum_range_zero]
  interval_cases t <;> norm_num [frob, kerA, kerB, hNorm, leg, pol, pol1, pol2] <;> intro z <;> ring

lemma harmonics : ∃ Y : ℕ → ℕ → ℕ → E → E, (∀ b < 17, ∀ t m, Continuous (Y b t m)) ∧
    (∀ n < 7, ∀ t < 2, ∀ t' < 2, ∀ g h u v, ⟪dir g, dir h⟫ ^ n * (⟪av t (dir g) (dir h), u⟫ * ⟪av t' (dir h) (dir g), v⟫) =
      ∑ b ∈ .range 17, harm n (t + t') b * ∑ m ∈ mult b, ⟪Y b t m (dir g), u⟫ * ⟪Y b t' m (dir h), v⟫) ∧
    (∀ t < 2, ∀ u : G → E, Continuous u → ∑ b ∈ .range 17, ∑ m ∈ mult b, hNorm b t * (∫ g, ⟪Y b t m (dir g), u g⟫) ^ 2 ≤ ∫ g, ‖u g‖ ^ 2) ∧
    (∀ t < 2, ∀ u : G → E, Continuous u → (∀ w, ∫ g, ⟪cross (u g) (dir g), w⟫ = 0) → ∀ m ∈ mult 1, ∫ g, ⟪Y 1 t m (dir g), u g⟫ = 0) := by
  choose! Y hc hY using exists_block
  --> Y : ℕ → ℕ → ℕ → E → E;  hc : ∀ b < 17, ∀ (t m : ℕ), Continuous (Y b t m)
  --> hY : ∀ b < 17, ∀ t < 2, ∀ t' < 2, ∀ (k p u v : E), ‖k‖ = 1 → ‖p‖ = 1 → ∑ m ∈ mult b, ⟪Y b t m k, u⟫ * ⟪Y b t' m p, v⟫ = kerA b (t + t') ⟪k, p⟫ * (⟪av t k p, u⟫ * ⟪av t' p k, v⟫) + kerB b (t + t') ⟪k, p⟫ * ⟪tang k u, tang p v⟫
  replace hY := fun b hb t ht t' ht' g h u v => hY b hb t ht t' ht' (dir g) (dir h) u v (norm_dir _) (norm_dir _)
  --> hY : ∀ b < 17, ∀ t < 2, ∀ t' < 2, ∀ (g h : G) (u v : E), ∑ m ∈ mult b, ⟪Y b t m (dir g), u⟫ * ⟪Y b t' m (dir h), v⟫ = kerA b (t + t') ⟪dir g, dir h⟫ * (⟪av t (dir g) (dir h), u⟫ * ⟪av t' (dir h) (dir g), v⟫) + kerB b (t + t') ⟪dir g, dir h⟫ * ⟪tang (dir g) u, tang (dir h) v⟫
  refine ⟨Y, hc, fun n hn t ht t' ht' g h u v => ?_, fun t ht u hu => ?_, fun t ht u hu h0 => ?_⟩
  --> n : ℕ;  hn : n < 7;  t : ℕ;  ht : t < 2;  t' : ℕ;  ht' : t' < 2;  g h : G;  u v : E
  --> ⊢ ⟪dir g, dir h⟫ ^ n * (⟪av t (dir g) (dir h), u⟫ * ⟪av t' (dir h) (dir g), v⟫) = ∑ b ∈ Finset.range 17, harm n (t + t') b * ∑ m ∈ mult b, ⟪Y b t m (dir g), u⟫ * ⟪Y b t' m (dir h), v⟫
  · rw [Finset.sum_congr rfl fun b hb => by rw [hY b (Finset.mem_range.1 hb) t ht t' ht']]
    --> ⊢ … = ∑ b ∈ Finset.range 17, harm n (t + t') b * (kerA b (t + t') ⟪dir g, dir h⟫ * (⟪av t (dir g) (dir h), u⟫ * ⟪av t' (dir h) (dir g), v⟫) + kerB b (t + t') ⟪dir g, dir h⟫ * ⟪tang (dir g) u, tang (dir h) v⟫)
    simp only [mul_add, Finset.sum_add_distrib, ← mul_assoc (harm _ _ _), ← Finset.sum_mul, harm_sum n hn (t + t') (by omega)]; /-> ⊢ … = ⟪dir g, dir h⟫ ^ n * … + 0 * ⟪tang (dir g) u, tang (dir h) v⟫ -/ ring
  --> t : ℕ;  ht : t < 2;  u : G → E;  hu : Continuous u
  --> ⊢ ∑ b ∈ Finset.range 17, ∑ m ∈ mult b, hNorm b t * (∫ (g : G), ⟪Y b t m (dir g), u g⟫) ^ 2 ≤ ∫ (g : G), ‖u g‖ ^ 2
  · have hn (b) : 0 ≤ hNorm b t := by unfold hNorm; dsimp only; /-> ⊢ 0 ≤ if t = 0 ∨ b = 0 then 2 * ↑((b + 1) / 2) + 1 else (2 * ↑((b + 1) / 2) + 1) / (↑((b + 1) / 2) * (↑((b + 1) / 2) + 1)) -/ split_ifs <;> positivity
    have hb {b} (h : b ∈ used t) : b < 17 := Finset.mem_range.1 (Finset.mem_filter.1 h).1
    let f := fun (i : Σ _ : ℕ, ℕ) g => √(hNorm i.1 t) • Y i.1 t i.2 (dir g)
    have hZ (g h c d) : ∑ i ∈ (used t).sigma mult, f i g c * f i h d = sumA t ⟪dir g, dir h⟫ * (⟪av t (dir g) (dir h), ev c⟫ * ⟪av t (dir h) (dir g), ev d⟫) +
        sumB t ⟪dir g, dir h⟫ * ⟪tang (dir g) (ev c), tang (dir h) (ev d)⟫ := by
      rw [Finset.sum_sigma, sumA, sumB, Finset.sum_mul, Finset.sum_mul, ← Finset.sum_add_distrib]
      --> ⊢ ∑ a ∈ used t, ∑ s ∈ mult a, (f ⟨a, s⟩ g).ofLp c * (f ⟨a, s⟩ h).ofLp d = ∑ x ∈ used t, (hNorm x t * kerA x (t + t) ⟪dir g, dir h⟫ * … + hNorm x t * kerB x (t + t) ⟪dir g, dir h⟫ * …)
      refine Finset.sum_congr rfl fun b h1 => ?_
      --> b : ℕ;  h1 : b ∈ used t
      --> ⊢ ∑ s ∈ mult b, (f ⟨b, s⟩ g).ofLp c * (f ⟨b, s⟩ h).ofLp d = hNorm b t * kerA b (t + t) ⟪dir g, dir h⟫ * … + hNorm b t * kerB b (t + t) ⟪dir g, dir h⟫ * …
      rw [mul_assoc, mul_assoc, ← mul_add, ← hY b (hb h1) t ht t ht, Finset.mul_sum]
      --> ⊢ … = ∑ i ∈ mult b, hNorm b t * (⟪Y b t i (dir g), ev c⟫ * ⟪Y b t i (dir h), ev d⟫)
      simp [f, mul_mul_mul_comm (√_), mul_self_sqrt (hn _)]
    refine Eq.trans_le ?_ (bessel ((used t).sigma mult) f (fun i hi => by have := hc _ (hb (Finset.mem_sigma.1 hi).1) t i.2; simp only [f]; fun_prop) (fun g => ?_) (fun g => ?_) hu)
    --> ⊢ … = ∑ i ∈ (used t).sigma mult, (∫ (g : G), ⟪f i g, u g⟫) ^ 2
    · simp only [Finset.sum_sigma, f, real_inner_smul_left, integral_const_mul, mul_pow, sq_sqrt (hn _)]
      --> ⊢ … = ∑ x ∈ used t, ∑ x_1 ∈ mult x, hNorm x t * (∫ (a : G), ⟪Y x t x_1 (dir a), u a⟫) ^ 2
      refine (Finset.sum_subset (Finset.filter_subset _ _) fun b h1 h2 => Finset.sum_eq_zero fun m hm => ?_).symm
      --> b : ℕ;  h1 : b ∈ Finset.range 17;  h2 : b ∉ {b ∈ Finset.range 17 | if t = 0 then b % 2 = 0 else b ≠ 0}
      --> m : ℕ;  hm : m ∈ mult b  ⊢ hNorm b t * (∫ (g : G), ⟪Y b t m (dir g), u g⟫) ^ 2 = 0
      have h3 (g) : ⟪Y b t m (dir g), u g⟫ = 0 := by
        refine (Finset.sum_mul_self_eq_zero_iff _ _).1 ((hY b (Finset.mem_range.1 h1) t ht t ht g g (u g) (u g)).trans ?_) m hm
        --> ⊢ kerA b (t + t) ⟪dir g, dir g⟫ * (⟪av t (dir g) (dir g), u g⟫ * ⟪av t (dir g) (dir g), u g⟫) + kerB b (t + t) ⟪dir g, dir g⟫ * ⟪tang (dir g) (u g), tang (dir g) (u g)⟫ = 0
        interval_cases t <;> simp [Finset.mem_range.1 h1] at h2 <;> simp [kerA, kerB, h2, leg, pol, pol1, pol2]
      simp [h3]
    --> g : G
    --> ⊢ ∑ c, ∑ i ∈ (used t).sigma mult, (f i g).ofLp c * (f i g).ofLp c = ↑((used t).sigma mult).card
    · rw [← (frob_poly t ht).2.1]; simp only [hZ, real_inner_self_eq_norm_sq, norm_dir, one_pow]
      --> ⊢ ∑ x, (sumA t 1 * (⟪av t (dir g) (dir g), ev x⟫ * ⟪av t (dir g) (dir g), ev x⟫) + sumB t 1 * ‖tang (dir g) (ev x)‖ ^ 2) = (1 - ↑t) * sumA t 1 + 2 * sumB t 1
      have := unit3 (norm_dir g)
      --> this : (dir g).ofLp 0 ^ 2 + (dir g).ofLp 1 ^ 2 + (dir g).ofLp 2 ^ 2 = 1
      interval_cases t <;> simp [Fin.sum_univ_three, av, tang, norm_sub_sq_real, inner_smul_right, norm_smul]
      --> ht : 0 < 2;  hn : ∀ (b : ℕ), 0 ≤ hNorm b 0;  hb : ∀ {b : ℕ}, b ∈ used 0 → b < 17
      --> hZ : ∀ (g h : G) (c d : Fin 3), ∑ i ∈ (used 0).sigma mult, (f i g).ofLp c * (f i h).ofLp d = sumA 0 ⟪dir g, dir h⟫ * (⟪av 0 (dir g) (dir h), ev c⟫ * ⟪av 0 (dir h) (dir g), ev d⟫) + sumB 0 ⟪dir g, dir h⟫ * …
      --> ⊢ sumA 0 1 * ((dir g).ofLp 0 * (dir g).ofLp 0) + sumB 0 1 * (1 - 2 * ((dir g).ofLp 0 * (dir g).ofLp 0) + (dir g).ofLp 0 ^ 2) + (sumA 0 1 * ((dir g).ofLp 1 * (dir g).ofLp 1) + sumB 0 1 * (1 - 2 * ((dir g).ofLp 1 * (dir g).ofLp 1) + (dir g).ofLp 1 ^ 2)) + (sumA 0 1 * ((dir g).ofLp 2 * (dir g).ofLp 2) + sumB 0 1 * (1 - 2 * ((dir g).ofLp 2 * (dir g).ofLp 2) + (dir g).ofLp 2 ^ 2)) = sumA 0 1 + 2 * sumB 0 1
      · linear_combination (sumA 0 1 - sumB 0 1) * this
      --> ht : 1 < 2;  hn : ∀ (b : ℕ), 0 ≤ hNorm b 1;  hb : ∀ {b : ℕ}, b ∈ used 1 → b < 17
      --> hZ : ∀ (g h : G) (c d : Fin 3), ∑ i ∈ (used 1).sigma mult, (f i g).ofLp c * (f i h).ofLp d = sumA 1 ⟪dir g, dir h⟫ * (⟪av 1 (dir g) (dir h), ev c⟫ * ⟪av 1 (dir h) (dir g), ev d⟫) + sumB 1 ⟪dir g, dir h⟫ * …
      --> ⊢ sumB 1 1 * (1 - 2 * ((dir g).ofLp 0 * (dir g).ofLp 0) + (dir g).ofLp 0 ^ 2) + sumB 1 1 * (1 - 2 * ((dir g).ofLp 1 * (dir g).ofLp 1) + (dir g).ofLp 1 ^ 2) + sumB 1 1 * (1 - 2 * ((dir g).ofLp 2 * (dir g).ofLp 2) + (dir g).ofLp 2 ^ 2) = 2 * sumB 1 1
      · linear_combination -sumB 1 1 * this
    --> g : G
    --> ⊢ ∫ (h : G), ∑ c, ∑ d, (∑ i ∈ (used t).sigma mult, (f i g).ofLp c * (f i h).ofLp d) ^ 2 = ↑((used t).sigma mult).card
    · simp only [hZ, frob_sum t ht (norm_dir _) (norm_dir _), (frob_poly t ht).1, ← (frob_poly t ht).2.2]
      --> ⊢ ∫ (h : G), ∑ n ∈ Finset.range 17, (frob t).getD n 0 * ⟪dir g, dir h⟫ ^ n = ∑ n ∈ Finset.range 17, (frob t).getD n 0 * ((1 + (-1) ^ n) / (2 * (↑n + 1)))
      exact (HasInt.sum _ fun n _ => HasInt.mul (.unrot g ((hasG fun h => dir h 0 ^ n).congr (by simp) (zonal_pow n))) _).eq
  --> t : ℕ;  ht : t < 2;  u : G → E;  hu : Continuous u
  --> h0 : ∀ (w : E), ∫ (g : G), ⟪cross (u g) (dir g), w⟫ = 0
  · have := hc 1 (by omega) t
    --> this : ∀ (m : ℕ), Continuous (Y 1 t m)
    have k (m) := hasG fun g => ⟪Y 1 t m (dir g), u g⟫
    --> k : ∀ (m : ℕ), HasInt volume (fun g => ⟪Y 1 t m (dir g), u g⟫) (∫ (g : G), ⟪Y 1 t m (dir g), u g⟫)
    refine (Finset.sum_mul_self_eq_zero_iff _ _).1 ((HasInt.sum (mult 1) fun m _ => (k m).prod (k m)).swap.fubini.unique (hasG_const 0) fun h => ?_)
    --> h : G
    --> ⊢ ∫ (y : G), ∑ i ∈ mult 1, ⟪Y 1 t i (dir ((h, y).2, (h, y).1).1), u ((h, y).2, (h, y).1).1⟫ * ⟪Y 1 t i (dir ((h, y).2, (h, y).1).2), u ((h, y).2, (h, y).1).2⟫ = 0
    simp only [hY 1 (by omega) t ht t ht]
    --> ⊢ ∫ (y : G), kerA 1 (t + t) ⟪dir y, dir h⟫ * (⟪av t (dir y) (dir h), u y⟫ * ⟪av t (dir h) (dir y), u h⟫) + kerB 1 (t + t) ⟪dir y, dir h⟫ * ⟪tang (dir y) (u y), tang (dir h) (u h)⟫ = 0
    interval_cases t
    --> ht : 0 < 2;  this : ∀ (m : ℕ), Continuous (Y 1 0 m)
    --> k : ∀ (m : ℕ), HasInt volume (fun g => ⟪Y 1 0 m (dir g), u g⟫) (∫ (g : G), ⟪Y 1 0 m (dir g), u g⟫)
    --> ⊢ ∫ (y : G), kerA 1 (0 + 0) ⟪dir y, dir h⟫ * (⟪av 0 (dir y) (dir h), u y⟫ * ⟪av 0 (dir h) (dir y), u h⟫) + kerB 1 (0 + 0) ⟪dir y, dir h⟫ * … = 0
    · simp [kerA, kerB]
    --> ht : 1 < 2;  this : ∀ (m : ℕ), Continuous (Y 1 1 m)
    --> k : ∀ (m : ℕ), HasInt volume (fun g => ⟪Y 1 1 m (dir g), u g⟫) (∫ (g : G), ⟪Y 1 1 m (dir g), u g⟫)
    --> ⊢ ∫ (y : G), kerA 1 (1 + 1) ⟪dir y, dir h⟫ * (⟪av 1 (dir y) (dir h), u y⟫ * ⟪av 1 (dir h) (dir y), u h⟫) + kerB 1 (1 + 1) ⟪dir y, dir h⟫ * … = 0
    refine Eq.trans (int_congr fun g => ?_) (h0 (cross (u h) (dir h)))
    --> g : G
    --> ⊢ kerA 1 (1 + 1) ⟪dir g, dir h⟫ * (⟪av 1 (dir g) (dir h), u g⟫ * ⟪av 1 (dir h) (dir g), u h⟫) + kerB 1 (1 + 1) ⟪dir g, dir h⟫ * ⟪tang (dir g) (u g), tang (dir h) (u h)⟫ = ⟪cross (u g) (dir g), cross (u h) (dir h)⟫
    rw [(curl_ids (norm_dir _) (norm_dir _) _ _).1]; simp [av, kerA, kerB, leg, pol, pol1, pol2]; /-> ⊢ -(⟪tang (dir g) (dir h), u g⟫ * ⟪tang (dir h) (dir g), u h⟫) + ⟪dir g, dir h⟫ * … = ⟪dir g, dir h⟫ * ⟪tang (dir g) (u g), tang (dir h) (u h)⟫ - ⟪tang (dir g) (dir h), u g⟫ * ⟪tang (dir h) (dir g), u h⟫ -/ ring
end

section
/-! ### Enclosures -/
open Numerics
def Near (x m r : ℝ) : Prop := |x - m| ≤ r
namespace Near
variable {x y a b r q : ℝ}
lemma bounds (h : Near x a r) : a - r ≤ x ∧ x ≤ a + r := by have := abs_le.1 h; constructor <;> linarith
lemma of (h : a - r ≤ x) (k : x ≤ a + r) : Near x a r := abs_le.2 ⟨by linarith, by linarith⟩
lemma abs_le' (h : Near x a r) : |x| ≤ |a| + r := by have : |x - a| ≤ r := h; linarith [abs_sub_abs_le_abs_sub x a]
lemma cast (h : Near x a r) (h1 : x = y) (h2 : a = b) (h3 : r = q) : Near y b q := h1 ▸ h2 ▸ h3 ▸ h
lemma add (h : Near x a r) (k : Near y b q) : Near (x + y) (a + b) (r + q) := by
  have := h.bounds; have := k.bounds; apply of <;> linarith
lemma cadd (h : Near x a r) (c : ℝ) : Near (c + x) (c + a) r := by simpa [Near] using h
lemma csub (h : Near x a r) (c : ℝ) : Near (c - x) (c - a) r := by have := h.bounds; /-> this : a - r ≤ x ∧ x ≤ a + r -/ apply of <;> linarith
lemma amul (h : Near x a r) (c : ℝ) : Near (c * x) (c * a) (|c| * r) := by
  unfold Near at *; rw [← mul_sub, abs_mul]; gcongr
lemma cmul (h : Near x a r) {c : ℝ} (hc : 0 ≤ c) : Near (c * x) (c * a) (c * r) := by simpa [abs_of_nonneg hc] using h.amul c
lemma div (h : Near x a r) {c : ℝ} (hc : 0 < c) : Near (x / c) (a / c) (r / c) := by
  simpa only [div_eq_inv_mul] using h.cmul (inv_pos.2 hc).le
lemma mul (h : Near x a r) (k : Near y b q) : Near (x * y) (a * b) (mr a r b q) := by
  have := h.abs_le'
  --> this : |x| ≤ |a| + r
  unfold Near mr at *
  --> h : |x - a| ≤ r;  k : |y - b| ≤ q  ⊢ |x * y - a * b| ≤ (|a| + r) * q + |b| * r
  rw [show x * y - a * b = x * (y - b) + b * (x - a) by ring]
  --> ⊢ |x * (y - b) + b * (x - a)| ≤ (|a| + r) * q + |b| * r
  refine (abs_add_le _ _).trans ?_
  --> ⊢ |x * (y - b)| + |b * (x - a)| ≤ (|a| + r) * q + |b| * r
  rw [abs_mul, abs_mul]; gcongr; /-> ⊢ 0 ≤ |a| + r -/ exact (abs_nonneg _).trans this
lemma pow (h : Near x a r) (n : ℕ) : Near (x ^ n) (a ^ n) (pr a r n) := by
  induction n with
  --> ⊢ Near (x ^ 0) (a ^ 0) (pr a r 0)
  | zero => simp [Near, pr]
  --> k : Near (x ^ n) (a ^ n) (pr a r n)  ⊢ Near (x ^ (n + 1)) (a ^ (n + 1)) (pr a r (n + 1))
  | succ n k => exact (k.mul h).cast (by ring) (by ring) (by simp only [mr, pr, abs_pow]; /-> ⊢ (|a| ^ n + ((|a| + r) ^ n - |a| ^ n)) * r + |a| * ((|a| + r) ^ n - |a| ^ n) = (|a| + r) ^ (n + 1) - |a| ^ (n + 1) -/ ring)
lemma sum {ι : Type*} (S : Finset ι) {x a r : ι → ℝ} (h : ∀ i ∈ S, Near (x i) (a i) (r i)) : Near (∑ i ∈ S, x i) (∑ i ∈ S, a i) (∑ i ∈ S, r i) := by
  unfold Near; rw [← Finset.sum_sub_distrib]; exact (Finset.abs_sum_le_sum_abs _ _).trans (Finset.sum_le_sum h)
lemma mono (h : Near x a r) {f : ℝ → ℝ} (hf : Monotone f) : Near (f x) (f a) (spread (f (a - r)) (f a) (f (a + r))) :=
  abs_le_max_abs_abs (sub_le_sub_right (hf h.bounds.1) _) (sub_le_sub_right (hf h.bounds.2) _)
lemma anti (h : Near x a r) {f : ℝ → ℝ} (hf : Antitone f) : Near (f x) (f a) (spread (f (a - r)) (f a) (f (a + r))) :=
  (abs_le_max_abs_abs (sub_le_sub_right (hf h.bounds.2) _) (sub_le_sub_right (hf h.bounds.1) _)).trans (max_comm _ _).le
lemma sqrt (h : Near x a r) : Near (√x) (√a) (sr a r) := h.mono fun _ _ => sqrt_le_sqrt
lemma exp (h : Near x a r) : Near (Real.exp x) (Real.exp a) (er a r) := h.mono exp_monotone
lemma inv (h : Near x a r) {c : ℝ} (hc : 0 < c) : Near (iv c x) (iv c a) (ir c a r) := h.anti (f := iv c) fun _ _ _ => by unfold iv; /-> ⊢ 1 / max x✝¹ c ≤ 1 / max x✝² c -/ gcongr
end Near

/-- Every point of an interval lies in a cell of a partition. -/
lemma exists_cell (c : ℕ → ℝ) {n : ℕ} (hn : 0 < n) {x : ℝ} (h0 : c 0 ≤ x) (h1 : x ≤ c n) : ∃ k < n, c k ≤ x ∧ x ≤ c (k + 1) := by
  induction n, hn using Nat.le_induction with
  | base => exact ⟨0, by simp, h0, h1⟩
  | succ n _ ih =>
    rcases le_total x (c n) with h | h
    · obtain ⟨k, hk, h⟩ := ih h; exact ⟨k, by omega, h⟩
    · exact ⟨n, by omega, h, h1⟩
lemma poly_eq (k i : ℕ) (e x : ℝ) : poly k i e x = ∑ a ∈ .range 5, ∑ b ∈ .range 3, phiK k i a b * (e ^ a * x ^ b) := by
  simp only [poly, Finset.sum_range_succ, Finset.sum_range_zero]; ring

section
variable (F : Facts)
include F
lemma s_pos : 0 < s0 := by linarith [F.1.1]
lemma cs_bd : 0.48 < cs ∧ cs < 0.485 := by
  have := s_pos F; rw [cs, lt_div_iff₀ (by positivity), div_lt_iff₀ (by positivity)]; /-> this : 0 < s0  ⊢ 0.48 * (1 + s0) < s0 ∧ s0 < 0.485 * (1 + s0) -/ constructor <;> linarith [F.1.1, F.1.2]
lemma cs_pos : 0 < cs := by linarith [(cs_bd F).1]
lemma gam_bd : 0.76 < gam ∧ gam < 0.77 := by obtain ⟨_, _⟩ := cs_bd F; unfold gam; /-> left✝ : 0.48 < cs;  right✝ : cs < 0.485  ⊢ 0.76 < 1 - cs ^ 2 ∧ 1 - cs ^ 2 < 0.77 -/ constructor <;> nlinarith
lemma par : Par s0 gam := ⟨(s_pos F).le, by linarith [F.1.2], by linarith [(gam_bd F).1]⟩
lemma d0_pos : 0 < d0 := sqrt_pos.2 (par F).d
lemma mu_pos : 0 < mu := by have := (par F).g; unfold mu; /-> this : 0 < gam  ⊢ 0 < gam * (1 + s0 ^ 2) -/ positivity
lemma pw_anti {k : ℕ} (hk : k < 3) : Antitone (pw k) := fun a b h => by
  --> ⊢ pw k b ≤ pw k a
  have := (par F).g
  --> this : 0 < gam
  exact Finset.sum_le_sum fun n hn => by have := F.2.1.1 k hk n (Finset.mem_range.1 hn); /-> n : ℕ;  hn : n ∈ Finset.range (pCount k);  this : 0 ≤ pCoef k n  ⊢ pCoef k n * max (1 - gam * b) 0 ^ pPow k n ≤ pCoef k n * max (1 - gam * a) 0 ^ pPow k n -/ gcongr
lemma pw_nonneg {k : ℕ} (hk : k < 3) (y : ℝ) : 0 ≤ pw k y :=
  Finset.sum_nonneg fun n hn => mul_nonneg (F.2.1.1 k hk n (Finset.mem_range.1 hn)) (by positivity)
end
@[fun_prop] lemma cont_pw (k : ℕ) : Continuous (pw k) := by unfold pw; /-> ⊢ Continuous fun y => have x := max (1 - gam * y) 0; ∑ n ∈ Finset.range (pCount k), pCoef k n * x ^ pPow k n -/ fun_prop
lemma cont_iv {c : ℝ} (h : 0 < c) : Continuous (iv c) := continuous_const.div (by fun_prop) fun _ => by positivity
@[fun_prop] lemma cont_pot {X : Type*} [TopologicalSpace X] {a b : X → ℝ} (ha : Continuous a) (hb : Continuous b) :
    Continuous fun x => pot (a x) (b x) := by have := cont_iv one_pos; unfold pot; /-> this : Continuous (iv 1)  ⊢ Continuous[inst✝, _] fun x => pw 0 (a x) + √(a x) * iv 1 (pw 1 (a x) + pw 2 (b x)) / d0 -/ fun_prop
@[fun_prop] lemma cont_hat : Continuous hat := by unfold hat; /-> ⊢ Continuous fun x => max (1 - |x|) 0 -/ fun_prop
@[fun_prop] lemma cont_sg (m : ℕ) : Continuous (sg m) := by unfold sg; /-> ⊢ Continuous fun z => 1 - ↑m / 2 * z ^ 2 -/ fun_prop
@[fun_prop] lemma cont_modelC (i j n : ℕ) : Continuous (modelC i j n) := by unfold modelC; /-> ⊢ Continuous fun t => ∑ d ∈ Finset.range 35, cnt d * model i j d n * hat (4 * t + 17 - ↑d) -/ fun_prop
/-- The integral over `t` of the mean over `z` is at most `B` in size. -/
def Bnd (f : ℝ → ℝ → ℝ) (B : ℝ) : Prop := ∃ v, HasInt volume (fun t => avg (f t)) v ∧ |v| ≤ B
lemma sg_bd {i j : ℕ} (hi : i < 6) (hj : j < 6) {z : ℝ} (hz : |z| ≤ 1) : 0 ≤ sg (i / 3 + j / 3) z ∧ sg (i / 3 + j / 3) z ≤ 1 := by
  have h : i / 3 + j / 3 < 3 := by omega
  have := (sq_le_one_iff_abs_le_one z).2 hz
  --> this : z ^ 2 ≤ 1
  generalize i / 3 + j / 3 = m at *
  --> m : ℕ;  h : m < 3  ⊢ 0 ≤ sg m z ∧ sg m z ≤ 1
  interval_cases m <;> unfold sg <;> push_cast <;> constructor <;> linarith [sq_nonneg z]
end

section
/-! ### The three-body operator inequality -/
open Numerics
lemma mu_def : gam * (1 + s0 ^ 2) = mu := rfl
lemma halfG_eq (n : ℕ) : halfG n = hg n := by
  induction n using Nat.twoStepInduction with
  --> ⊢ halfG 0 = hg 0
  | zero => rw [halfG, hg_zero]; /-> ⊢ (if 0 = 0 then √π / 2 else if 0 = 1 then 1 / 2 else (↑0 - 1) / 2 * halfG (0 - 2)) = √π / 2 -/ simp
  --> ⊢ halfG 1 = hg 1
  | one => rw [halfG, hg_one]; /-> ⊢ (if 1 = 0 then √π / 2 else if 1 = 1 then 1 / 2 else (↑1 - 1) / 2 * halfG (1 - 2)) = 1 / 2 -/ simp
  --> h : halfG n = hg n;  a✝ : halfG (n + 1) = hg (n + 1)  ⊢ halfG (n + 2) = hg (n + 2)
  | more n h _ => rw [halfG, if_neg (by omega), if_neg (by omega), Nat.add_sub_cancel, h, hg_succ]; push_cast; /-> ⊢ (↑n + 2 - 1) / 2 * hg n = (↑n + 1) / 2 * hg n -/ ring
/-- The other fermion's share of the hyperradius. -/
def rho' (x : E) : ℝ := ‖x - cs • ev 0‖ ^ 2 * rho gam x
@[fun_prop] lemma meas_rho' : Measurable rho' := by unfold rho'; /-> ⊢ Measurable fun x => ‖x - cs • ev 0‖ ^ 2 * rho gam x -/ fun_prop
def ch (i b c : ℕ) (x : E) : ℝ := poly 0 i (eta s0 gam x) (rho gam x * x 0) * (rho gam x * x 1) ^ b * (rho gam x * x 2) ^ c * rho gam x
section
variable (F : Facts) {ψ : E → ℝ}
include F
lemma radJ_int (m a : ℕ) (h : a + 2 ≤ 2 * m) : HasInt pos (fun r => r ^ a / (r ^ 2 + gam) ^ m) (radJ m a) := by
  have hg := (par F).g
  --> hg : 0 < gam
  induction m generalizing a with
  --> h : a + 2 ≤ 2 * 0  ⊢ HasInt pos (fun r => r ^ a / (r ^ 2 + gam) ^ 0) (radJ 0 a)
  | zero => omega
  | succ m ih =>
    --> ih : ∀ (a : ℕ), a + 2 ≤ 2 * m → HasInt pos (fun r => r ^ a / (r ^ 2 + gam) ^ m) (radJ m a)
    --> h : a + 2 ≤ 2 * (m + 1)  ⊢ HasInt pos (fun r => r ^ a / (r ^ 2 + gam) ^ (m + 1)) (radJ (m + 1) a)
    rw [radJ]
    --> ⊢ HasInt pos … (if m + 1 ≤ 1 then π / (2 * √gam) else if a = 0 then radJ (m + 1 - 1) 0 * (2 * ↑(m + 1) - 3) / ((2 * ↑(m + 1) - 2) * gam) else if a = 1 then 1 / ((2 * ↑(m + 1) - 2) * gam ^ (m + 1 - 1)) else radJ (m + 1 - 1) (a - 2) * (↑a - 1) / (2 * ↑(m + 1) - 2))
    rcases m with _ | m
    --> ih : ∀ (a : ℕ), a + 2 ≤ 2 * 0 → HasInt pos (fun r => r ^ a / (r ^ 2 + gam) ^ 0) (radJ 0 a)
    --> h : a + 2 ≤ 2 * (0 + 1)
    --> ⊢ HasInt pos (fun r => r ^ a / (r ^ 2 + gam) ^ (0 + 1)) (if 0 + 1 ≤ 1 then π / (2 * √gam) else if a = 0 then radJ (0 + 1 - 1) 0 * (2 * ↑(0 + 1) - 3) / ((2 * ↑(0 + 1) - 2) * gam) else if a = 1 then 1 / ((2 * ↑(0 + 1) - 2) * gam ^ (0 + 1 - 1)) else radJ (0 + 1 - 1) (a - 2) * (↑a - 1) / (2 * ↑(0 + 1) - 2))
    · obtain rfl : a = 0 := by omega
      --> ⊢ HasInt pos (fun r => r ^ 0 / (r ^ 2 + gam) ^ (0 + 1)) (if 0 + 1 ≤ 1 then π / (2 * √gam) else if 0 = 0 then … else if 0 = 1 then … else radJ (0 + 1 - 1) (0 - 2) * (↑0 - 1) / (2 * ↑(0 + 1) - 2))
      exact rad0 hg
    --> ih : ∀ (a : ℕ), a + 2 ≤ 2 * (m + 1) → HasInt pos (fun r => r ^ a / (r ^ 2 + gam) ^ (m + 1)) (radJ (m + 1) a)
    --> h : a + 2 ≤ 2 * (m + 1 + 1)
    --> ⊢ HasInt pos (fun r => r ^ a / (r ^ 2 + gam) ^ (m + 1 + 1)) (if m + 1 + 1 ≤ 1 then π / (2 * √gam) else if a = 0 then radJ (m + 1 + 1 - 1) 0 * (2 * ↑(m + 1 + 1) - 3) / ((2 * ↑(m + 1 + 1) - 2) * gam) else if a = 1 then 1 / ((2 * ↑(m + 1 + 1) - 2) * gam ^ (m + 1 + 1 - 1)) else radJ (m + 1 + 1 - 1) (a - 2) * (↑a - 1) / (2 * ↑(m + 1 + 1) - 2))
    rw [if_neg (by omega), Nat.add_sub_cancel]
    --> ⊢ HasInt pos … (if a = 0 then radJ (m + 1) 0 * (2 * ↑(m + 1 + 1) - 3) / ((2 * ↑(m + 1 + 1) - 2) * gam) else if a = 1 then 1 / ((2 * ↑(m + 1 + 1) - 2) * gam ^ (m + 1)) else radJ (m + 1) (a - 2) * (↑a - 1) / (2 * ↑(m + 1 + 1) - 2))
    rcases a with _ | _ | a
    --> h : 0 + 2 ≤ 2 * (m + 1 + 1)
    --> ⊢ HasInt pos (fun r => r ^ 0 / (r ^ 2 + gam) ^ (m + 1 + 1)) (if 0 = 0 then … else if 0 = 1 then … else radJ (m + 1) (0 - 2) * (↑0 - 1) / (2 * ↑(m + 1 + 1) - 2))
    · exact (rad_next hg (by omega) (ih 0 (by omega))).congr (fun _ => rfl) (by rw [if_pos rfl]; push_cast; /-> ⊢ radJ (m + 1) 0 * (2 * ↑m + 1 - 0) / (2 * (↑m + 1) * gam) = radJ (m + 1) 0 * (2 * (↑m + 1 + 1) - 3) / ((2 * (↑m + 1 + 1) - 2) * gam) -/ congr 1 <;> ring)
    --> h : 0 + 1 + 2 ≤ 2 * (m + 1 + 1)
    --> ⊢ HasInt pos (fun r => r ^ (0 + 1) / (r ^ 2 + gam) ^ (m + 1 + 1)) (if 0 + 1 = 0 then … else if 0 + 1 = 1 then … else radJ (m + 1) (0 + 1 - 2) * (↑(0 + 1) - 1) / (2 * ↑(m + 1 + 1) - 2))
    · exact (rad1 hg m).congr (fun _ => rfl) (by rw [if_neg (by omega), if_pos rfl]; push_cast; congr 1; /-> ⊢ 2 * (↑m + 1) * gam ^ (m + 1) = (2 * (↑m + 1 + 1) - 2) * gam ^ (m + 1) -/ ring)
    --> h : a + 1 + 1 + 2 ≤ 2 * (m + 1 + 1)
    --> ⊢ HasInt pos (fun r => r ^ (a + 1 + 1) / (r ^ 2 + gam) ^ (m + 1 + 1)) (if a + 1 + 1 = 0 then … else if a + 1 + 1 = 1 then … else radJ (m + 1) (a + 1 + 1 - 2) * (↑(a + 1 + 1) - 1) / (2 * ↑(m + 1 + 1) - 2))
    · exact (rad_up hg (by omega) (ih a (by omega))).congr (fun _ => rfl) (by rw [if_neg (by omega), if_neg (by omega), show a + 1 + 1 - 2 = a by omega]; push_cast; /-> ⊢ radJ (m + 1) a * (↑a + 1) / (2 * (↑m + 1)) = radJ (m + 1) a * (↑a + 1 + 1 - 1) / (2 * (↑m + 1 + 1) - 2) -/ congr 1 <;> ring)
lemma Rad_int (a m i : ℕ) (h : a + 2 ≤ 2 * m) : HasInt pos (fun r => (1 - mu * (1 / (r ^ 2 + gam))) ^ i * (r ^ a * (1 / (r ^ 2 + gam)) ^ m)) (Rad a m i) := by
  refine (HasInt.sum _ fun k _ => (radJ_int F (m + k) a (by omega)).mul _).congr (fun r => ?_) rfl
  --> r : ℝ
  --> ⊢ ∑ i_1 ∈ Finset.range (i + 1), ↑(i.choose i_1) * (-mu) ^ i_1 * (r ^ a / (r ^ 2 + gam) ^ (m + i_1)) = …
  rw [sub_eq_neg_add, add_pow, Finset.sum_mul]; refine Finset.sum_congr rfl fun k _ => ?_
  --> k : ℕ;  x✝ : k ∈ Finset.range (i + 1)
  --> ⊢ ↑(i.choose k) * (-mu) ^ k * (r ^ a / (r ^ 2 + gam) ^ (m + k)) = (-(mu * (1 / (r ^ 2 + gam)))) ^ k * 1 ^ (i - k) * ↑(i.choose k) * (r ^ a * (1 / (r ^ 2 + gam)) ^ m)
  generalize r ^ 2 + gam = y; rw [← neg_mul]; generalize -mu = w; /-> y w : ℝ  ⊢ ↑(i.choose k) * w ^ k * (r ^ a / y ^ (m + k)) = (w * (1 / y)) ^ k * 1 ^ (i - k) * ↑(i.choose k) * (r ^ a * (1 / y) ^ m) -/ ring
lemma Mom_int (i a b c : ℕ) : HasInt volume (fun x => rho gam x * bas s0 gam i a b c x) (Mom i a b c) := by
  refine (polar_prod (f := fun x => rho gam x * bas s0 gam i a b c x) (by fun_prop) (Rad_int F (a + b + c + 2) (a + b + c + 2) i (by omega))
    (hasG fun g => dir g 0 ^ a * dir g 1 ^ b * dir g 2 ^ c) fun r hr g => ?_).congr (fun _ => rfl) ?_
  --> r : ℝ;  hr : 0 < r;  g : G
  --> ⊢ r ^ 2 * (rho gam (r • dir g) * bas s0 gam i a b c (r • dir g)) = (1 - mu * (1 / (r ^ 2 + gam))) ^ i * (r ^ (a + b + c + 2) * (1 / (r ^ 2 + gam)) ^ (a + b + c + 2)) * ((dir g).ofLp 0 ^ a * (dir g).ofLp 1 ^ b * (dir g).ofLp 2 ^ c)
  · simp only [bas, eta, rho, norm_smul_dir hr, mu_def, PiLp.smul_apply, smul_eq_mul]; generalize 1 / (r ^ 2 + gam) = y; /-> y : ℝ  ⊢ r ^ 2 * (y * ((1 - mu * y) ^ i * (y * (r * (dir g).ofLp 0)) ^ a * (y * (r * (dir g).ofLp 1)) ^ b * (y * (r * (dir g).ofLp 2)) ^ c * y)) = (1 - mu * y) ^ i * (r ^ (a + b + c + 2) * y ^ (a + b + c + 2)) * … -/ ring
  --> ⊢ 4 * π * (Rad (a + b + c + 2) (a + b + c + 2) i * ∫ (g : G), (dir g).ofLp 0 ^ a * (dir g).ofLp 1 ^ b * (dir g).ofLp 2 ^ c) = Mom i a b c
  · simp only [Mom, fullG, halfG_eq, ← sphere_mom, Rad2]; /-> ⊢ … = (4 * π * ∫ (g : G), (dir g).ofLp 0 ^ a * (dir g).ofLp 1 ^ b * (dir g).ofLp 2 ^ c) * Rad (a + b + c + 2) (a + b + c + 2) i -/ ring
lemma rho_le (x : E) : gam * rho gam x ≤ 1 ∧ gam * rho' x ≤ 1 ∧ 0 ≤ rho' x := by
  have h1 := (par F).rho_mul x; have h2 := (par F).rho_pos x
  --> h1 : rho gam x * (‖x‖ ^ 2 + gam) = 1;  h2 : 0 < rho gam x
  refine ⟨by nlinarith [sq_nonneg ‖x‖], ?_, by unfold rho'; /-> ⊢ 0 ≤ ‖x - cs • ev 0‖ ^ 2 * rho gam x -/ positivity⟩
  --> ⊢ gam * rho' x ≤ 1
  rw [← h1, rho', ← mul_assoc, mul_comm]; gcongr
  --> ⊢ gam * ‖x - cs • ev 0‖ ^ 2 ≤ ‖x‖ ^ 2 + gam
  simp [norm3, gam]; /-> ⊢ (1 - cs ^ 2) * ((x.ofLp 0 - cs) ^ 2 + x.ofLp 1 ^ 2 + x.ofLp 2 ^ 2) ≤ x.ofLp 0 ^ 2 + x.ofLp 1 ^ 2 + x.ofLp 2 ^ 2 + (1 - cs ^ 2) -/ linarith [sq_nonneg (cs * x 0 + 1 - cs ^ 2), sq_nonneg (cs * x 1), sq_nonneg (cs * x 2)]
lemma WM_int (i a b c : ℕ) : HasInt volume (fun x => (pw 1 (rho gam x) + pw 2 (rho' x)) * (rho gam x * bas s0 gam i a b c x)) (WM i a b c) := by
  have key (k) (y : E → ℝ) (h1 : ∀ x, gam * y x ≤ 1) (h2 : ∀ x, 1 - gam * y x = lin2 k * (rho gam x * x 0) + lin1 k * eta s0 gam x + lin0 k) :
      HasInt volume (fun x => pw k (y x) * (rho gam x * bas s0 gam i a b c x)) (WMom k i a b c) := by
    refine (HasInt.sum _ fun n _ => .sum _ fun j _ => .sum _ fun l _ => (Mom_int F _ _ _ _).mul _).congr (fun x => ?_) rfl
    --> x : E
    --> ⊢ ∑ i_1 ∈ Finset.range (pCount k), ∑ i_2 ∈ Finset.range (pPow k i_1 + 1), ∑ i_3 ∈ Finset.range (i_2 + 1), wCf k i_1 i_2 i_3 * (rho gam x * bas s0 gam (i + (i_2 - i_3)) (a + i_3) b c x) = …
    rw [pw, max_eq_left (sub_nonneg.2 (h1 x)), h2]; simp only [add_pow, Finset.sum_mul, Finset.mul_sum]
    --> ⊢ … = ∑ x_1 ∈ Finset.range (pCount k), ∑ x_2 ∈ Finset.range (pPow k x_1 + 1), ∑ i_1 ∈ Finset.range (x_2 + 1), pCoef k x_1 * ((lin2 k * (rho gam x * x.ofLp 0)) ^ i_1 * (lin1 k * eta s0 gam x) ^ (x_2 - i_1) * ↑(x_2.choose i_1) * lin0 k ^ (pPow k x_1 - x_2) * ↑((pPow k x_1).choose x_2)) * (rho gam x * bas s0 gam i a b c x)
    exact Finset.sum_congr rfl fun _ _ => Finset.sum_congr rfl fun _ _ => Finset.sum_congr rfl fun _ _ => by unfold wCf bas; /-> x✝⁴ : x✝⁵ ∈ Finset.range (pCount k);  x✝² : x✝³ ∈ Finset.range (pPow k x✝⁵ + 1);  x✝ : x✝¹ ∈ Finset.range (x✝³ + 1)  ⊢ (long) -/ ring
  have := mu_pos F; have := (par F).g
  --> this✝ : 0 < mu;  this : 0 < gam
  refine ((key 1 _ (fun x => (rho_le F x).1) fun x => ?_).add (key 2 _ (fun x => (rho_le F x).2.1) fun x => ?_)).congr (fun x => by ring) rfl
  --> x : E  ⊢ 1 - gam * rho gam x = lin2 1 * (rho gam x * x.ofLp 0) + lin1 1 * eta s0 gam x + lin0 1
  · simp [lin0, lin1, lin2, eta, mu_def]; field_simp; /-> ⊢ (1 - gam * rho gam x) * mu = gam * (1 - rho gam x * mu) + (mu - gam) -/ ring
  --> x : E  ⊢ 1 - gam * rho' x = lin2 2 * (rho gam x * x.ofLp 0) + lin1 2 * eta s0 gam x + lin0 2
  · simp [lin0, lin1, lin2, eta, mu_def, rho', rho, norm3]; field_simp; /-> ⊢ (x.ofLp 0 ^ 2 + x.ofLp 1 ^ 2 + x.ofLp 2 ^ 2 + gam - gam * ((x.ofLp 0 - cs) ^ 2 + x.ofLp 1 ^ 2 + x.ofLp 2 ^ 2)) * mu = gam * (x.ofLp 0 * cs * 2 * mu + -((gam - cs ^ 2) * (x.ofLp 0 ^ 2 + x.ofLp 1 ^ 2 + x.ofLp 2 ^ 2 + gam - mu))) + (x.ofLp 0 ^ 2 + x.ofLp 1 ^ 2 + x.ofLp 2 ^ 2 + gam) * (mu * (1 - gam) + gam * (gam - cs ^ 2)) -/ ring
lemma w_bd (x : E) : 1 ≤ pw 1 (rho gam x) + pw 2 (rho' x) := by
  have := pw_anti F (k := 2) (by omega) (a := rho' x) (b := 2) (by nlinarith [rho_le F x, gam_bd F])
  --> this : pw 2 2 ≤ pw 2 (rho' x)
  linarith [F.2.1.2, pw_nonneg F (k := 1) (by omega) (rho gam x)]

lemma tail_le {t : ℝ} (h0 : 0 ≤ t) (h1 : t ≤ 1) : lam s0 t + 2 / (π * d0) * mu * ∑ n ∈ .range 11, ∑ j ∈ .range (n + 1),
    tc n j * (t ^ (j + 2) * √((1 - t ^ 2) / gam) ^ (j + 1) * (1 - mu * ((1 - t ^ 2) / gam)) ^ (n - j)) ≤ pw 0 ((1 - t ^ 2) / gam) := by
  obtain ⟨hn, H⟩ := F.2.2.1
  --> hn : 0 < nTs
  --> H : ∀ k < nTs, tailUp ((↑k + 1 / 2) / ↑nTs) (1 / 2 / ↑nTs) ≤ pw 0 ((1 - (↑k / ↑nTs) ^ 2) / gam)
  have hg := (par F).g; have hm := mu_pos F; have := d0_pos F; have := s_pos F
  --> hg : 0 < gam;  hm : 0 < mu;  this✝ : 0 < d0;  this : 0 < s0
  obtain ⟨k, hk, k1, k2⟩ := exists_cell (fun k => (k : ℝ) / nTs) hn (x := t) (by simpa) (by rwa [div_self (by positivity)])
  --> k : ℕ;  hk : k < nTs;  k1 : ↑k / ↑nTs ≤ t;  k2 : t ≤ ↑(k + 1) / ↑nTs
  have ht : Near t ((k + 1 / 2) / nTs) (1 / 2 / nTs) := .of (by convert k1 using 1; ring) (by convert k2 using 1; push_cast; /-> ⊢ (↑k + 1 / 2) / ↑nTs + 1 / 2 / ↑nTs = (↑k + 1) / ↑nTs -/ ring)
  refine le_trans ?_ ((H k hk).trans (pw_anti F (by omega) (by gcongr)))
  --> ⊢ … ≤ tailUp ((↑k + 1 / 2) / ↑nTs) (1 / 2 / ↑nTs)
  generalize ((k : ℝ) + 1 / 2) / nTs = m, (1 / 2 / nTs : ℝ) = r at ht
  --> m r : ℝ;  ht : Near t m r  ⊢ … ≤ tailUp m r
  have hy := ((ht.pow 2).csub 1).div hg
  --> hy : Near ((1 - t ^ 2) / gam) ((1 - m ^ 2) / gam) (pr m r 2 / gam)
  rw [lam, ← d0, mul_assoc _ mu, ← mul_add, tailUp]
  gcongr _ * ((?_ - _ * arctan (_ * ?_)) / _ + _ * ?_)
  --> ⊢ t ≤ m + r
  exacts [ht.bounds.2, ht.bounds.1, Finset.sum_le_sum fun n _ => Finset.sum_le_sum fun j _ =>
    ((((ht.pow _).mul (hy.sqrt.pow _)).mul (((hy.cmul hm.le).csub 1).pow _)).amul _).bounds.2]

lemma super11 : Super (rem s0 gam 11) (· ^ 3) fun x => 2 * π ^ 2 * (pw 0 (rho gam x) * kin s0 gam x) := by
  have P := par F; have hg := P.g; have := d0_pos F
  --> P : Par s0 gam;  hg : 0 < gam;  this : 0 < d0
  refine ⟨by fun_prop, fun _ h => pow_pos h 3, P.ker 11, (P.kin_lin.mul (by fun_prop) fun x => (abs_of_nonneg (pw_nonneg F (by omega) _)).trans_le (pw_anti F (by omega) (P.rho_pos x).le)).smul _,
    fun g x y => by simp [rem, den, zeta, eta, rho], P.rem_anti fun a b h k => ?_, fun i x hx => ?_⟩
  --> a b : ℝ;  h : a ≤ b;  k : b < 1  ⊢ a ^ 11 / (1 - a) ≤ b ^ 11 / (1 - b)
  · have h1 := sub_pos.2 k; have h2 := sub_pos.2 (h.trans_lt k)
    --> h1 : 0 < 1 - b;  h2 : 0 < 1 - a
    have h3 : a / (1 - a) ≤ b / (1 - b) := by rw [div_le_div_iff₀ h2 h1]; /-> ⊢ a * (1 - b) ≤ b * (1 - a) -/ linarith
    rw [pow_succ a, pow_succ b, mul_div_assoc, mul_div_assoc]
    --> ⊢ a ^ 10 * (a / (1 - a)) ≤ b ^ 10 * (b / (1 - b))
    rcases le_total 0 a with ha | ha
    --> ha : 0 ≤ a
    · exact mul_le_mul (by gcongr) h3 (by positivity) (by positivity)
    --> ha : a ≤ 0
    have h4 := div_nonpos_of_nonpos_of_nonneg ha h2.le
    --> h4 : a / (1 - a) ≤ 0
    rcases le_total 0 b with hb | hb
    --> hb : 0 ≤ b
    · exact (mul_nonpos_of_nonneg_of_nonpos (by positivity) h4).trans (by positivity)
    --> hb : b ≤ 0
    have h5 : (-b) ^ 10 ≤ (-a) ^ 10 := pow_le_pow_left₀ (by linarith) (by linarith) _
    exact (mul_le_mul_of_nonpos_right (by linarith) h4).trans (mul_le_mul_of_nonneg_left h3 (by positivity))
  --> i : Fin 3;  x : E;  hx : 0 < ‖x‖
  --> ⊢ ∃ W ≤ …, HasInt volume (fun y => rem s0 gam 11 x y * (y.ofLp i / ‖y‖ ^ 3)) (-W * (x.ofLp i / ‖x‖ ^ 3))
  obtain ⟨h, hh⟩ := exists_dir x
  --> h : G;  hh : ‖x‖ • dir h = x
  generalize ‖x‖ = R at hh hx; subst hh
  --> R : ℝ;  hx : 0 < R
  --> ⊢ ∃ W ≤ 2 * π ^ 2 * (pw 0 (rho gam (R • dir h)) * kin s0 gam (R • dir h)), HasInt volume (fun y => rem s0 gam 11 (R • dir h) y * (y.ofLp i / ‖y‖ ^ 3)) (-W * ((R • dir h).ofLp i / R ^ 3))
  set x := R • dir h with hx'
  --> ⊢ ∃ W ≤ 2 * π ^ 2 * (pw 0 (rho gam x) * kin s0 gam x), HasInt volume (fun y => rem s0 gam 11 x y * (y.ofLp i / ‖y‖ ^ 3)) (-W * (x.ofLp i / R ^ 3))
  have hR : ‖x‖ = R := norm_smul_dir hx h
  have k1 (n j : ℕ) := polar_prod (f := fun y => eta s0 gam y ^ n * rho gam y ^ (j + 1) * ⟪dir h, y⟫ ^ j * (y i / ‖y‖ ^ 3)) (by fun_prop)
    (Rad_int F j (j + 1) n (by omega)) (zonal_lin j h (ev i)) fun r hr g => by
      --> n j : ℕ;  r : ℝ;  hr : 0 < r;  g : G
      --> ⊢ r ^ 2 * (eta s0 gam (r • dir g) ^ n * rho gam (r • dir g) ^ (j + 1) * ⟪dir h, r • dir g⟫ ^ j * ((r • dir g).ofLp i / ‖r • dir g‖ ^ 3)) = (1 - mu * (1 / (r ^ 2 + gam))) ^ n * (r ^ j * (1 / (r ^ 2 + gam)) ^ (j + 1)) * (⟪dir h, dir g⟫ ^ j * ⟪ev i, dir g⟫)
      simp only [eta, rho, norm_smul_dir hr, mu_def, PiLp.smul_apply, smul_eq_mul, inner_smul_right, ev_inner]
      --> ⊢ r ^ 2 * ((1 - mu * (1 / (r ^ 2 + gam))) ^ n * (1 / (r ^ 2 + gam)) ^ (j + 1) * (r * ⟪dir h, dir g⟫) ^ j * (r * (dir g).ofLp i / r ^ 3)) = … * (⟪dir h, dir g⟫ ^ j * (dir g).ofLp i)
      generalize 1 / (r ^ 2 + gam) = y; generalize (1 - mu * y) ^ n = w; field_simp; /-> y w : ℝ  ⊢ w * y ^ (j + 1) * (r * ⟪dir h, dir g⟫) ^ j * (dir g).ofLp i = w * y ^ (j + 1) * (dir g).ofLp i * r ^ j * ⟪dir h, dir g⟫ ^ j -/ ring
  --> k1 : ∀ (n j : ℕ), HasInt volume (fun y => eta s0 gam y ^ n * rho gam y ^ (j + 1) * ⟪dir h, y⟫ ^ j * (y.ofLp i / ‖y‖ ^ 3)) (4 * π * (Rad j (j + 1) n * ((1 - (-1) ^ j) / (2 * (↑j + 2)) * ⟪ev i, dir h⟫)))
  have k2 := HasInt.sum (.range 11) fun n _ => HasInt.sum (.range (n + 1)) fun j _ =>
    (k1 (n - j) j).mul (mu * n.choose j * (-2 * mu * s0) ^ j * eta s0 gam x ^ (n - j) * rho gam x ^ (j + 1) * R ^ j)
  have k3 := mul_le_mul_of_nonneg_left (mul_le_mul_of_nonneg_right (tail_le F (by positivity) (P.ratio_le x)) (P.kin_pos x).le) (a := 2 * π ^ 2) (by positivity)
  --> k3 : 2 * π ^ 2 * ((lam s0 (‖x‖ / √(‖x‖ ^ 2 + gam)) + 2 / (π * d0) * mu * ∑ n ∈ Finset.range 11, ∑ j ∈ Finset.range (n + 1), tc n j * ((‖x‖ / √(‖x‖ ^ 2 + gam)) ^ (j + 2) * √((1 - (‖x‖ / √(‖x‖ ^ 2 + gam)) ^ 2) / gam) ^ (j + 1) * (1 - mu * ((1 - (‖x‖ / √(‖x‖ ^ 2 + gam)) ^ 2) / gam)) ^ (n - j))) * kin s0 gam x) ≤ 2 * π ^ 2 * (pw 0 ((1 - (‖x‖ / √(‖x‖ ^ 2 + gam)) ^ 2) / gam) * kin s0 gam x)
  rw [show (1 - (‖x‖ / √(‖x‖ ^ 2 + gam)) ^ 2) / gam = rho gam x by rw [div_pow, sq_sqrt (by positivity), rho]; field_simp; ring] at k3
  --> k3 : 2 * π ^ 2 * ((lam s0 (‖x‖ / √(‖x‖ ^ 2 + gam)) + 2 / (π * d0) * mu * ∑ n ∈ Finset.range 11, ∑ j ∈ Finset.range (n + 1), tc n j * ((‖x‖ / √(‖x‖ ^ 2 + gam)) ^ (j + 2) * √(rho gam x) ^ (j + 1) * (1 - mu * rho gam x) ^ (n - j))) * kin s0 gam x) ≤ 2 * π ^ 2 * (pw 0 (rho gam x) * kin s0 gam x)
  refine ⟨_, k3, ((P.field (s_pos F) i (x := x) (by rwa [hR])).sub k2).congr (fun y => ?_) ?_⟩
  --> y : E
  --> ⊢ rem s0 gam 0 x y * (y.ofLp i / ‖y‖ ^ 3) - ∑ i_1 ∈ Finset.range 11, ∑ i_2 ∈ Finset.range (i_1 + 1), mu * ↑(i_1.choose i_2) * (-2 * mu * s0) ^ i_2 * eta s0 gam x ^ (i_1 - i_2) * rho gam x ^ (i_2 + 1) * R ^ i_2 * (eta s0 gam y ^ (i_1 - i_2) * rho gam y ^ (i_2 + 1) * ⟪dir h, y⟫ ^ i_2 * (y.ofLp i / ‖y‖ ^ 3)) = …
  · have h1 : rem s0 gam 11 x y = rem s0 gam 0 x y - (∑ n ∈ .range 11, zeta s0 gam x y ^ n) * (mu * (rho gam x * rho gam y)) := by
      have h2 := geom_sum_mul_neg (zeta s0 gam x y) 11
      --> h2 : (∑ i ∈ Finset.range 11, zeta s0 gam x y ^ i) * (1 - zeta s0 gam x y) = 1 - zeta s0 gam x y ^ 11
      rw [P.one_sub, mu_def] at h2; have := P.den_pos x y; unfold rem; field_simp; /-> h2 : … * (mu * (rho gam x * rho gam y) * den s0 gam x y) = 1 - zeta s0 gam x y ^ 11;  this : 0 < den s0 gam x y  ⊢ zeta s0 gam x y ^ 11 = 1 - (den s0 gam x y * ∑ n ∈ Finset.range 11, zeta s0 gam x y ^ n) * mu * rho gam x * rho gam y -/ linear_combination h2
    rw [h1, sub_mul]; congr 1
    --> ⊢ … = (∑ n ∈ Finset.range 11, zeta s0 gam x y ^ n) * (mu * (rho gam x * rho gam y)) * (y.ofLp i / ‖y‖ ^ 3)
    simp only [zeta, add_pow, Finset.sum_mul, mu_def, show ⟪x, y⟫ = R * ⟪dir h, y⟫ from real_inner_smul_left _ _ _]
    exact Finset.sum_congr rfl fun _ _ => Finset.sum_congr rfl fun _ _ => by generalize -2 * mu * s0 = w; ring
  · rw [show ∀ a b c d e f : ℝ, -(a * ((b + c * d) * e)) * f = -(a * b * e) * f - d * (a * c * e * f) by intros; ring]; congr 1
    --> ⊢ -(2 * π ^ 2 * lam s0 (‖x‖ / √(‖x‖ ^ 2 + gam)) * kin s0 gam x) * (x.ofLp i / ‖x‖ ^ 3) = -(2 * π ^ 2 * lam s0 (‖x‖ / √(‖x‖ ^ 2 + gam)) * kin s0 gam x) * (x.ofLp i / R ^ 3)
    · rw [hR]
    simp only [Finset.sum_mul]
    refine Finset.sum_congr rfl fun n _ => Finset.sum_congr rfl fun j _ => ?_
    --> n : ℕ;  x✝¹ : n ∈ Finset.range 11;  j : ℕ;  x✝ : j ∈ Finset.range (n + 1)
    --> ⊢ mu * ↑(n.choose j) * (-2 * mu * s0) ^ j * eta s0 gam x ^ (n - j) * rho gam x ^ (j + 1) * R ^ j * (4 * π * (Rad j (j + 1) (n - j) * ((1 - (-1) ^ j) / (2 * (↑j + 2)) * ⟪ev i, dir h⟫))) = tc n j * ((‖x‖ / √(‖x‖ ^ 2 + gam)) ^ (j + 2) * √(rho gam x) ^ (j + 1) * (1 - mu * rho gam x) ^ (n - j)) * (2 * π ^ 2 * (2 / (π * d0) * mu) * kin s0 gam x * (x.ofLp i / R ^ 3))
    obtain ⟨q, hq, h1⟩ : ∃ q, 0 < q ∧ q ^ 2 = rho gam x := ⟨_, sqrt_pos.2 (P.rho_pos x), sq_sqrt (P.rho_pos x).le⟩
    have h2 : √(‖x‖ ^ 2 + gam) = q⁻¹ := by rw [← sqrt_sq hq.le, h1, rho]; /-> ⊢ √(‖x‖ ^ 2 + gam) = (√(1 / (‖x‖ ^ 2 + gam)))⁻¹ -/ simp
    rw [kin, h2, eta, mu_def, ← h1, sqrt_sq hq.le, hR, ← d0, tc, ev_inner, show x i = R * dir h i from rfl, div_inv_eq_mul]
    --> ⊢ … * (1 - mu * q ^ 2) ^ (n - j) * (q ^ 2) ^ (j + 1) * R ^ j * (4 * π * (Rad j (j + 1) (n - j) * ((1 - (-1) ^ j) / (2 * (↑j + 2)) * (dir h).ofLp i))) = ↑(n.choose j) * (-2 * mu * s0) ^ j * Rad j (j + 1) (n - j) * ((1 - (-1) ^ j) / (2 * (↑j + 2))) * ((R * q) ^ (j + 2) * q ^ (j + 1) * (1 - mu * q ^ 2) ^ (n - j)) * (2 * π ^ 2 * (2 / (π * d0) * mu) * (d0 * q⁻¹) * (R * (dir h).ofLp i / R ^ 3))
    generalize (1 - mu * q ^ 2) ^ (n - j) = w, (-2 * mu * s0) ^ j = w', (1 - (-1) ^ j) / (2 * ((j : ℝ) + 2)) = w''
    --> w w' w'' : ℝ
    --> ⊢ mu * ↑(n.choose j) * w' * w * (q ^ 2) ^ (j + 1) * R ^ j * (4 * π * (Rad j (j + 1) (n - j) * (w'' * (dir h).ofLp i))) = ↑(n.choose j) * w' * Rad j (j + 1) (n - j) * w'' * ((R * q) ^ (j + 2) * q ^ (j + 1) * w) * …
    field_simp; /-> ⊢ mu * ↑(n.choose j) * w' * w * q * (q ^ 2) ^ (j + 1) * R ^ j * 4 * Rad j (j + 1) (n - j) * w'' * (dir h).ofLp i * R ^ 2 = mu * ↑(n.choose j) * w' * w * Rad j (j + 1) (n - j) * w'' * (dir h).ofLp i * (q * R) ^ (j + 2) * q ^ (j + 1) * 2 ^ 2 -/ ring

lemma finite_part (h : L2 ψ) : 0 ≤ (kf (rem s0 gam 0) ψ ψ - kf (rem s0 gam 11) ψ ψ) / (2 * π ^ 2) + (∫ x, iv 1 (pw 1 (rho gam x) + pw 2 (rho' x)) * ψ x ^ 2) +
    d0 / (4 * π) * ∑ i ∈ .range 3, ((∫ x, ch i 0 0 x * ψ x) ^ 2 + (∫ x, ch (i + 3) 1 0 x * ψ x) ^ 2 + (∫ x, ch (i + 3) 0 1 x * ψ x) ^ 2) := by
  have P := par F
  --> P : Par s0 gam
  have ⟨_, _, _, hi, hp, _⟩ := F
  --> left✝² : 0.93 < s0 ∧ s0 < 0.931;  left✝¹ : (∀ k < 3, ∀ n < pCount k, 0 ≤ pCoef k n) ∧ 1 < pw 2 2
  --> left✝ : 0 < nTs ∧ ∀ k < nTs, tailUp ((↑k + 1 / 2) / ↑nTs) (1 / 2 / ↑nTs) ≤ pw 0 ((1 - (↑k / ↑nTs) ^ 2) / gam)
  --> hi : ∀ i < 11, ∀ a < 11, ∀ b < 11, ∀ c < 11, 10 < i + a + b + c ∨ index i a b c < nMom ∧ expo (index i a b c) 0 = i ∧ expo (index i a b c) 1 = a ∧ expo (index i a b c) 2 = b ∧ expo (index i a b c) 3 = c
  --> hp : psd nMom fun i j => (2 * Xm i j - ∑ k ∈ Finset.range nMom, Xm i k * GramX j k + if i = j then mu / (2 * π ^ 2) * kDiag i else 0) + d0 / (4 * π) * ∑ r ∈ Finset.range 9, chanV r i * chanV r j
  let e := fun k => bas s0 gam (expo k 0) (expo k 1) (expo k 2) (expo k 3)
  let m := fun k => ∫ x, e k x * ψ x
  let R := Finset.range nMom
  have pick (i a b c) (hs : i + a + b + c ≤ 10) (w : ℝ) (n : ℕ) : ∑ k ∈ R, (if index i a b c = k then w else 0) * m k ^ n = w * (∫ x, bas s0 gam i a b c x * ψ x) ^ n := by
    obtain ⟨h0, h1, h2, h3, h4⟩ := (hi i (by omega) a (by omega) b (by omega) c (by omega)).resolve_left (by omega)
    --> h0 : index i a b c < nMom;  h1 : expo (index i a b c) 0 = i;  h2 : expo (index i a b c) 1 = a
    --> h3 : expo (index i a b c) 2 = b;  h4 : expo (index i a b c) 3 = c
    simp [R, h0, m, e, h1, h2, h3, h4]
  have h1 : kf (rem s0 gam 0) ψ ψ - kf (rem s0 gam 11) ψ ψ = mu * ∑ k ∈ R, kDiag k * m k ^ 2 := by
    rw [← Finset.sum_range_sub' fun n => kf (rem s0 gam n) ψ ψ]
    --> ⊢ ∑ i ∈ Finset.range 11, (kf (rem s0 gam i) ψ ψ - kf (rem s0 gam (i + 1)) ψ ψ) = mu * ∑ k ∈ R, kDiag k * m k ^ 2
    simp only [kDiag, Finset.sum_mul]; rw [Finset.sum_comm, Finset.mul_sum]
    --> ⊢ … = ∑ i ∈ Finset.range 11, mu * ∑ x ∈ R, ∑ x_1 ∈ Finset.range (i + 1), ∑ x_2 ∈ Finset.range (x_1 + 1), ∑ i_1 ∈ Finset.range (x_2 + 1), (if index (i - x_1) (x_1 - x_2) (x_2 - i_1) i_1 = x then kCf i x_1 x_2 i_1 else 0) * m x ^ 2
    refine Finset.sum_congr rfl fun n hn => ?_
    --> n : ℕ;  hn : n ∈ Finset.range 11
    --> ⊢ kf (rem s0 gam n) ψ ψ - kf (rem s0 gam (n + 1)) ψ ψ = mu * ∑ x ∈ R, ∑ x_1 ∈ Finset.range (n + 1), ∑ x_2 ∈ Finset.range (x_1 + 1), ∑ i ∈ Finset.range (x_2 + 1), (if index (n - x_1) (x_1 - x_2) (x_2 - i) i = x then kCf n x_1 x_2 i else 0) * m x ^ 2
    rw [(P.rem_step h n).unique ((P.expand h (-2 * mu * s0) n).mul mu) fun _ => rfl]; congr 1
    --> ⊢ ∑ j ∈ Finset.range (n + 1), ∑ l ∈ Finset.range (j + 1), ∑ m ∈ Finset.range (l + 1), ↑(n.choose j) * ↑(j.choose l) * ↑(l.choose m) * (-2 * mu * s0) ^ j * (∫ (x : E), bas s0 gam (n - j) (j - l) (l - m) m x * ψ x) ^ 2 = …
    rw [Finset.sum_comm (s := R)]; refine Finset.sum_congr rfl fun j hj => ?_
    --> j : ℕ;  hj : j ∈ Finset.range (n + 1)
    --> ⊢ … = ∑ x ∈ R, ∑ x_1 ∈ Finset.range (j + 1), ∑ i ∈ Finset.range (x_1 + 1), (if index (n - j) (j - x_1) (x_1 - i) i = x then kCf n j x_1 i else 0) * m x ^ 2
    rw [Finset.sum_comm (s := R)]; refine Finset.sum_congr rfl fun l hl => ?_
    --> l : ℕ;  hl : l ∈ Finset.range (j + 1)
    --> ⊢ … = ∑ x ∈ R, ∑ i ∈ Finset.range (l + 1), (if index (n - j) (j - l) (l - i) i = x then kCf n j l i else 0) * m x ^ 2
    rw [Finset.sum_comm (s := R)]; refine Finset.sum_congr rfl fun k hk => ?_
    --> k : ℕ;  hk : k ∈ Finset.range (l + 1)
    --> ⊢ ↑(n.choose j) * ↑(j.choose l) * ↑(l.choose k) * (-2 * mu * s0) ^ j * (∫ (x : E), bas s0 gam (n - j) (j - l) (l - k) k x * ψ x) ^ 2 = ∑ x ∈ R, (if index (n - j) (j - l) (l - k) k = x then kCf n j l k else 0) * m x ^ 2
    rw [pick _ _ _ _ (by simp only [Finset.mem_range] at hn hj hl hk; omega), kCf]
  have h2 (i b c) (hb : b + c ≤ 1) : ∑ k ∈ R, chan i b c k * m k ^ 1 = ∫ x, ch i b c x * ψ x := by
    rw [((HasInt.sum (.range 5) fun n _ => .sum (.range 3) fun a _ => (hasInt (P.bas_int h n a b c)).mul (phi i n a)).congr (g := fun x => ch i b c x * ψ x) (fun x => by
      --> x : E
      --> ⊢ ∑ i_1 ∈ Finset.range 5, ∑ i_2 ∈ Finset.range 3, phi i i_1 i_2 * (bas s0 gam i_1 i_2 b c x * ψ x) = ch i b c x * ψ x
      simp only [ch, poly_eq, Finset.sum_mul]
      --> ⊢ … = ∑ x_1 ∈ Finset.range 5, ∑ i_1 ∈ Finset.range 3, phiK 0 i x_1 i_1 * (eta s0 gam x ^ x_1 * (rho gam x * x.ofLp 0) ^ i_1) * (rho gam x * x.ofLp 1) ^ b * (rho gam x * x.ofLp 2) ^ c * rho gam x * ψ x
      exact Finset.sum_congr rfl fun _ _ => Finset.sum_congr rfl fun _ _ => by simp only [phiK, if_true, bas]; ring) rfl).eq]
    --> ⊢ ∑ k ∈ R, chan i b c k * m k ^ 1 = ∑ i_1 ∈ Finset.range 5, ∑ i_2 ∈ Finset.range 3, phi i i_1 i_2 * ∫ (x : E), bas s0 gam i_1 i_2 b c x * ψ x
    simp only [chan, Finset.sum_mul]
    --> ⊢ ∑ k ∈ R, ∑ x ∈ Finset.range 5, ∑ i_1 ∈ Finset.range 3, (if index x i_1 b c = k then phi i x i_1 else 0) * m k ^ 1 = …
    rw [Finset.sum_comm (s := R)]; refine Finset.sum_congr rfl fun j hj => ?_
    --> j : ℕ;  hj : j ∈ Finset.range 5
    --> ⊢ ∑ x ∈ R, ∑ i_1 ∈ Finset.range 3, (if index j i_1 b c = x then phi i j i_1 else 0) * m x ^ 1 = ∑ i_1 ∈ Finset.range 3, phi i j i_1 * ∫ (x : E), bas s0 gam j i_1 b c x * ψ x
    rw [Finset.sum_comm (s := R)]; refine Finset.sum_congr rfl fun l hl => ?_
    --> l : ℕ;  hl : l ∈ Finset.range 3
    --> ⊢ ∑ x ∈ R, (if index j l b c = x then phi i j l else 0) * m x ^ 1 = phi i j l * ∫ (x : E), bas s0 gam j l b c x * ψ x
    rw [pick _ _ _ _ (by simp only [Finset.mem_range] at hj hl; omega), pow_one]
  have h3 : ∑ i ∈ .range 3, ((∫ x, ch i 0 0 x * ψ x) ^ 2 + (∫ x, ch (i + 3) 1 0 x * ψ x) ^ 2 + (∫ x, ch (i + 3) 0 1 x * ψ x) ^ 2) =
      ∑ r ∈ .range 9, (∑ k ∈ R, chanV r k * m k ^ 1) ^ 2 := by
    simp only [Finset.sum_range_succ _ _, Finset.sum_range_zero, chanV, Nat.reduceLT, if_true, if_false, h2 _ 0 0 (by omega), h2 _ 1 0 le_rfl, h2 _ 0 1 le_rfl]
    norm_num only; ring
  let c := fun k => ∑ i ∈ R, m i * Xm i k
  have h4 := ((HasInt.sum R fun k _ => (show HasInt volume (fun x => e k x * ψ x) (m k) from hasInt (P.bas_int h _ _ _ _)).mul (c k)).mul 2).le
    ((HasInt.sum R fun k _ => .sum R fun l _ => (show HasInt _ _ (Gram k l) from WM_int F _ _ _ _).mul (c k * c l)).add
      (hasInt (h.sq (V := fun x => iv 1 (pw 1 (rho gam x) + pw 2 (rho' x))) (.of_bd (C := 1) (by unfold iv; fun_prop) fun x => by
        --> x : E  ⊢ |iv 1 (pw 1 (rho gam x) + pw 2 (rho' x))| ≤ 1
        rw [iv, abs_of_pos (by positivity)]; exact div_le_one_of_le₀ (le_max_right _ _) (by positivity))))) fun x => by
      --> x : E
      --> ⊢ 2 * ∑ i ∈ R, c i * (e i x * ψ x) ≤ ∑ i ∈ R, ∑ i_1 ∈ R, c i * c i_1 * ((pw 1 (rho gam x) + pw 2 (rho' x)) * (rho gam x * bas s0 gam (expo i 0 + expo i_1 0) (expo i 1 + expo i_1 1) (expo i 2 + expo i_1 2) (expo i 3 + expo i_1 3) x)) + …
      have hw := w_bd F x
      --> hw : 1 ≤ pw 1 (rho gam x) + pw 2 (rho' x)
      rw [iv, max_eq_left hw]; generalize pw 1 (rho gam x) + pw 2 (rho' x) = w at *
      --> w : ℝ;  hw : 1 ≤ w
      --> ⊢ 2 * ∑ i ∈ R, c i * (e i x * ψ x) ≤ ∑ i ∈ R, ∑ i_1 ∈ R, c i * c i_1 * (w * …) + 1 / w * ψ x ^ 2
      calc _ = 2 * ((∑ k ∈ R, c k * e k x) * ψ x) := by simp only [Finset.sum_mul, mul_assoc]
        _ ≤ (∑ k ∈ R, c k * e k x) * (∑ k ∈ R, c k * e k x) * w + 1 / w * ψ x ^ 2 := by
          generalize ∑ k ∈ R, c k * e k x = a; field_simp; /-> a : ℝ  ⊢ 2 * a * ψ x * w ≤ a ^ 2 * w ^ 2 + ψ x ^ 2 -/ linarith [sq_nonneg (a * w - ψ x)]
        _ = _ := by
          rw [Finset.sum_mul_sum]; simp only [Finset.sum_mul]; congr 1
          --> ⊢ ∑ x_1 ∈ R, ∑ i ∈ R, c x_1 * e x_1 x * (c i * e i x) * w = …
          exact Finset.sum_congr rfl fun _ _ => Finset.sum_congr rfl fun _ _ => by simp only [e, bas]; /-> x✝³ : ℕ;  x✝² : x✝³ ∈ R;  x✝¹ : ℕ;  x✝ : x✝¹ ∈ R  ⊢ (long) -/ ring
  --> h4 : 2 * ∑ i ∈ R, c i * m i ≤ ∑ i ∈ R, ∑ i_1 ∈ R, c i * c i_1 * Gram i i_1 + ∫ (x : E), iv 1 (pw 1 (rho gam x) + pw 2 (rho' x)) * ψ x ^ 2
  have h5 := hp m
  have a1 : ∑ k ∈ R, c k * m k = ∑ i ∈ R, ∑ j ∈ R, m i * Xm i j * m j := by simp only [c, Finset.sum_mul]; /-> ⊢ ∑ x ∈ R, ∑ i ∈ R, m i * Xm i x * m x = ∑ i ∈ R, ∑ j ∈ R, m i * Xm i j * m j -/ exact Finset.sum_comm
  have a2 : ∑ k ∈ R, ∑ l ∈ R, c k * c l * Gram k l = ∑ i ∈ R, ∑ j ∈ R, m i * (∑ k ∈ R, Xm i k * GramX j k) * m j := by
    simp only [c, Finset.sum_mul_sum]; simp only [GramX, Finset.sum_mul, Finset.mul_sum]
    --> ⊢ ∑ x ∈ R, ∑ x_1 ∈ R, ∑ x_2 ∈ R, ∑ i ∈ R, m x_2 * Xm x_2 x * (m i * Xm i x_1) * Gram x x_1 = ∑ x ∈ R, ∑ x_1 ∈ R, ∑ x_2 ∈ R, ∑ i ∈ Finset.range nMom, m x * (Xm x x_2 * (Gram x_2 i * Xm x_1 i)) * m x_1
    rw [Finset.sum_comm_cycle]; refine Finset.sum_congr rfl fun _ _ => ?_
    --> x✝¹ : ℕ;  x✝ : x✝¹ ∈ R
    --> ⊢ ∑ x ∈ R, ∑ y ∈ R, ∑ i ∈ R, m x✝¹ * Xm x✝¹ x * (m i * Xm i y) * Gram x y = ∑ x ∈ R, ∑ x_1 ∈ R, ∑ i ∈ Finset.range nMom, m x✝¹ * (Xm x✝¹ x_1 * (Gram x_1 i * Xm x i)) * m x
    rw [Finset.sum_comm_cycle]; /-> ⊢ ∑ z ∈ R, ∑ x ∈ R, ∑ y ∈ R, m x✝¹ * Xm x✝¹ x * (m z * Xm z y) * Gram x y = … -/ exact Finset.sum_congr rfl fun _ _ => Finset.sum_congr rfl fun _ _ => Finset.sum_congr rfl fun _ _ => by ring
  have a3 : ∑ r ∈ .range 9, (∑ k ∈ R, chanV r k * m k ^ 1) ^ 2 = ∑ i ∈ R, ∑ j ∈ R, m i * (∑ r ∈ .range 9, chanV r i * chanV r j) * m j := by
    simp only [pow_two, Finset.sum_mul_sum]; simp only [Finset.sum_mul, Finset.mul_sum]
    --> ⊢ ∑ x ∈ Finset.range 9, ∑ i ∈ R, ∑ j ∈ R, chanV x i * m i ^ 1 * (chanV x j * m j ^ 1) = ∑ x ∈ R, ∑ x_1 ∈ R, ∑ i ∈ Finset.range 9, m x * (chanV i x * chanV i x_1) * m x_1
    symm; rw [Finset.sum_comm_cycle]; /-> ⊢ ∑ z ∈ Finset.range 9, ∑ x ∈ R, ∑ y ∈ R, m x * (chanV z x * chanV z y) * m y = … -/ exact Finset.sum_congr rfl fun _ _ => Finset.sum_congr rfl fun _ _ => Finset.sum_congr rfl fun _ _ => by ring
  have a4 : (mu * ∑ k ∈ R, kDiag k * m k ^ 2) / (2 * π ^ 2) = ∑ i ∈ R, ∑ j ∈ R, m i * (if i = j then mu / (2 * π ^ 2) * kDiag i else 0) * m j := by
    rw [Finset.mul_sum, Finset.sum_div]; /-> ⊢ ∑ i ∈ R, mu * (kDiag i * m i ^ 2) / (2 * π ^ 2) = … -/ exact Finset.sum_congr rfl fun i hi => by simp [hi]; /-> i : ℕ;  hi : i ∈ R  ⊢ mu * (kDiag i * m i ^ 2) / (2 * π ^ 2) = m i * (mu / (2 * π ^ 2) * kDiag i) * m i -/ ring
  rw [h1, h3, a3, a4]; rw [a1, a2] at h4
  --> h4 : 2 * ∑ i ∈ R, ∑ j ∈ R, m i * Xm i j * m j ≤ ∑ i ∈ R, ∑ j ∈ R, (m i * ∑ k ∈ R, Xm i k * GramX j k) * m j + …
  --> ⊢ 0 ≤ (∑ i ∈ R, ∑ j ∈ R, (m i * if i = j then mu / (2 * π ^ 2) * kDiag i else 0) * m j + …) + d0 / (4 * π) * ∑ i ∈ R, ∑ j ∈ R, (m i * ∑ r ∈ Finset.range 9, chanV r i * chanV r j) * m j
  simp only [show ∀ a b c d e f g : ℝ, a * (2 * b - c + d + e * f) * g = 2 * (a * b * g) - a * c * g + a * d * g + e * (a * f * g) by intros; /-> a✝ b✝ c✝ d✝ e✝ f✝ g✝ : ℝ  ⊢ a✝ * (2 * b✝ - c✝ + d✝ + e✝ * f✝) * g✝ = 2 * (a✝ * b✝ * g✝) - a✝ * c✝ * g✝ + a✝ * d✝ * g✝ + e✝ * (a✝ * f✝ * g✝) -/ ring,
    Finset.sum_add_distrib, Finset.sum_sub_distrib, ← Finset.mul_sum] at h5
  simp only [R] at h4 ⊢; linarith

lemma pot_bd (x : E) : |pot (rho gam x) (rho' x)| ≤ pw 0 0 + √2 * (1 / 1) / d0 := by
  have P := par F; have := d0_pos F; have := pw_nonneg F (k := 0) (by omega) (rho gam x)
  --> P : Par s0 gam;  this✝ : 0 < d0;  this : 0 ≤ pw 0 (rho gam x)
  rw [pot, iv, abs_of_nonneg (by positivity)]; gcongr
  --> ⊢ pw 0 (rho gam x) ≤ pw 0 0
  exacts [pw_anti F (by omega) (P.rho_pos x).le, by nlinarith [rho_le F x, gam_bd F, P.rho_pos x], le_max_right _ _]
lemma pot_lin : Lin fun x => pot (rho gam x) (rho' x) * kin s0 gam x := (par F).kin_lin.mul (by unfold pot iv; fun_prop) (pot_bd F)
lemma ch_int (h : L2 ψ) (i b c : ℕ) : Integrable fun x => ch i b c x * ψ x :=
  ((HasInt.sum (.range 5) fun n _ => .sum (.range 3) fun a _ => (hasInt ((par F).bas_int h n a b c)).mul (phi i n a)).congr (fun x => by
    --> ⊢ ∑ i_1 ∈ Finset.range 5, ∑ i_2 ∈ Finset.range 3, phi i i_1 i_2 * (bas s0 gam i_1 i_2 b c x * ψ x) = ch i b c x * ψ x
    simp only [ch, poly_eq, Finset.sum_mul]
    --> ⊢ … = ∑ x_1 ∈ Finset.range 5, ∑ i_1 ∈ Finset.range 3, phiK 0 i x_1 i_1 * (eta s0 gam x ^ x_1 * (rho gam x * x.ofLp 0) ^ i_1) * (rho gam x * x.ofLp 1) ^ b * (rho gam x * x.ofLp 2) ^ c * rho gam x * ψ x
    exact Finset.sum_congr rfl fun _ _ => Finset.sum_congr rfl fun _ _ => by simp only [phiK, if_true, bas]; ring) rfl).int
theorem fiber_x (h : L2 ψ) : 0 ≤ kf (rem s0 gam 0) ψ ψ / (2 * π ^ 2) + (∫ x, pot (rho gam x) (rho' x) * kin s0 gam x * ψ x ^ 2) +
    d0 / (4 * π) * ∑ i ∈ .range 3, ((∫ x, ch i 0 0 x * ψ x) ^ 2 + (∫ x, ch (i + 3) 1 0 x * ψ x) ^ 2 + (∫ x, ch (i + 3) 0 1 x * ψ x) ^ 2) := by
  have P := par F
  --> P : Par s0 gam
  have h1 := (super11 F).all (fun x => by have := P.kin_pos x; have := pw_nonneg F (k := 0) (by omega) (rho gam x); /-> x : E;  this✝ : 0 < kin s0 gam x;  this : 0 ≤ pw 0 (rho gam x)  ⊢ 0 ≤ 2 * π ^ 2 * (pw 0 (rho gam x) * kin s0 gam x) -/ positivity)
    (fun g x => by simp [rho, kin]) (fun ψ h he => P.rem_nonneg h (.inr he) 11) h
  --> h1 : 0 ≤ kf (rem s0 gam 11) ψ ψ + ∫ (x : E), 2 * π ^ 2 * (pw 0 (rho gam x) * kin s0 gam x) * ψ x ^ 2
  have h2 := finite_part F h
  --> h2 : 0 ≤ ((kf (rem s0 gam 0) ψ ψ - kf (rem s0 gam 11) ψ ψ) / (2 * π ^ 2) + ∫ (x : E), iv 1 (pw 1 (rho gam x) + pw 2 (rho' x)) * ψ x ^ 2) + d0 / (4 * π) * ∑ i ∈ Finset.range 3, ((∫ (x : E), ch i 0 0 x * ψ x) ^ 2 + (∫ (x : E), ch (i + 3) 1 0 x * ψ x) ^ 2 + (∫ (x : E), ch (i + 3) 0 1 x * ψ x) ^ 2)
  rw [(((hasInt (h.sq (pot_lin F))).sub ((hasInt (h.sq (super11 F).lin)).mul (2 * π ^ 2)⁻¹)).congr (g := fun x => iv 1 (pw 1 (rho gam x) + pw 2 (rho' x)) * ψ x ^ 2) (fun x => by
    --> x : E
    --> ⊢ … - (2 * π ^ 2)⁻¹ * (2 * π ^ 2 * (pw 0 (rho gam x) * kin s0 gam x) * ψ x ^ 2) = iv 1 (pw 1 (rho gam x) + pw 2 (rho' x)) * ψ x ^ 2
    have := d0_pos F; have := P.g
    --> this✝ : 0 < d0;  this : 0 < gam
    rw [pot, kin, ← d0, show √(rho gam x) = (√(‖x‖ ^ 2 + gam))⁻¹ by simp [rho]]; field_simp; ring) rfl).eq] at h2
  --> h2 : 0 ≤ … + ((∫ (x : E), pot (rho gam x) (rho' x) * kin s0 gam x * ψ x ^ 2) - (2 * π ^ 2)⁻¹ * ∫ (x : E), 2 * π ^ 2 * (pw 0 (rho gam x) * kin s0 gam x) * ψ x ^ 2) + …
  exact (add_nonneg h2 (div_nonneg h1 (b := 2 * π ^ 2) (by positivity))).trans_eq (by ring)
end
end

section
/-! ### The exchange between channels, outside the 1+ sector -/
open Numerics
section
variable {X : Type*} [MetricSpace X] [MeasureSpace X] [CompactSpace X] [BorelSpace X] [IsFiniteMeasure (volume : Measure X)]
lemma intC {V : Type*} [NormedAddCommGroup V] {f : X → V} (h : Continuous f) : Integrable f := h.integrable_of_hasCompactSupport (.of_compactSpace _)
lemma hasC (f : X → ℝ) (h : Continuous f := by fun_prop) : HasInt volume f (∫ g, f g) := hasInt (intC h)
lemma cont_int {Y V : Type*} [MetricSpace Y] [LocallyCompactSpace Y] [NormedAddCommGroup V] [NormedSpace ℝ V] {f : Y → X → V}
    (h : Continuous fun x : Y × X => f x.1 x.2) : Continuous fun y => ∫ x, f y x := by
  simpa using continuous_parametric_integral_of_continuous (μ := volume) (f := f) h isCompact_univ
end
def Box (L : ℝ) : Type := Icc (-L) L
section
variable {L : ℝ}
instance : MetricSpace (Box L) := inferInstanceAs (MetricSpace (Icc (-L) L))
instance : CompactSpace (Box L) := inferInstanceAs (CompactSpace (Icc (-L) L))
instance : MeasureSpace (Box L) := Measure.Subtype.measureSpace
instance : BorelSpace (Box L) := Subtype.borelSpace _
def tt (x : Box L) : ℝ := Subtype.val x
@[fun_prop] lemma cont_tt : Continuous (tt (L := L)) := continuous_subtype_val
lemma mp_tt : MeasurePreserving (tt (L := L)) volume (volume.restrict (Icc (-L) L)) := measurePreserving_subtype_coe measurableSet_Icc
instance : IsFiniteMeasure (volume : Measure (Box L)) := ⟨(mp_tt.measure_preimage .univ).trans_lt (measure_lt_top _ _)⟩
lemma box_le {q : ℝ → ℝ} {v : ℝ} (h : HasInt volume q v) (h0 : ∀ t, 0 ≤ q t) : ∫ x : Box L, q (tt x) ≤ v := by
  rw [((hasInt h.int.restrict).comp mp_tt).eq, ← h.eq]; /-> ⊢ ∫ (x : ℝ) in Icc (-L) L, q x ≤ ∫ (x : ℝ), q x -/ exact setIntegral_le_integral h.int (.of_forall h0)
lemma boxG_le {f : ℝ → G → ℝ} {q : ℝ → ℝ} {v : ℝ} (h : HasInt volume q v) (hq : ∀ t, HasInt volume (f t) (q t)) (h0 : ∀ t g, 0 ≤ f t g)
    (hc : Continuous fun x : Box L × G => f (tt x.1) x.2) : ∫ x : Box L × G, f (tt x.1) x.2 ≤ v := by
  rw [← (hasC _ hc).fubini.eq]; simp only [(hq _).eq]; /-> ⊢ ∫ (x : Box L), q (tt x) ≤ v -/ exact box_le h fun t => (hq t).nonneg (h0 t)

def step (a x : ℝ) : ℝ := if a ≤ x ∧ x ≤ a + 1 then 1 else 0
@[fun_prop] lemma meas_step {X : Type*} [MeasurableSpace X] {a b : X → ℝ} (ha : Measurable a) (hb : Measurable b) : Measurable fun x => step (a x) (b x) :=
  Measurable.ite ((measurableSet_le ha hb).inter (measurableSet_le hb (ha.add_const 1))) measurable_const measurable_const
lemma step_nonneg (a x : ℝ) : 0 ≤ step a x := by unfold step; /-> ⊢ 0 ≤ if a ≤ x ∧ x ≤ a + 1 then 1 else 0 -/ split_ifs <;> norm_num
lemma step_mul (a b : ℝ) : HasInt volume (fun x => step a x * step b x) (hat (b - a)) := by
  refine (hasInt (f := (Icc (max a b) (min a b + 1)).indicator fun _ => (1 : ℝ)) (μ := volume)
    ((integrable_indicator_iff measurableSet_Icc).2 continuous_const.integrableOn_Icc)).congr (fun x => ?_) ?_
  --> x : ℝ  ⊢ (Icc (max a b) (min a b + 1)).indicator (fun x => 1) x = step a x * step b x
  · simp only [indicator, step, mem_Icc]; /-> ⊢ (if max a b ≤ x ∧ x ≤ min a b + 1 then 1 else 0) = (if a ≤ x ∧ x ≤ a + 1 then 1 else 0) * if b ≤ x ∧ x ≤ b + 1 then 1 else 0 -/ grind
  --> ⊢ ∫ (x : ℝ), (Icc (max a b) (min a b + 1)).indicator (fun x => 1) x = hat (b - a)
  · rw [integral_indicator_const _ measurableSet_Icc, Real.volume_real_Icc, hat, ← max_sub_min_eq_abs]; simp only [smul_eq_mul, mul_one]; congr 1; /-> ⊢ min a b + 1 - max a b = 1 - (max a b - min a b) -/ ring
lemma hat_int : HasInt volume (fun t => hat (4 * t)) (1 / 4) := by
  have h1 (a : ℝ) : HasInt volume (step a) 1 := (step_mul a a).congr (fun x => by unfold step; split_ifs <;> simp) (by simp [hat])
  have h2 : HasInt volume hat 1 := (h1 0).tonelli (fun x t => step 0 x * step t x) (by fun_prop)
    (.of_forall fun x => ⟨.of_forall fun t => mul_nonneg (step_nonneg _ _) (step_nonneg _ _), ((h1 (x - 1)).mul (step 0 x)).congr (fun t => by unfold step; grind) (by simp)⟩)
    (.of_forall fun t => by simpa using step_mul 0 t)
  exact ⟨h2.int.comp_mul_left' (by norm_num), by rw [Measure.integral_comp_mul_left, h2.eq]; /-> ⊢ |4⁻¹| • 1 = 1 / 4 -/ norm_num⟩
def corr (f g : Box L → ℝ) (d : ℝ) : ℝ := ∫ x : Box L × Box L, f x.1 * g x.2 * hat (4 * (tt x.2 - tt x.1) + d)
lemma corr_gram {f g : Box L → ℝ} (hf : Continuous f) (hg : Continuous g) (a b : ℝ) :
    HasInt volume (fun r => (∫ x, f x * step (4 * tt x - a) r) * ∫ x, g x * step (4 * tt x - b) r) (corr f g (a - b)) := by
  have k (x : Box L × Box L) := (step_mul (4 * tt x.1 - a) (4 * tt x.2 - b)).congr (w := hat (4 * (tt x.2 - tt x.1) + (a - b))) (fun _ => rfl) (by congr 1; /-> x : Box L × Box L  ⊢ 4 * tt x.2 - b - (4 * tt x.1 - a) = 4 * (tt x.2 - tt x.1) + (a - b) -/ ring)
  --> k : ∀ (x : Box L × Box L), HasInt volume (fun x_1 => step (4 * tt x.1 - a) x_1 * step (4 * tt x.2 - b) x_1) (hat (4 * (tt x.2 - tt x.1) + (a - b)))
  have := hf.measurable; have := hg.measurable; have := (cont_tt (L := L)).measurable
  --> this✝¹ : Measurable f;  this✝ : Measurable g;  this : Measurable tt
  have h1 := (hasC fun x : Box L × Box L => ‖f x.1 * g x.2‖ * hat (4 * (tt x.2 - tt x.1) + (a - b))).lift (ν := volume)
    (fun x r => ‖f x.1 * g x.2 * (step (4 * tt x.1 - a) r * step (4 * tt x.2 - b) r)‖) (by fun_prop)
    (.of_forall fun x => ⟨.of_forall fun _ => norm_nonneg _, ((k x).mul _).congr (fun r => by simp only [norm_mul, norm_of_nonneg (step_nonneg _ _)]) rfl⟩)
  --> h1 : HasInt (volume.prod volume) (fun x => ‖f x.1.1 * g x.1.2 * (step (4 * tt x.1.1 - a) x.2 * step (4 * tt x.1.2 - b) x.2)‖) (∫ (g_1 : Box L × Box L), ‖f g_1.1 * g g_1.2‖ * hat (4 * (tt g_1.2 - tt g_1.1) + (a - b)))
  have h2 := hasInt ((integrable_norm_iff (Measurable.aestronglyMeasurable (by fun_prop))).1 h1.int)
  --> h2 : HasInt (volume.prod volume) (fun a_1 => f a_1.1.1 * g a_1.1.2 * (step (4 * tt a_1.1.1 - a) a_1.2 * step (4 * tt a_1.1.2 - b) a_1.2)) (∫ (x : (Box L × Box L) × ℝ), f x.1.1 * g x.1.2 * (step (4 * tt x.1.1 - a) x.2 * step (4 * tt x.1.2 - b) x.2) ∂volume.prod volume)
  refine h2.swap.fubini.congr (fun r => ?_) (h2.fubini.congr (fun x => ((k x).mul (f x.1 * g x.2)).eq) rfl).eq.symm
  --> r : ℝ
  --> ⊢ ∫ (y : Box L × Box L), f ((r, y).2, (r, y).1).1.1 * g ((r, y).2, (r, y).1).1.2 * (step (4 * tt ((r, y).2, (r, y).1).1.1 - a) ((r, y).2, (r, y).1).2 * step (4 * tt ((r, y).2, (r, y).1).1.2 - b) ((r, y).2, (r, y).1).2) = …
  rw [← integral_prod_mul]; /-> ⊢ … = ∫ (z : Box L × Box L), f z.1 * step (4 * tt z.1 - a) r * (g z.2 * step (4 * tt z.2 - b) r) ∂volume.prod volume -/ exact int_congr fun x => by dsimp only; /-> x : Box L × Box L  ⊢ f x.1 * g x.2 * (step (4 * tt x.1 - a) r * step (4 * tt x.2 - b) r) = f x.1 * step (4 * tt x.1 - a) r * (g x.2 * step (4 * tt x.2 - b) r) -/ ring
lemma corr_le {f : Box L → ℝ} (hf : Continuous f) : corr f f 0 ≤ 1 / 4 * ∫ x, f x ^ 2 := by
  have h0 (x) : 0 ≤ hat x := le_max_right _ _
  have h1 := hasC fun x : Box L × Box L => hat (4 * (tt x.2 - tt x.1)) * f x.1 ^ 2
  --> h1 : HasInt volume (fun x => hat (4 * (tt x.2 - tt x.1)) * f x.1 ^ 2) (∫ (g : Box L × Box L), hat (4 * (tt g.2 - tt g.1)) * f g.1 ^ 2)
  have h2 := h1.fubini.le ((hasC fun x => f x ^ 2).mul (1 / 4)) fun x => by
    --> x : Box L  ⊢ ∫ (y : Box L), hat (4 * (tt (x, y).2 - tt (x, y).1)) * f (x, y).1 ^ 2 ≤ 1 / 4 * f x ^ 2
    dsimp only; rw [integral_mul_const]; gcongr; /-> ⊢ ∫ (a : Box L), hat (4 * (tt a - tt x)) ≤ 1 / 4 -/ exact box_le (hat_int.comp (measurePreserving_sub_right volume (tt x))) fun _ => h0 _
  --> h2 : ∫ (g : Box L × Box L), hat (4 * (tt g.2 - tt g.1)) * f g.1 ^ 2 ≤ 1 / 4 * ∫ (g : Box L), f g ^ 2
  have h3 := ((hasC fun x : Box L × Box L => f x.1 * f x.2 * hat (4 * (tt x.2 - tt x.1) + 0)).mul 2).le (h1.add h1.swap) fun x => by
    --> x : Box L × Box L
    --> ⊢ 2 * (f x.1 * f x.2 * hat (4 * (tt x.2 - tt x.1) + 0)) ≤ hat (4 * (tt x.2 - tt x.1)) * f x.1 ^ 2 + hat (4 * (tt (x.2, x.1).2 - tt (x.2, x.1).1)) * f (x.2, x.1).1 ^ 2
    dsimp only; rw [add_zero, show hat (4 * (tt x.1 - tt x.2)) = hat (4 * (tt x.2 - tt x.1)) by simp [hat, abs_sub_comm]]
    --> ⊢ 2 * (f x.1 * f x.2 * hat (4 * (tt x.2 - tt x.1))) ≤ … + hat (4 * (tt x.2 - tt x.1)) * f x.2 ^ 2
    linarith [mul_nonneg (h0 (4 * (tt x.2 - tt x.1))) (sq_nonneg (f x.1 - f x.2))]
  --> h3 : 2 * ∫ (g : Box L × Box L), f g.1 * f g.2 * hat (4 * (tt g.2 - tt g.1) + 0) ≤ (∫ (g : Box L × Box L), hat (4 * (tt g.2 - tt g.1)) * f g.1 ^ 2) + ∫ (g : Box L × Box L), hat (4 * (tt g.2 - tt g.1)) * f g.1 ^ 2
  unfold corr; /-> ⊢ ∫ (x : Box L × Box L), f x.1 * f x.2 * hat (4 * (tt x.2 - tt x.1) + 0) ≤ 1 / 4 * ∫ (x : Box L), f x ^ 2 -/ linarith
lemma sum_six (f : ℕ → ℕ → ℝ) (n : ℕ) : ∑ k ∈ .range (6 * n), f (k % 6) (k / 6) = ∑ i ∈ .range 6, ∑ a ∈ .range n, f i a := by
  rw [Finset.sum_comm]
  --> ⊢ ∑ k ∈ Finset.range (6 * n), f (k % 6) (k / 6) = ∑ y ∈ Finset.range n, ∑ x ∈ Finset.range 6, f x y
  induction n with
  --> ⊢ ∑ k ∈ Finset.range (6 * 0), f (k % 6) (k / 6) = ∑ y ∈ Finset.range 0, ∑ x ∈ Finset.range 6, f x y
  | zero => simp
  | succ n h =>
    --> h : ∑ k ∈ Finset.range (6 * n), f (k % 6) (k / 6) = ∑ y ∈ Finset.range n, ∑ x ∈ Finset.range 6, f x y
    --> ⊢ ∑ k ∈ Finset.range (6 * (n + 1)), f (k % 6) (k / 6) = ∑ y ∈ Finset.range (n + 1), ∑ x ∈ Finset.range 6, f x y
    rw [Nat.mul_succ, Finset.sum_range_add, h, Finset.sum_range_succ _ n]; congr 1
    --> ⊢ ∑ x ∈ Finset.range 6, f ((6 * n + x) % 6) ((6 * n + x) / 6) = ∑ x ∈ Finset.range 6, f x n
    exact Finset.sum_congr rfl fun i hi => by have := Finset.mem_range.1 hi; /-> i : ℕ;  hi : i ∈ Finset.range 6;  this : i < 6  ⊢ f ((6 * n + i) % 6) ((6 * n + i) / 6) = f i n -/ congr 1 <;> omega
lemma block_ineq (F : Facts) {b : ℕ} (hb : b < 17) (h1 : b ≠ 1) {W : ℕ → Box L → ℝ} (hW : ∀ i, Continuous (W i)) :
    0 ≤ ∑ i ∈ .range 6, (∑ j ∈ .range 6, ∑ d ∈ .range 35, cnt d * (blk b i j d * corr (W i) (W j) (17 - d)) + allow i * (hNorm b (i / 3) * ∫ x, W i x ^ 2)) := by
  have ⟨_, _, _, _, _, _, _, ⟨ha, _⟩, hp, _⟩ := F
  --> left✝⁶ : 0.93 < s0 ∧ s0 < 0.931;  left✝⁵ : (∀ k < 3, ∀ n < pCount k, 0 ≤ pCoef k n) ∧ 1 < pw 2 2
  --> left✝⁴ : 0 < nTs ∧ ∀ k < nTs, tailUp ((↑k + 1 / 2) / ↑nTs) (1 / 2 / ↑nTs) ≤ pw 0 ((1 - (↑k / ↑nTs) ^ 2) / gam)
  --> left✝³ : ∀ i < 11, ∀ a < 11, ∀ b < 11, ∀ c < 11, 10 < i + a + b + c ∨ index i a b c < nMom ∧ expo (index i a b c) 0 = i ∧ expo (index i a b c) 1 = a ∧ expo (index i a b c) 2 = b ∧ expo (index i a b c) 3 = c
  --> left✝² : psd nMom fun i j => (2 * Xm i j - ∑ k ∈ Finset.range nMom, Xm i k * GramX j k + if i = j then mu / (2 * π ^ 2) * kDiag i else 0) + d0 / (4 * π) * ∑ r ∈ Finset.range 9, chanV r i * chanV r j
  --> left✝¹ : 0 < nZs ∧ 14e-4 ≤ omLow ∧ cut 0 = -14 ∧ (∀ a < nCut + 1, cut (nCut - a) = -cut a) ∧ ∀ a < nCut, cut a < cut (a + 1) ∧ ↑(knot a) ≤ 4 * cut a + 100 ∧ 4 * cut (a + 1) + 99 ≤ ↑(knot a)
  --> left✝ : (∀ a < nCut, ∀ b < nZs, omLow ≤ oM a b - oR a b) ∧ omLow ≤ 1 - (pot 0 1 + pot 1 0) - (potRad 0 4e-6 1 8e-6 + potRad 1 8e-6 0 4e-6)
  --> ha : ∀ i < 6, 0 ≤ allow i ∧ 0 < weight i ∧ ∑ j ∈ Finset.range 6, (direct i j + excess i j + (direct j i + excess j i)) / 2 * weight j / weight i + allow i ≤ 1
  --> right✝¹ : direct 4 4 + direct 5 5 ≤ 0.21
  --> hp : ∀ b < 17, b = 1 ∨ psd 480 fun i j => (∑ d ∈ Finset.range 35, if j / 6 + 17 = i / 6 + d then blk b (i % 6) (j % 6) d else 0) + if i = j then hNorm b (i % 6 / 3) * allow (i % 6) / 20 else 0
  have key {H} (h : psd 480 H) := (HasInt.sum (.range (6 * 80)) fun i _ => .sum (.range (6 * 80)) fun j _ => (corr_gram (hW (i % 6)) (hW (j % 6)) (i / 6 : ℕ) (j / 6 : ℕ)).mul (H i j)).nonneg fun r =>
    (h fun i => ∫ x, W (i % 6) x * step (4 * tt x - (i / 6 : ℕ)) r).trans_eq (Finset.sum_congr rfl fun _ _ => Finset.sum_congr rfl fun _ _ => by ring)
  --> key : ∀ {H : ℕ → ℕ → ℝ}, psd 480 H → 0 ≤ ∑ i ∈ Finset.range (6 * 80), ∑ i_1 ∈ Finset.range (6 * 80), H i i_1 * corr (W (i % 6)) (W (i_1 % 6)) (↑(i / 6) - ↑(i_1 / 6))
  refine (key ((hp b hb).resolve_left h1)).trans ?_
  --> ⊢ ∑ i ∈ Finset.range (6 * 80), ∑ i_1 ∈ Finset.range (6 * 80), ((∑ d ∈ Finset.range 35, if i_1 / 6 + 17 = i / 6 + d then blk b (i % 6) (i_1 % 6) d else 0) + if i = i_1 then hNorm b (i % 6 / 3) * allow (i % 6) / 20 else 0) * corr (W (i % 6)) (W (i_1 % 6)) (↑(i / 6) - ↑(i_1 / 6)) ≤ …
  simp only [add_mul, Finset.sum_add_distrib]
  refine add_le_add (le_of_eq ?_) ?_
  --> ⊢ ∑ x ∈ Finset.range (6 * 80), ∑ x_1 ∈ Finset.range (6 * 80), (∑ d ∈ Finset.range 35, if x_1 / 6 + 17 = x / 6 + d then blk b (x % 6) (x_1 % 6) d else 0) * corr (W (x % 6)) (W (x_1 % 6)) (↑(x / 6) - ↑(x_1 / 6)) = ∑ x ∈ Finset.range 6, ∑ j ∈ Finset.range 6, ∑ d ∈ Finset.range 35, cnt d * (blk b x j d * corr (W x) (W j) (17 - ↑d))
  · let f := fun (i a j c : ℕ) => (∑ d ∈ .range 35, if c + 17 = a + d then blk b i j d else 0) * corr (W i) (W j) (a - c)
    refine (sum_six (fun i a => ∑ j ∈ .range (6 * 80), f i a (j % 6) (j / 6)) 80).trans (Finset.sum_congr rfl fun i _ => ?_)
    --> i : ℕ;  x✝ : i ∈ Finset.range 6
    --> ⊢ ∑ a ∈ Finset.range 80, ∑ j ∈ Finset.range (6 * 80), f i a (j % 6) (j / 6) = ∑ j ∈ Finset.range 6, ∑ d ∈ Finset.range 35, cnt d * (blk b i j d * corr (W i) (W j) (17 - ↑d))
    simp only [sum_six (f i _)]; rw [Finset.sum_comm]; refine Finset.sum_congr rfl fun j _ => ?_
    --> j : ℕ;  x✝ : j ∈ Finset.range 6  ⊢ ∑ x ∈ Finset.range 80, ∑ a ∈ Finset.range 80, f i x j a = …
    simp only [f, cnt, Finset.sum_mul]; rw [Finset.sum_comm_cycle]
    --> ⊢ ∑ z ∈ Finset.range 35, ∑ x ∈ Finset.range 80, ∑ y ∈ Finset.range 80, (if y + 17 = x + z then blk b i j z else 0) * corr (W i) (W j) (↑x - ↑y) = ∑ d ∈ Finset.range 35, ∑ x ∈ Finset.range 80, ∑ i_1 ∈ Finset.range 80, (if i_1 + 17 = x + d then 1 else 0) * …
    refine Finset.sum_congr rfl fun d _ => Finset.sum_congr rfl fun a _ => Finset.sum_congr rfl fun c _ => ?_
    --> d : ℕ;  x✝² : d ∈ Finset.range 35;  a : ℕ;  x✝¹ : a ∈ Finset.range 80;  c : ℕ
    --> x✝ : c ∈ Finset.range 80
    --> ⊢ (if c + 17 = a + d then blk b i j d else 0) * corr (W i) (W j) (↑a - ↑c) = (if c + 17 = a + d then 1 else 0) * …
    split_ifs with h
    --> h : c + 17 = a + d
    --> ⊢ blk b i j d * corr (W i) (W j) (↑a - ↑c) = 1 * (blk b i j d * corr (W i) (W j) (17 - ↑d))
    · rw [one_mul, show (a : ℝ) - c = 17 - d by rify at h; /-> h : ↑c + 17 = ↑a + ↑d -/ linarith]
    --> h : ¬c + 17 = a + d
    --> ⊢ 0 * corr (W i) (W j) (↑a - ↑c) = 0 * (blk b i j d * corr (W i) (W j) (17 - ↑d))
    · simp
  --> ⊢ ∑ x ∈ Finset.range (6 * 80), ∑ x_1 ∈ Finset.range (6 * 80), (if x = x_1 then hNorm b (x % 6 / 3) * allow (x % 6) / 20 else 0) * corr (W (x % 6)) (W (x_1 % 6)) (↑(x / 6) - ↑(x_1 / 6)) ≤ ∑ x ∈ Finset.range 6, allow x * (hNorm b (x / 3) * ∫ (x_1 : Box L), W x x_1 ^ 2)
  · rw [Finset.sum_congr rfl fun i hi => Finset.sum_eq_single_of_mem i hi fun j _ h => by rw [if_neg h.symm, zero_mul]]
    --> ⊢ ∑ i ∈ Finset.range (6 * 80), (if i = i then hNorm b (i % 6 / 3) * allow (i % 6) / 20 else 0) * corr (W (i % 6)) (W (i % 6)) (↑(i / 6) - ↑(i / 6)) ≤ …
    simp only [if_true, sub_self]
    --> ⊢ ∑ x ∈ Finset.range (6 * 80), hNorm b (x % 6 / 3) * allow (x % 6) / 20 * corr (W (x % 6)) (W (x % 6)) 0 ≤ …
    refine (sum_six (fun i _ => hNorm b (i / 3) * allow i / 20 * corr (W i) (W i) 0) 80).trans_le (Finset.sum_le_sum fun i hi => ?_)
    --> i : ℕ;  hi : i ∈ Finset.range 6
    --> ⊢ ∑ a ∈ Finset.range 80, hNorm b (i / 3) * allow i / 20 * corr (W i) (W i) 0 ≤ allow i * (hNorm b (i / 3) * ∫ (x : Box L), W i x ^ 2)
    have hn : 0 ≤ hNorm b (i / 3) := by unfold hNorm; dsimp only; /-> ⊢ 0 ≤ if i / 3 = 0 ∨ b = 0 then 2 * ↑((b + 1) / 2) + 1 else (2 * ↑((b + 1) / 2) + 1) / (↑((b + 1) / 2) * (↑((b + 1) / 2) + 1)) -/ split_ifs <;> positivity
    have := mul_le_mul_of_nonneg_left (corr_le (hW i)) (mul_nonneg hn (ha i (Finset.mem_range.1 hi)).1)
    --> this : hNorm b (i / 3) * allow i * corr (W i) (W i) 0 ≤ hNorm b (i / 3) * allow i * (1 / 4 * ∫ (x : Box L), W i x ^ 2)
    simp only [Finset.sum_const, Finset.card_range, nsmul_eq_mul]; push_cast; /-> ⊢ 80 * (hNorm b (i / 3) * allow i / 20 * corr (W i) (W i) 0) ≤ … -/ linarith

lemma sum_cyc (A C : Finset ℕ) (B : ℕ → Finset ℕ) (f : ℕ → ℕ → ℕ → ℝ) : ∑ a ∈ A, ∑ b ∈ B a, ∑ c ∈ C, f a b c = ∑ c ∈ C, ∑ a ∈ A, ∑ b ∈ B a, f a b c :=
  (Finset.sum_congr rfl fun _ _ => Finset.sum_comm).trans Finset.sum_comm
abbrev Sh (L : ℝ) := Box L × G
local notation "τ[" x "]" => tt (Prod.fst (Prod.snd x)) - tt (Prod.fst (Prod.fst x))
local notation "z[" x "]" => ⟪dir (Prod.snd (Prod.fst x)), dir (Prod.snd (Prod.snd x))⟫
def ell (u : ℕ → Sh L → E) (i : ℕ) (x y : Sh L) : ℝ := ⟪av (i / 3) (dir x.2) (dir y.2), u i x⟫
lemma model_ineq (F : Facts) {u : ℕ → Sh L → E} (hu : ∀ i, Continuous (u i)) (h0 : ∀ i t w, ∫ g, ⟪cross (u i (t, g)) (dir g), w⟫ = 0) :
    0 ≤ ∑ i ∈ .range 6, (∑ j ∈ .range 6, (∫ x : Sh L × Sh L, (∑ n ∈ .range 7, modelC i j n τ[x] * z[x] ^ n) * (ell u i x.1 x.2 * ell u j x.2 x.1)) + allow i * ∫ x, ‖u i x‖ ^ 2) := by
  obtain ⟨Y, hY, hadd, hbes, hone⟩ := harmonics
  --> Y : ℕ → ℕ → ℕ → E → E;  hY : ∀ b < 17, ∀ (t m : ℕ), Continuous (Y b t m)
  --> hadd : ∀ n < 7, ∀ t < 2, ∀ t' < 2, ∀ (g h : G) (u v : E), ⟪dir g, dir h⟫ ^ n * (⟪av t (dir g) (dir h), u⟫ * ⟪av t' (dir h) (dir g), v⟫) = ∑ b ∈ Finset.range 17, harm n (t + t') b * ∑ m ∈ mult b, ⟪Y b t m (dir g), u⟫ * ⟪Y b t' m (dir h), v⟫
  --> hbes : ∀ t < 2, ∀ (u : G → E), Continuous u → ∑ b ∈ Finset.range 17, ∑ m ∈ mult b, hNorm b t * (∫ (g : G), ⟪Y b t m (dir g), u g⟫) ^ 2 ≤ ∫ (g : G), ‖u g‖ ^ 2
  --> hone : ∀ t < 2, ∀ (u : G → E), Continuous u → (∀ (w : E), ∫ (g : G), ⟪cross (u g) (dir g), w⟫ = 0) → ∀ m ∈ mult 1, ∫ (g : G), ⟪Y 1 t m (dir g), u g⟫ = 0
  let W := fun b m i (t : Box L) => ∫ g, ⟪Y b (i / 3) m (dir g), u i (t, g)⟫
  have hW (b) (hb : b ∈ Finset.range 17) (m i) : Continuous (W b m i) := by
    have := hY b (Finset.mem_range.1 hb) (i / 3) m; /-> this : Continuous (Y b (i / 3) m) -/ exact cont_int (by fun_prop)
  have h1 : 0 ≤ ∑ b ∈ .range 17, ∑ m ∈ mult b, ∑ i ∈ .range 6, (∑ j ∈ .range 6, ∑ d ∈ .range 35,
      cnt d * (blk b i j d * corr (W b m i) (W b m j) (17 - d)) + allow i * (hNorm b (i / 3) * ∫ x, W b m i x ^ 2)) := by
    refine Finset.sum_nonneg fun b hb => Finset.sum_nonneg fun m hm => ?_
    --> b : ℕ;  hb : b ∈ Finset.range 17;  m : ℕ;  hm : m ∈ mult b
    --> ⊢ 0 ≤ ∑ i ∈ Finset.range 6, (∑ j ∈ Finset.range 6, ∑ d ∈ Finset.range 35, cnt d * (blk b i j d * corr (W b m i) (W b m j) (17 - ↑d)) + allow i * (hNorm b (i / 3) * ∫ (x : Box L), W b m i x ^ 2))
    rcases eq_or_ne b 1 with rfl | h
    --> hb : 1 ∈ Finset.range 17;  hm : m ∈ mult 1
    --> ⊢ 0 ≤ ∑ i ∈ Finset.range 6, (∑ j ∈ Finset.range 6, ∑ d ∈ Finset.range 35, cnt d * (blk 1 i j d * corr (W 1 m i) (W 1 m j) (17 - ↑d)) + allow i * (hNorm 1 (i / 3) * ∫ (x : Box L), W 1 m i x ^ 2))
    · refine Finset.sum_nonneg fun i hi => ?_
      --> i : ℕ;  hi : i ∈ Finset.range 6
      --> ⊢ 0 ≤ ∑ j ∈ Finset.range 6, ∑ d ∈ Finset.range 35, cnt d * (blk 1 i j d * corr (W 1 m i) (W 1 m j) (17 - ↑d)) + allow i * (hNorm 1 (i / 3) * ∫ (x : Box L), W 1 m i x ^ 2)
      have this (t) : W 1 m i t = 0 := hone _ (by simp at hi; omega) _ (by fun_prop) (h0 i t) m hm
      simp [corr, this]
    --> h : b ≠ 1
    · exact block_ineq F (Finset.mem_range.1 hb) h (hW b hb m)
  rw [sum_cyc] at h1
  --> h1 : 0 ≤ ∑ c ∈ Finset.range 6, ∑ a ∈ Finset.range 17, ∑ b ∈ mult a, (∑ j ∈ Finset.range 6, ∑ d ∈ Finset.range 35, cnt d * (blk a c j d * corr (W a b c) (W a b j) (17 - ↑d)) + allow c * (hNorm a (c / 3) * ∫ (x : Box L), W a b c x ^ 2))
  refine h1.trans (Finset.sum_le_sum fun i hi => ?_)
  --> i : ℕ;  hi : i ∈ Finset.range 6
  --> ⊢ ∑ a ∈ Finset.range 17, ∑ b ∈ mult a, (∑ j ∈ Finset.range 6, ∑ d ∈ Finset.range 35, cnt d * (blk a i j d * corr (W a b i) (W a b j) (17 - ↑d)) + allow i * (hNorm a (i / 3) * ∫ (x : Box L), W a b i x ^ 2)) ≤ … + allow i * ∫ (x : Sh L), ‖u i x‖ ^ 2
  rw [Finset.mem_range] at hi
  --> hi : i < 6
  simp only [Finset.sum_add_distrib, ← Finset.mul_sum _ _ (allow i)]
  --> ⊢ ∑ x ∈ Finset.range 17, ∑ x_1 ∈ mult x, ∑ j ∈ Finset.range 6, ∑ d ∈ Finset.range 35, cnt d * (blk x i j d * corr (W x x_1 i) (W x x_1 j) (17 - ↑d)) + allow i * ∑ i_1 ∈ Finset.range 17, ∑ i_2 ∈ mult i_1, hNorm i_1 (i / 3) * ∫ (x : Box L), W i_1 i_2 i x ^ 2 ≤ …
  refine add_le_add (le_of_eq ?_) (mul_le_mul_of_nonneg_left ?_ (F.2.2.2.2.2.2.2.1.1 i hi).1)
  swap
  --> ⊢ … ≤ ∫ (x : Sh L), ‖u i x‖ ^ 2
  · exact (HasInt.sum _ fun b hb => .sum _ fun m _ => (hasC _ ((hW b hb m i).fun_pow 2)).mul _).le (hasC fun x => ‖u i x‖ ^ 2).fubini fun t => hbes _ (by omega) _ (by fun_prop)
  --> ⊢ … = ∑ j ∈ Finset.range 6, …
  rw [sum_cyc]; refine Finset.sum_congr rfl fun j hj => ?_
  --> j : ℕ;  hj : j ∈ Finset.range 6
  --> ⊢ ∑ a ∈ Finset.range 17, ∑ b ∈ mult a, ∑ d ∈ Finset.range 35, cnt d * (blk a i j d * corr (W a b i) (W a b j) (17 - ↑d)) = …
  rw [Finset.mem_range] at hj
  --> hj : j < 6
  have k (b) (hb : b ∈ Finset.range 17) (m) (d : ℝ) : HasInt volume (fun x : Sh L × Sh L =>
      ⟪Y b (i / 3) m (dir x.1.2), u i x.1⟫ * (⟪Y b (j / 3) m (dir x.2.2), u j x.2⟫ * hat (4 * τ[x] + d))) (corr (W b m i) (W b m j) d) := by
    have := hY b (Finset.mem_range.1 hb); have := hW b hb m i; have := hW b hb m j
    --> this✝¹ : ∀ (t m : ℕ), Continuous (Y b t m);  this✝ : Continuous (W b m i)
    --> this : Continuous (W b m j)
    refine ⟨intC (by fun_prop), ?_⟩
    --> ⊢ ∫ (x : Sh L × Sh L), … = corr (W b m i) (W b m j) d
    rw [corr, ← (hasC (X := Box L × Box L) _ (by fun_prop)).fubini.eq, ← (hasC (X := Sh L × Sh L) _ (by fun_prop)).fubini.fubini.eq]
    --> ⊢ ∫ (x : Box L) (y : G) (y_1 : Sh L), ⟪Y b (i / 3) m (dir ((x, y), y_1).1.2), u i ((x, y), y_1).1⟫ * (⟪Y b (j / 3) m (dir ((x, y), y_1).2.2), u j ((x, y), y_1).2⟫ * hat (4 * (tt ((x, y), y_1).2.1 - tt ((x, y), y_1).1.1) + d)) = ∫ (x : Box L) (y : Box L), W b m i (x, y).1 * W b m j (x, y).2 * hat (4 * (tt (x, y).2 - tt (x, y).1) + d)
    refine int_congr fun t => ?_
    --> t : Box L
    --> ⊢ ∫ (y : G) (y_1 : Sh L), ⟪Y b (i / 3) m (dir ((t, y), y_1).1.2), u i ((t, y), y_1).1⟫ * (⟪Y b (j / 3) m (dir ((t, y), y_1).2.2), u j ((t, y), y_1).2⟫ * hat (4 * (tt ((t, y), y_1).2.1 - tt ((t, y), y_1).1.1) + d)) = ∫ (y : Box L), W b m i (t, y).1 * W b m j (t, y).2 * hat (4 * (tt (t, y).2 - tt (t, y).1) + d)
    simp only [mul_assoc, integral_const_mul, integral_mul_const]
    --> ⊢ (∫ (a : G), ⟪Y b (i / 3) m (dir a), u i (t, a)⟫) * ∫ (a : Sh L), ⟪Y b (j / 3) m (dir a.2), u j a⟫ * hat (4 * (tt a.1 - tt t) + d) = W b m i t * ∫ (a : Box L), W b m j a * hat (4 * (tt a - tt t) + d)
    rw [← (hasC (X := Box L × G) _ (by fun_prop)).fubini.eq]; /-> ⊢ … * ∫ (x : Box L) (y : G), ⟪Y b (j / 3) m (dir (x, y).2), u j (x, y)⟫ * hat (4 * (tt (x, y).1 - tt t) + d) = … -/ simp only [integral_mul_const, W]
  refine ((HasInt.sum (.range 7) fun n _ => .sum (.range 35) fun d _ => (HasInt.sum (.range 17) fun b hb =>
    (HasInt.sum (mult b) fun m _ => k b hb m (17 - d)).mul (harm n (i / 3 + j / 3) b)).mul (cnt d * model i j d n)).congr (fun x => ?_) ?_).eq.symm
  --> x : Sh L × Sh L
  --> ⊢ ∑ i_1 ∈ Finset.range 7, ∑ i_2 ∈ Finset.range 35, cnt i_2 * model i j i_2 i_1 * ∑ i_3 ∈ Finset.range 17, harm i_1 (i / 3 + j / 3) i_3 * ∑ i_4 ∈ mult i_3, ⟪Y i_3 (i / 3) i_4 (dir x.1.2), u i x.1⟫ * (⟪Y i_3 (j / 3) i_4 (dir x.2.2), u j x.2⟫ * hat (4 * (tt x.2.1 - tt x.1.1) + (17 - ↑i_2))) = …
  · rw [Finset.sum_mul]; refine Finset.sum_congr rfl fun n hn => ?_
    --> n : ℕ;  hn : n ∈ Finset.range 7
    --> ⊢ ∑ i_1 ∈ Finset.range 35, cnt i_1 * model i j i_1 n * ∑ i_2 ∈ Finset.range 17, harm n (i / 3 + j / 3) i_2 * ∑ i_3 ∈ mult i_2, ⟪Y i_2 (i / 3) i_3 (dir x.1.2), u i x.1⟫ * (⟪Y i_2 (j / 3) i_3 (dir x.2.2), u j x.2⟫ * hat (4 * (tt x.2.1 - tt x.1.1) + (17 - ↑i_1))) = … * (ell u i x.1 x.2 * ell u j x.2 x.1)
    rw [mul_assoc (modelC _ _ _ _), ell, ell, hadd n (Finset.mem_range.1 hn) _ (by omega) _ (by omega), modelC, Finset.sum_mul]
    --> ⊢ … = ∑ i_1 ∈ Finset.range 35, cnt i_1 * model i j i_1 n * hat (4 * (tt x.2.1 - tt x.1.1) + 17 - ↑i_1) * ∑ b ∈ Finset.range 17, harm n (i / 3 + j / 3) b * ∑ m ∈ mult b, ⟪Y b (i / 3) m (dir x.1.2), u i x.1⟫ * ⟪Y b (j / 3) m (dir x.2.2), u j x.2⟫
    simp only [Finset.mul_sum, add_sub_assoc]
    exact Finset.sum_congr rfl fun _ _ => Finset.sum_congr rfl fun _ _ => Finset.sum_congr rfl fun _ _ => by ring
  --> ⊢ ∑ i_1 ∈ Finset.range 7, ∑ i_2 ∈ Finset.range 35, cnt i_2 * model i j i_2 i_1 * ∑ i_3 ∈ Finset.range 17, harm i_1 (i / 3 + j / 3) i_3 * ∑ i_4 ∈ mult i_3, corr (W i_3 i_4 i) (W i_3 i_4 j) (17 - ↑i_2) = …
  · symm; simp only [blk, Finset.sum_mul, Finset.mul_sum]
    --> ⊢ ∑ x ∈ Finset.range 17, ∑ x_1 ∈ mult x, ∑ x_2 ∈ Finset.range 35, ∑ i_1 ∈ Finset.range 7, cnt x_2 * (harm i_1 (i / 3 + j / 3) x * model i j x_2 i_1 * corr (W x x_1 i) (W x x_1 j) (17 - ↑x_2)) = ∑ x ∈ Finset.range 7, ∑ x_1 ∈ Finset.range 35, ∑ x_2 ∈ Finset.range 17, ∑ i_1 ∈ mult x_2, cnt x_1 * model i j x_1 x * (harm x (i / 3 + j / 3) x_2 * corr (W x_2 i_1 i) (W x_2 i_1 j) (17 - ↑x_1))
    rw [sum_cyc, Finset.sum_comm (s := .range 7)]; refine Finset.sum_congr rfl fun _ _ => ?_
    --> x✝ : x✝¹ ∈ Finset.range 35
    --> ⊢ ∑ a ∈ Finset.range 17, ∑ b ∈ mult a, ∑ i_1 ∈ Finset.range 7, cnt x✝¹ * (harm i_1 (i / 3 + j / 3) a * model i j x✝¹ i_1 * corr (W a b i) (W a b j) (17 - ↑x✝¹)) = ∑ x ∈ Finset.range 7, ∑ x_1 ∈ Finset.range 17, ∑ i_1 ∈ mult x_1, cnt x✝¹ * model i j x✝¹ x * (harm x (i / 3 + j / 3) x_1 * corr (W x_1 i_1 i) (W x_1 i_1 j) (17 - ↑x✝¹))
    rw [sum_cyc]
    --> ⊢ ∑ c ∈ Finset.range 7, ∑ a ∈ Finset.range 17, ∑ b ∈ mult a, cnt x✝¹ * (harm c (i / 3 + j / 3) a * model i j x✝¹ c * …) = …
    exact Finset.sum_congr rfl fun _ _ => Finset.sum_congr rfl fun _ _ => Finset.sum_congr rfl fun _ _ => by ring

lemma av_rot (t : ℕ) (g : G) (p u : E) : ⟪av t (dir g) (rot g p), rot g u⟫ = if t = 0 then u 0 else p 1 * u 1 + p 2 * u 2 := by
  unfold av; split_ifs
  --> h✝ : t = 0  ⊢ ⟪dir g, (rot g) u⟫ = u.ofLp 0
  · simp
  --> h✝ : ¬t = 0  ⊢ ⟪tang (dir g) ((rot g) p), (rot g) u⟫ = p.ofLp 1 * u.ofLp 1 + p.ofLp 2 * u.ofLp 2
  · simp [tang, inner_sub_left, real_inner_smul_left]; rw [inner3]; /-> ⊢ p.ofLp 0 * u.ofLp 0 + p.ofLp 1 * u.ofLp 1 + p.ofLp 2 * u.ofLp 2 - p.ofLp 0 * u.ofLp 0 = … -/ ring
lemma zonal_av {t t' : ℕ} (ht : t < 2) (ht' : t' < 2) (h : G) (u v : E) : ∃ κ, |κ| ≤ ‖u‖ * ‖v‖ ∧ ∀ f : ℝ → ℝ, Continuous f →
    HasInt volume (fun g => f ⟪dir h, dir g⟫ * (⟪av t (dir h) (dir g), u⟫ * ⟪av t' (dir h) (dir g), v⟫))
      (if t = t' then κ / (1 + t) * avg fun z => sg (t + t') z * f z else 0) := by
  obtain ⟨u, rfl⟩ := (rot h).surjective u
  --> ⊢ ∃ κ, |κ| ≤ ‖(rot h) u‖ * ‖v‖ ∧ ∀ (f : ℝ → ℝ), Continuous f → HasInt volume (fun g => f ⟪dir h, dir g⟫ * (⟪av t (dir h) (dir g), (rot h) u⟫ * ⟪av t' (dir h) (dir g), v⟫)) …
  obtain ⟨v, rfl⟩ := (rot h).surjective v
  --> ⊢ ∃ κ, |κ| ≤ ‖(rot h) u‖ * ‖(rot h) v‖ ∧ ∀ (f : ℝ → ℝ), Continuous f → HasInt volume (fun g => f ⟪dir h, dir g⟫ * (⟪av t (dir h) (dir g), (rot h) u⟫ * ⟪av t' (dir h) (dir g), (rot h) v⟫)) …
  refine ⟨if t = 0 then u 0 * v 0 else u 1 * v 1 + u 2 * v 2, ?_, fun f hf => .unrot h ?_⟩
  --> ⊢ |if t = 0 then u.ofLp 0 * v.ofLp 0 else u.ofLp 1 * v.ofLp 1 + u.ofLp 2 * v.ofLp 2| ≤ ‖(rot h) u‖ * ‖(rot h) v‖
  · have h1 := abs_le.1 (abs_real_inner_le_norm u v); have h2 := abs_le.1 (abs_real_inner_le_norm u (rot (refl (ev 0)) v))
    --> h1 : -(‖u‖ * ‖v‖) ≤ ⟪u, v⟫ ∧ ⟪u, v⟫ ≤ ‖u‖ * ‖v‖
    --> h2 : -(‖u‖ * ‖(rot (refl (ev 0))) v‖) ≤ ⟪u, (rot (refl (ev 0))) v⟫ ∧ ⟪u, (rot (refl (ev 0))) v⟫ ≤ ‖u‖ * ‖(rot (refl (ev 0))) v‖
    simp [inner3, refl_ev] at h1 h2 ⊢; rw [abs_le]; split_ifs <;> constructor <;> linarith [h1.1, h1.2, h2.1, h2.2]
  --> f : ℝ → ℝ;  hf : Continuous f
  --> ⊢ HasInt volume (fun g => f ⟪dir h, dir (h * g)⟫ * (⟪av t (dir h) (dir (h * g)), (rot h) u⟫ * ⟪av t' (dir h) (dir (h * g)), (rot h) v⟫)) (if t = t' then (if t = 0 then u.ofLp 0 * v.ofLp 0 else u.ofLp 1 * v.ofLp 1 + u.ofLp 2 * v.ofLp 2) / (1 + ↑t) * avg fun z => sg (t + t') z * f z else 0)
  simp only [dir_mul, av_rot, dir_rot]
  --> ⊢ HasInt volume (fun g => f ((dir g).ofLp 0) * ((if t = 0 then u.ofLp 0 else (dir g).ofLp 1 * u.ofLp 1 + (dir g).ofLp 2 * u.ofLp 2) * if t' = 0 then v.ofLp 0 else (dir g).ofLp 1 * v.ofLp 1 + (dir g).ofLp 2 * v.ofLp 2)) …
  have o (a b : ℝ) := ((zonal_odd hf (i := 1) (by decide)).mul a).add ((zonal_odd hf (i := 2) (by decide)).mul b)
  --> o : ∀ (a b : ℝ), HasInt volume (fun x => a * (f ((dir x).ofLp 0) * (dir x).ofLp 1) + b * (f ((dir x).ofLp 0) * (dir x).ofLp 2)) (a * 0 + b * 0)
  interval_cases t <;> interval_cases t'
  --> ht ht' : 0 < 2
  --> ⊢ HasInt volume (fun g => f ((dir g).ofLp 0) * ((if 0 = 0 then u.ofLp 0 else …) * if 0 = 0 then v.ofLp 0 else …)) (if 0 = 0 then (if 0 = 0 then u.ofLp 0 * v.ofLp 0 else …) / (1 + ↑0) * avg fun z => sg (0 + 0) z * f z else 0)
  · exact ((zonal' hf).mul (u 0 * v 0)).congr (fun g => by simp; ring) (by simp [sg])
  --> ht : 0 < 2;  ht' : 1 < 2
  --> ⊢ HasInt volume (fun g => f ((dir g).ofLp 0) * ((if 0 = 0 then u.ofLp 0 else …) * if 1 = 0 then v.ofLp 0 else …)) (if 0 = 1 then (if 0 = 0 then u.ofLp 0 * v.ofLp 0 else …) / (1 + ↑0) * avg fun z => sg (0 + 1) z * f z else 0)
  · exact (o (u 0 * v 1) (u 0 * v 2)).congr (fun g => by simp; ring) (by simp)
  --> ht : 1 < 2;  ht' : 0 < 2
  --> ⊢ HasInt volume (fun g => f ((dir g).ofLp 0) * ((if 1 = 0 then u.ofLp 0 else …) * if 0 = 0 then v.ofLp 0 else …)) (if 1 = 0 then (if 1 = 0 then u.ofLp 0 * v.ofLp 0 else …) / (1 + ↑1) * avg fun z => sg (1 + 0) z * f z else 0)
  · exact (o (u 1 * v 0) (u 2 * v 0)).congr (fun g => by simp; ring) (by simp)
  --> ht ht' : 1 < 2
  --> ⊢ HasInt volume (fun g => f ((dir g).ofLp 0) * ((if 1 = 0 then u.ofLp 0 else …) * if 1 = 0 then v.ofLp 0 else …)) (if 1 = 1 then (if 1 = 0 then u.ofLp 0 * v.ofLp 0 else …) / (1 + ↑1) * avg fun z => sg (1 + 1) z * f z else 0)
  · exact ((((zonal_sq hf).1.mul (u 1 * v 1)).add ((zonal_sq hf).2.mul (u 2 * v 2))).add ((hasG_odd (fun g => f (dir g 0) * dir g 1 * dir g 2) (by fun_prop)
      (refl (ev 1)) fun g => by simp [refl_ev]).mul (u 1 * v 2 + u 2 * v 1))).congr (fun g => by simp; ring) (by simp [sg]; /-> ⊢ u.ofLp 1 * v.ofLp 1 * ((avg fun z => (1 - z ^ 2) * f z) / 2) + u.ofLp 2 * v.ofLp 2 * ((avg fun z => (1 - z ^ 2) * f z) / 2) = (u.ofLp 1 * v.ofLp 1 + u.ofLp 2 * v.ofLp 2) / (1 + 1) * avg fun z => (1 - z ^ 2) * f z -/ ring)
lemma av_norm {t t' : ℕ} (ht : t < 2) (ht' : t' < 2) (g h : G) : ‖av t (dir g) (dir h)‖ * ‖av t' (dir h) (dir g)‖ ≤ sg (t + t') ⟪dir g, dir h⟫ := by
  have k {t : ℕ} (ht : t < 2) (g h : G) : ‖av t (dir g) (dir h)‖ ^ 2 = 1 - t * ⟪dir g, dir h⟫ ^ 2 := by
    interval_cases t <;> simp [av, tang, norm_sub_sq_real, inner_smul_right, norm_smul, real_inner_comm (dir g)]; /-> ht : 1 < 2  ⊢ 1 - 2 * (⟪dir g, dir h⟫ * ⟪dir g, dir h⟫) + ⟪dir g, dir h⟫ ^ 2 = 1 - ⟪dir g, dir h⟫ ^ 2 -/ ring
  have h1 := k ht' h g; rw [real_inner_comm] at h1
  --> h1 : ‖av t' (dir h) (dir g)‖ ^ 2 = 1 - ↑t' * ⟪dir g, dir h⟫ ^ 2
  unfold sg; push_cast; /-> ⊢ ‖av t (dir g) (dir h)‖ * ‖av t' (dir h) (dir g)‖ ≤ 1 - (↑t + ↑t') / 2 * ⟪dir g, dir h⟫ ^ 2 -/ linarith [k ht g h, sq_nonneg (‖av t (dir g) (dir h)‖ - ‖av t' (dir h) (dir g)‖)]

structure Channels (Φ : ℕ → ℝ → ℝ → ℝ) : Prop where
  cont : ∀ i, Continuous fun x : ℝ × ℝ => Φ i x.1 x.2
  dirc : ∀ i < 6, ∀ j < 6, i / 3 = j / 3 → Bnd (fun t z => sg (i / 3 + j / 3) z * (Φ i t z * Φ j t z)) ((1 + (i / 3 : ℕ)) * direct i j)
  exch : ∀ i < 6, ∀ j < 6, Bnd (fun t z => sg (i / 3 + j / 3) z * |Φ i t z * Φ j (-t) z - ∑ n ∈ .range 7, modelC i j n t * z ^ n|) (excess i j)
variable {Φ : ℕ → ℝ → ℝ → ℝ}
lemma direct_le (H : Channels Φ) (x : Sh L) (u : ℕ → E) (B : ℕ → ℕ → ℝ) (hB : ∀ i ∈ Finset.range 6, ∀ j ∈ Finset.range 6, ‖u i‖ * ‖u j‖ ≤ B i j) :
    ∫ y : Sh L, (∑ i ∈ .range 6, Φ i (tt y.1 - tt x.1) ⟪dir x.2, dir y.2⟫ * ⟪av (i / 3) (dir x.2) (dir y.2), u i⟫) ^ 2 ≤
      ∑ i ∈ .range 6, ∑ j ∈ .range 6, direct i j * B i j := by
  have hc := H.cont
  --> hc : ∀ (i : ℕ), Continuous fun x => Φ i x.1 x.2
  have key (i) (hi : i ∈ Finset.range 6) (j) (hj : j ∈ Finset.range 6) : ∃ q v, HasInt volume q v ∧ v ≤ direct i j * B i j ∧ ∀ t : ℝ, HasInt volume
      (fun g => Φ i t ⟪dir x.2, dir g⟫ * Φ j t ⟪dir x.2, dir g⟫ * (⟪av (i / 3) (dir x.2) (dir g), u i⟫ * ⟪av (j / 3) (dir x.2) (dir g), u j⟫)) (q t) := by
    have hB := hB i hi j hj
    --> hB : ‖u i‖ * ‖u j‖ ≤ B i j
    rw [Finset.mem_range] at hi hj
    --> hi : i < 6;  hj : j < 6
    obtain ⟨κ, h1, h2⟩ := zonal_av (t := i / 3) (t' := j / 3) (by omega) (by omega) x.2 (u i) (u j)
    --> κ : ℝ;  h1 : |κ| ≤ ‖u i‖ * ‖u j‖
    --> h2 : ∀ (f : ℝ → ℝ), Continuous f → HasInt volume (fun g => f ⟪dir x.2, dir g⟫ * (⟪av (i / 3) (dir x.2) (dir g), u i⟫ * ⟪av (j / 3) (dir x.2) (dir g), u j⟫)) (if i / 3 = j / 3 then κ / (1 + ↑(i / 3)) * avg fun z => sg (i / 3 + j / 3) z * f z else 0)
    replace h2 := fun t => h2 (fun z => Φ i t z * Φ j t z) (by fun_prop)
    --> h2 : ∀ (t : ℝ), HasInt volume (fun g => Φ i t ⟪dir x.2, dir g⟫ * Φ j t ⟪dir x.2, dir g⟫ * …) (if i / 3 = j / 3 then κ / (1 + ↑(i / 3)) * avg fun z => sg (i / 3 + j / 3) z * (Φ i t z * Φ j t z) else 0)
    by_cases h : i / 3 = j / 3
    --> h : i / 3 = j / 3
    · simp only [if_pos h] at h2
      --> h2 : ∀ (t : ℝ), HasInt volume … (κ / (1 + ↑(i / 3)) * …)
      obtain ⟨v, h3, h4⟩ := H.dirc i hi j hj h
      --> v : ℝ
      --> h3 : HasInt volume (fun t => avg ((fun t z => sg (i / 3 + j / 3) z * (Φ i t z * Φ j t z)) t)) v
      --> h4 : |v| ≤ (1 + ↑(i / 3)) * direct i j
      refine ⟨_, _, h3.mul _, ?_, h2⟩
      --> ⊢ κ / (1 + ↑(i / 3)) * v ≤ direct i j * B i j
      rw [div_mul_eq_mul_div, div_le_iff₀ (by positivity)]
      --> ⊢ κ * v ≤ direct i j * B i j * (1 + ↑(i / 3))
      exact (le_abs_self _).trans (by rw [abs_mul]; /-> ⊢ |κ| * |v| ≤ direct i j * B i j * (1 + ↑(i / 3)) -/ exact (mul_le_mul (h1.trans hB) h4 (abs_nonneg _) (le_trans (by positivity) hB)).trans_eq (by ring))
    --> h : ¬i / 3 = j / 3
    · simp only [if_neg h] at h2
      --> h2 : ∀ (t : ℝ), HasInt volume … 0
      exact ⟨fun _ => 0, 0, ⟨integrable_zero _ _ _, by simp⟩, by rw [direct, if_neg h, zero_mul], h2⟩
  choose! q v h1 h2 h3 using key
  --> q : ℕ → ℕ → ℝ → ℝ;  v : ℕ → ℕ → ℝ
  --> h1 : ∀ i ∈ Finset.range 6, ∀ j ∈ Finset.range 6, HasInt volume (q i j) (v i j)
  --> h2 : ∀ i ∈ Finset.range 6, ∀ j ∈ Finset.range 6, v i j ≤ direct i j * B i j
  --> h3 : ∀ i ∈ Finset.range 6, ∀ j ∈ Finset.range 6, ∀ (t : ℝ), HasInt volume (fun g => Φ i t ⟪dir x.2, dir g⟫ * Φ j t ⟪dir x.2, dir g⟫ * (⟪av (i / 3) (dir x.2) (dir g), u i⟫ * ⟪av (j / 3) (dir x.2) (dir g), u j⟫)) (q i j t)
  refine le_trans ?_ (Finset.sum_le_sum fun i hi => Finset.sum_le_sum (h2 i hi))
  --> ⊢ … ≤ ∑ i ∈ Finset.range 6, ∑ i_1 ∈ Finset.range 6, v i i_1
  refine boxG_le (f := fun t g => (∑ i ∈ .range 6, Φ i (t - tt x.1) ⟪dir x.2, dir g⟫ * ⟪av (i / 3) (dir x.2) (dir g), u i⟫) ^ 2)
    ((HasInt.sum _ fun i hi => .sum _ (h1 i hi)).comp (measurePreserving_sub_right volume (tt x.1)))
    (fun t => (HasInt.sum _ fun i hi => .sum _ fun j hj => h3 i hi j hj _).congr (fun g => ?_) rfl) (fun _ _ => sq_nonneg _) (by fun_prop)
  --> t : ℝ;  g : G
  --> ⊢ ∑ i ∈ Finset.range 6, ∑ i_1 ∈ Finset.range 6, Φ i (t - tt x.1) ⟪dir x.2, dir g⟫ * Φ i_1 (t - tt x.1) ⟪dir x.2, dir g⟫ * (⟪av (i / 3) (dir x.2) (dir g), u i⟫ * ⟪av (i_1 / 3) (dir x.2) (dir g), u i_1⟫) = (∑ i ∈ Finset.range 6, Φ i (t - tt x.1) ⟪dir x.2, dir g⟫ * ⟪av (i / 3) (dir x.2) (dir g), u i⟫) ^ 2
  rw [pow_two, Finset.sum_mul_sum]; /-> ⊢ … = ∑ i ∈ Finset.range 6, ∑ j ∈ Finset.range 6, … * (Φ j (t - tt x.1) ⟪dir x.2, dir g⟫ * ⟪av (j / 3) (dir x.2) (dir g), u j⟫) -/ exact Finset.sum_congr rfl fun _ _ => Finset.sum_congr rfl fun _ _ => by ring
lemma row_le {f : ℝ → ℝ → ℝ} {B : ℝ} (H : Bnd f B) (hc : Continuous fun x : ℝ × ℝ => f x.1 x.2) (h0 : ∀ t z, |z| ≤ 1 → 0 ≤ f t z) {u : Sh L → E} (hu : Continuous u) :
    ∃ v ≤ B * ∫ x, ‖u x‖ ^ 2, HasInt volume (fun x : Sh L × Sh L => f τ[x] z[x] * ‖u x.1‖ ^ 2) v := by
  obtain ⟨v, h1, h2⟩ := H
  --> v : ℝ;  h1 : HasInt volume (fun t => avg (f t)) v;  h2 : |v| ≤ B
  have h := hasC fun x : Sh L × Sh L => f τ[x] z[x] * ‖u x.1‖ ^ 2
  --> h : HasInt volume (fun x => f (tt x.2.1 - tt x.1.1) ⟪dir x.1.2, dir x.2.2⟫ * ‖u x.1‖ ^ 2) (∫ (g : Sh L × Sh L), f (tt g.2.1 - tt g.1.1) ⟪dir g.1.2, dir g.2.2⟫ * ‖u g.1‖ ^ 2)
  refine ⟨_, h.fubini.le ((hasC fun x => ‖u x‖ ^ 2).mul B) fun x => ?_, h⟩
  --> x : Sh L
  --> ⊢ ∫ (y : Sh L), f (tt (x, y).2.1 - tt (x, y).1.1) ⟪dir (x, y).1.2, dir (x, y).2.2⟫ * ‖u (x, y).1‖ ^ 2 ≤ B * ‖u x‖ ^ 2
  dsimp only; rw [integral_mul_const]; gcongr
  --> ⊢ ∫ (a : Sh L), f (tt a.1 - tt x.1) ⟪dir x.2, dir a.2⟫ ≤ B
  exact (boxG_le (f := fun t g => f (t - tt x.1) ⟪dir x.2, dir g⟫) (h1.comp (measurePreserving_sub_right volume (tt x.1))) (fun t => zonal (by fun_prop) (norm_dir _))
    (fun t g => h0 _ _ (unit_inner (norm_dir _) (norm_dir _))) (by fun_prop)).trans (abs_le.1 h2).2

theorem exchange (F : Facts) (H : Channels Φ) {u : ℕ → Sh L → E} (hu : ∀ i, Continuous (u i)) (h0 : ∀ i t w, ∫ g, ⟪cross (u i (t, g)) (dir g), w⟫ = 0)
    {Y : Sh L × Sh L → ℝ} (hY : Continuous Y) (hs : ∀ x y, Y (y, x) = -Y (x, y))
    (hd : ∀ i x, ∫ y, Φ i (tt y.1 - tt x.1) ⟪dir x.2, dir y.2⟫ * Y (x, y) * ell u i x y = ‖u i x‖ ^ 2) :
    2 * ∑ i ∈ .range 6, ∫ x, ‖u i x‖ ^ 2 ≤ ∫ x, Y x ^ 2 := by
  have hc := H.cont
  --> hc : ∀ (i : ℕ), Continuous fun x => Φ i x.1 x.2
  have ha := fun i hi => F.2.2.2.2.2.2.2.1.1 i (Finset.mem_range.1 hi)
  --> ha : ∀ i ∈ Finset.range 6, 0 ≤ allow i ∧ 0 < weight i ∧ ∑ j ∈ Finset.range 6, (direct i j + excess i j + (direct j i + excess j i)) / 2 * weight j / weight i + allow i ≤ 1
  let R := Finset.range 6
  let N := fun i => ∫ x, ‖u i x‖ ^ 2
  let w := fun i j => weight j / weight i / 2
  have hw (i) (hi : i ∈ R) (j) (hj : j ∈ R) : 0 ≤ w i j ∧ ∀ a b : ℝ, a * b ≤ w i j * a ^ 2 + w j i * b ^ 2 := by
    have := (ha i hi).2.1; have := (ha j hj).2.1
    --> this✝ : 0 < weight i;  this : 0 < weight j
    exact ⟨by positivity, fun a b => by simp only [w]; field_simp; /-> a b : ℝ  ⊢ a * b * weight j * weight i * 2 ≤ a ^ 2 * weight j ^ 2 + b ^ 2 * weight i ^ 2 -/ linarith [sq_nonneg (a * weight j - b * weight i)]⟩
  have hN (i) : HasInt volume (fun x => ‖u i x‖ ^ 2) (N i) := hasC _
  have he (i) : Continuous fun x : Sh L × Sh L => ell u i x.1 x.2 := by unfold ell; /-> ⊢ Continuous fun x => ⟪av (i / 3) (dir x.1.2) (dir x.2.2), u i x.1⟫ -/ fun_prop
  have he' (i) : Continuous fun x : Sh L × Sh L => ell u i x.2 x.1 := by unfold ell; /-> ⊢ Continuous fun x => ⟪av (i / 3) (dir x.2.2) (dir x.1.2), u i x.2⟫ -/ fun_prop
  let g := fun x : Sh L × Sh L => ∑ i ∈ R, Φ i τ[x] z[x] * ell u i x.1 x.2
  have k1 := hasC (fun x => g x ^ 2) (by unfold g ell; /-> ⊢ Continuous fun x => (∑ i ∈ R, Φ i (tt x.2.1 - tt x.1.1) ⟪dir x.1.2, dir x.2.2⟫ * ⟪av (i / 3) (dir x.1.2) (dir x.2.2), u i x.1⟫) ^ 2 -/ fun_prop)
  --> k1 : HasInt volume (fun x => g x ^ 2) (∫ (g_1 : Sh L × Sh L), g g_1 ^ 2)
  have b1 := k1.fubini.le (HasInt.sum R fun i _ => .sum R fun j _ => (((hN i).mul (w i j)).add ((hN j).mul (w j i))).mul (direct i j))
    fun x => direct_le H x (u · x) _ fun i hi j hj => (hw i hi j hj).2 _ _
  --> b1 : ∫ (g_1 : Sh L × Sh L), g g_1 ^ 2 ≤ ∑ i ∈ R, ∑ i_1 ∈ R, direct i i_1 * (w i i_1 * N i + w i_1 i * N i_1)
  have k2 (i j) := hasC (fun x : Sh L × Sh L => Φ i τ[x] z[x] * Φ j (-τ[x]) z[x] * (ell u i x.1 x.2 * ell u j x.2 x.1)) (by unfold ell; /-> i j : ℕ  ⊢ Continuous fun x => Φ i (tt x.2.1 - tt x.1.1) ⟪dir x.1.2, dir x.2.2⟫ * Φ j (-(tt x.2.1 - tt x.1.1)) ⟪dir x.1.2, dir x.2.2⟫ * (⟪av (i / 3) (dir x.1.2) (dir x.2.2), u i x.1⟫ * ⟪av (j / 3) (dir x.2.2) (dir x.1.2), u j x.2⟫) -/ fun_prop)
  --> k2 : ∀ (i j : ℕ), HasInt volume (fun x => Φ i (tt x.2.1 - tt x.1.1) ⟪dir x.1.2, dir x.2.2⟫ * Φ j (-(tt x.2.1 - tt x.1.1)) ⟪dir x.1.2, dir x.2.2⟫ * (ell u i x.1 x.2 * ell u j x.2 x.1)) (∫ (g : Sh L × Sh L), Φ i (tt g.2.1 - tt g.1.1) ⟪dir g.1.2, dir g.2.2⟫ * Φ j (-(tt g.2.1 - tt g.1.1)) ⟪dir g.1.2, dir g.2.2⟫ * (ell u i g.1 g.2 * ell u j g.2 g.1))
  have b2 (i) (hi : i ∈ R) (j) (hj : j ∈ R) : (∫ x : Sh L × Sh L, (∑ n ∈ .range 7, modelC i j n τ[x] * z[x] ^ n) * (ell u i x.1 x.2 * ell u j x.2 x.1)) -
      ∫ x : Sh L × Sh L, Φ i τ[x] z[x] * Φ j (-τ[x]) z[x] * (ell u i x.1 x.2 * ell u j x.2 x.1) ≤ excess i j * (w i j * N i + w j i * N j) := by
    have hi' := Finset.mem_range.1 hi; have hj' := Finset.mem_range.1 hj
    --> hi' : i < 6;  hj' : j < 6
    let f := fun t z => sg (i / 3 + j / 3) z * |Φ i t z * Φ j (-t) z - ∑ n ∈ .range 7, modelC i j n t * z ^ n|
    have f0 (t z) (hz : |z| ≤ 1) : 0 ≤ f t z := mul_nonneg (sg_bd hi' hj' hz).1 (abs_nonneg _)
    obtain ⟨v, e1, e2⟩ := H.exch i hi' j hj'
    --> v : ℝ
    --> e1 : HasInt volume (fun t => avg ((fun t z => sg (i / 3 + j / 3) z * |Φ i t z * Φ j (-t) z - ∑ n ∈ Finset.range 7, modelC i j n t * z ^ n|) t)) v
    --> e2 : |v| ≤ excess i j
    obtain ⟨a, a1, a2⟩ := row_le (f := f) ⟨v, e1, e2⟩ (by fun_prop) f0 (hu i)
    --> a : ℝ;  a1 : a ≤ excess i j * ∫ (x : Sh L), ‖u i x‖ ^ 2
    --> a2 : HasInt volume (fun x => f (tt x.2.1 - tt x.1.1) ⟪dir x.1.2, dir x.2.2⟫ * ‖u i x.1‖ ^ 2) a
    obtain ⟨b, c1, c2⟩ := row_le (f := fun t => f (-t)) ⟨v, e1.comp (Measure.measurePreserving_neg _), e2⟩ (by unfold f; fun_prop) (fun t => f0 _) (hu j)
    --> b : ℝ;  c1 : b ≤ excess i j * ∫ (x : Sh L), ‖u j x‖ ^ 2
    --> c2 : HasInt volume (fun x => f (-(tt x.2.1 - tt x.1.1)) ⟪dir x.1.2, dir x.2.2⟫ * ‖u j x.1‖ ^ 2) b
    refine (((hasC _ (by unfold ell; fun_prop)).sub (k2 i j)).le ((a2.mul (w i j)).add (c2.swap.mul (w j i))) fun x => ?_).trans ?_
    swap
    --> ⊢ w i j * a + w j i * b ≤ excess i j * (w i j * N i + w j i * N j)
    · linarith [mul_le_mul_of_nonneg_left a1 (hw i hi j hj).1, mul_le_mul_of_nonneg_left c1 (hw j hj i hi).1]
    --> x : Sh L × Sh L
    --> ⊢ … - … ≤ w i j * (f (tt x.2.1 - tt x.1.1) ⟪dir x.1.2, dir x.2.2⟫ * ‖u i x.1‖ ^ 2) + w j i * (f (-(tt (x.2, x.1).2.1 - tt (x.2, x.1).1.1)) ⟪dir (x.2, x.1).1.2, dir (x.2, x.1).2.2⟫ * ‖u j (x.2, x.1).1‖ ^ 2)
    dsimp only; rw [real_inner_comm (dir x.1.2) (dir x.2.2), neg_sub (tt x.1.1), ← sub_mul]
    --> ⊢ (∑ n ∈ Finset.range 7, … - …) * (ell u i x.1 x.2 * ell u j x.2 x.1) ≤ … + w j i * (f (tt x.2.1 - tt x.1.1) ⟪dir x.1.2, dir x.2.2⟫ * ‖u j x.2‖ ^ 2)
    have p1 := av_norm (t := i / 3) (t' := j / 3) (by omega) (by omega) x.1.2 x.2.2
    --> p1 : ‖av (i / 3) (dir x.1.2) (dir x.2.2)‖ * ‖av (j / 3) (dir x.2.2) (dir x.1.2)‖ ≤ sg (i / 3 + j / 3) ⟪dir x.1.2, dir x.2.2⟫
    have p2 : |ell u i x.1 x.2 * ell u j x.2 x.1| ≤ sg (i / 3 + j / 3) z[x] * (w i j * ‖u i x.1‖ ^ 2 + w j i * ‖u j x.2‖ ^ 2) := by
      rw [abs_mul]; refine (mul_le_mul (abs_real_inner_le_norm _ _) (abs_real_inner_le_norm _ _) (abs_nonneg _) (by positivity)).trans ?_
      --> ⊢ ‖av (i / 3) (dir x.1.2) (dir x.2.2)‖ * ‖u i x.1‖ * (‖av (j / 3) (dir x.2.2) (dir x.1.2)‖ * ‖u j x.2‖) ≤ …
      rw [mul_mul_mul_comm]; /-> ⊢ … * … * (‖u i x.1‖ * ‖u j x.2‖) ≤ … -/ exact mul_le_mul p1 ((hw i hi j hj).2 _ _) (by positivity) (le_trans (by positivity) p1)
    refine (le_abs_self _).trans ?_
    --> ⊢ |(∑ n ∈ Finset.range 7, modelC i j n (tt x.2.1 - tt x.1.1) * ⟪dir x.1.2, dir x.2.2⟫ ^ n - Φ i (tt x.2.1 - tt x.1.1) ⟪dir x.1.2, dir x.2.2⟫ * Φ j (-(tt x.2.1 - tt x.1.1)) ⟪dir x.1.2, dir x.2.2⟫) * (ell u i x.1 x.2 * ell u j x.2 x.1)| ≤ w i j * (f (tt x.2.1 - tt x.1.1) ⟪dir x.1.2, dir x.2.2⟫ * ‖u i x.1‖ ^ 2) + w j i * (f (tt x.2.1 - tt x.1.1) ⟪dir x.1.2, dir x.2.2⟫ * ‖u j x.2‖ ^ 2)
    rw [abs_mul, abs_sub_comm]; /-> ⊢ |… - ∑ n ∈ Finset.range 7, modelC i j n (tt x.2.1 - tt x.1.1) * ⟪dir x.1.2, dir x.2.2⟫ ^ n| * |ell u i x.1 x.2 * ell u j x.2 x.1| ≤ … -/ exact (mul_le_mul_of_nonneg_left p2 (abs_nonneg _)).trans_eq (by simp only [f]; ring)
  have k3 (i) : HasInt volume (fun x : Sh L × Sh L => Φ i τ[x] z[x] * ell u i x.1 x.2 * Y x) (N i) := by
    have h := hasC (fun x : Sh L × Sh L => Φ i τ[x] z[x] * Y x * ell u i x.1 x.2) (by unfold ell; /-> ⊢ Continuous fun x => … * Y x * ⟪av (i / 3) (dir x.1.2) (dir x.2.2), u i x.1⟫ -/ fun_prop)
    --> h : HasInt volume (fun x => Φ i (tt x.2.1 - tt x.1.1) ⟪dir x.1.2, dir x.2.2⟫ * Y x * ell u i x.1 x.2) (∫ (g : Sh L × Sh L), Φ i (tt g.2.1 - tt g.1.1) ⟪dir g.1.2, dir g.2.2⟫ * Y g * ell u i g.1 g.2)
    exact h.congr (fun _ => by ring) (h.fubini.unique (hN i) (hd i))
  have k4 := (k1.sub (HasInt.sum R fun i _ => .sum R fun j _ => k2 i j)).sub ((HasInt.sum R fun i _ => k3 i).mul 2)
  replace k4 := k4.congr (g := fun x => g x ^ 2 - g x * g (x.2, x.1) - 2 * (g x * Y x)) (fun x => by
    --> x : Sh L × Sh L
    --> ⊢ g x ^ 2 - ∑ i ∈ R, ∑ i_1 ∈ R, Φ i (tt x.2.1 - tt x.1.1) ⟪dir x.1.2, dir x.2.2⟫ * Φ i_1 (-(tt x.2.1 - tt x.1.1)) ⟪dir x.1.2, dir x.2.2⟫ * (ell u i x.1 x.2 * ell u i_1 x.2 x.1) - 2 * ∑ i ∈ R, Φ i (tt x.2.1 - tt x.1.1) ⟪dir x.1.2, dir x.2.2⟫ * ell u i x.1 x.2 * Y x = g x ^ 2 - g x * g (x.2, x.1) - 2 * (g x * Y x)
    congr 2
    --> ⊢ … = g x * g (x.2, x.1)
    · simp only [g, Finset.sum_mul_sum, neg_sub, real_inner_comm (dir x.1.2) (dir x.2.2)]
      --> ⊢ ∑ x_1 ∈ R, ∑ x_2 ∈ R, Φ x_1 (tt x.2.1 - tt x.1.1) ⟪dir x.1.2, dir x.2.2⟫ * Φ x_2 (tt x.1.1 - tt x.2.1) ⟪dir x.1.2, dir x.2.2⟫ * (ell u x_1 x.1 x.2 * ell u x_2 x.2 x.1) = ∑ i ∈ R, ∑ j ∈ R, … * ell u i x.1 x.2 * (Φ j (tt x.1.1 - tt x.2.1) ⟪dir x.1.2, dir x.2.2⟫ * ell u j x.2 x.1)
      exact Finset.sum_congr rfl fun _ _ => Finset.sum_congr rfl fun _ _ => by ring
    --> ⊢ ∑ i ∈ R, Φ i (tt x.2.1 - tt x.1.1) ⟪dir x.1.2, dir x.2.2⟫ * ell u i x.1 x.2 * Y x = g x * Y x
    · exact (Finset.sum_mul _ _ _).symm) rfl
  --> k4 : HasInt volume (fun x => g x ^ 2 - g x * g (x.2, x.1) - 2 * (g x * Y x)) (((∫ (g_1 : Sh L × Sh L), g g_1 ^ 2) - ∑ i ∈ R, ∑ i_1 ∈ R, ∫ (g : Sh L × Sh L), Φ i (tt g.2.1 - tt g.1.1) ⟪dir g.1.2, dir g.2.2⟫ * Φ i_1 (-(tt g.2.1 - tt g.1.1)) ⟪dir g.1.2, dir g.2.2⟫ * (ell u i g.1 g.2 * ell u i_1 g.2 g.1)) - 2 * ∑ i ∈ R, N i)
  have b3 := ((hasC fun x => Y x ^ 2).add (k4.add k4.swap)).nonneg fun ⟨x, y⟩ => by
    --> x✝ : Sh L × Sh L;  x y : Sh L
    --> ⊢ 0 ≤ Y (x, y) ^ 2 + (g (x, y) ^ 2 - g (x, y) * g ((x, y).2, (x, y).1) - 2 * (g (x, y) * Y (x, y)) + (g ((x, y).2, (x, y).1) ^ 2 - g ((x, y).2, (x, y).1) * g (((x, y).2, (x, y).1).2, ((x, y).2, (x, y).1).1) - 2 * (g ((x, y).2, (x, y).1) * Y ((x, y).2, (x, y).1))))
    dsimp only; rw [hs x y]; /-> ⊢ 0 ≤ Y (x, y) ^ 2 + (g (x, y) ^ 2 - g (x, y) * g (y, x) - 2 * (g (x, y) * Y (x, y)) + (g (y, x) ^ 2 - g (y, x) * g (x, y) - 2 * (g (y, x) * -Y (x, y)))) -/ linarith [sq_nonneg (Y (x, y) - g (x, y) + g (y, x))]
  have b4 := model_ineq F hu h0
  --> b4 : 0 ≤ ∑ i ∈ Finset.range 6, ((∑ j ∈ Finset.range 6, ∫ (x : Sh L × Sh L), (∑ n ∈ Finset.range 7, modelC i j n (tt x.2.1 - tt x.1.1) * ⟪dir x.1.2, dir x.2.2⟫ ^ n) * (ell u i x.1 x.2 * ell u j x.2 x.1)) + allow i * ∫ (x : Sh L), ‖u i x‖ ^ 2)
  have b5 := Finset.sum_le_sum fun i hi => Finset.sum_le_sum (b2 i hi)
  --> b5 : ∑ i ∈ R, ∑ i_1 ∈ R, ((∫ (x : Sh L × Sh L), (∑ n ∈ Finset.range 7, modelC i i_1 n (tt x.2.1 - tt x.1.1) * ⟪dir x.1.2, dir x.2.2⟫ ^ n) * (ell u i x.1 x.2 * ell u i_1 x.2 x.1)) - ∫ (x : Sh L × Sh L), Φ i (tt x.2.1 - tt x.1.1) ⟪dir x.1.2, dir x.2.2⟫ * Φ i_1 (-(tt x.2.1 - tt x.1.1)) ⟪dir x.1.2, dir x.2.2⟫ * (ell u i x.1 x.2 * ell u i_1 x.2 x.1)) ≤ ∑ i ∈ R, ∑ i_1 ∈ R, excess i i_1 * (w i i_1 * N i + w i_1 i * N i_1)
  have b6 : ∑ i ∈ R, ∑ j ∈ R, direct i j * (w i j * N i + w j i * N j) + ∑ i ∈ R, ∑ j ∈ R, excess i j * (w i j * N i + w j i * N j) + ∑ i ∈ R, allow i * N i ≤ ∑ i ∈ R, N i := by
    refine Eq.trans_le ?_ (Finset.sum_le_sum fun i hi => mul_le_of_le_one_left ((hN i).nonneg fun _ => sq_nonneg _) (ha i hi).2.2)
    --> ⊢ … = ∑ i ∈ R, (∑ j ∈ Finset.range 6, (direct i j + excess i j + (direct j i + excess j i)) / 2 * weight j / weight i + allow i) * N i
    simp only [R, w, Finset.sum_range_succ, Finset.sum_range_zero]; ring
  simp only [Finset.sum_add_distrib, Finset.sum_sub_distrib] at b4 b5
  --> b4 : 0 ≤ (∑ x ∈ Finset.range 6, ∑ j ∈ Finset.range 6, ∫ (x_1 : Sh L × Sh L), (∑ n ∈ Finset.range 7, modelC x j n (tt x_1.2.1 - tt x_1.1.1) * ⟪dir x_1.1.2, dir x_1.2.2⟫ ^ n) * (ell u x x_1.1 x_1.2 * ell u j x_1.2 x_1.1)) + ∑ x ∈ Finset.range 6, allow x * ∫ (x_1 : Sh L), ‖u x x_1‖ ^ 2
  --> b5 : (∑ x ∈ R, ∑ x_1 ∈ R, ∫ (x_2 : Sh L × Sh L), (∑ n ∈ Finset.range 7, modelC x x_1 n (tt x_2.2.1 - tt x_2.1.1) * ⟪dir x_2.1.2, dir x_2.2.2⟫ ^ n) * (ell u x x_2.1 x_2.2 * ell u x_1 x_2.2 x_2.1)) - ∑ x ∈ R, ∑ x_1 ∈ R, ∫ (x_2 : Sh L × Sh L), Φ x (tt x_2.2.1 - tt x_2.1.1) ⟪dir x_2.1.2, dir x_2.2.2⟫ * Φ x_1 (-(tt x_2.2.1 - tt x_2.1.1)) ⟪dir x_2.1.2, dir x_2.2.2⟫ * (ell u x x_2.1 x_2.2 * ell u x_1 x_2.2 x_2.1) ≤ …
  simp only [N, R] at b1 b3 b4 b5 b6
  --> b1 : ∫ (g_1 : Sh L × Sh L), g g_1 ^ 2 ≤ ∑ x ∈ Finset.range 6, ∑ x_1 ∈ Finset.range 6, direct x x_1 * ((w x x_1 * ∫ (x_2 : Sh L), ‖u x x_2‖ ^ 2) + w x_1 x * ∫ (x : Sh L), ‖u x_1 x‖ ^ 2)
  --> b5 : (∑ x ∈ Finset.range 6, ∑ x_1 ∈ Finset.range 6, …) - ∑ x ∈ Finset.range 6, ∑ x_1 ∈ Finset.range 6, … ≤ ∑ x ∈ Finset.range 6, ∑ x_1 ∈ Finset.range 6, excess x x_1 * ((w x x_1 * ∫ (x_2 : Sh L), ‖u x x_2‖ ^ 2) + w x_1 x * ∫ (x : Sh L), ‖u x_1 x‖ ^ 2)
  --> b6 : ∑ x ∈ Finset.range 6, ∑ x_1 ∈ Finset.range 6, direct x x_1 * ((w x x_1 * ∫ (x_2 : Sh L), ‖u x x_2‖ ^ 2) + w x_1 x * ∫ (x : Sh L), ‖u x_1 x‖ ^ 2) + ∑ x ∈ Finset.range 6, ∑ x_1 ∈ Finset.range 6, excess x x_1 * ((w x x_1 * ∫ (x_2 : Sh L), ‖u x x_2‖ ^ 2) + w x_1 x * ∫ (x : Sh L), ‖u x_1 x‖ ^ 2) + ∑ x ∈ Finset.range 6, allow x * ∫ (x_1 : Sh L), ‖u x x_1‖ ^ 2 ≤ ∑ x ∈ Finset.range 6, ∫ (x_1 : Sh L), ‖u x x_1‖ ^ 2
  linarith
end
end

section
/-! ### The channels as functions of the shape, and their integrals by cells -/
open Numerics
def yf (t z : ℝ) : ℝ := iv 0.5 (1 + exp t * (exp t + 2 * cs * z))
def vf (t z : ℝ) : ℝ := pot (yf t z) (yf (-t) z)
def Om (t z : ℝ) : ℝ := 1 - (vf t z + vf (-t) z)
def pre (t z : ℝ) : ℝ := yf t z * √(exp t ^ 3 * √(yf t z) * iv omLow (Om t z))
def fac (k : ℕ) (t z : ℝ) : ℝ := if k = 0 then pre t z else pre t z * (exp t * yf t z)
def Ph (i : ℕ) (t z : ℝ) : ℝ := fac (i / 3) t z * poly 0 i (1 - mu * yf t z) ((cs + exp t * z) * yf t z)
lemma yf_pos (t z : ℝ) : 0 < yf t z := by unfold yf iv; /-> ⊢ 0 < 1 / max (1 + rexp t * (rexp t + 2 * cs * z)) 0.5 -/ positivity
lemma Om_neg (t z : ℝ) : Om (-t) z = Om t z := by simp only [Om, neg_neg, add_comm]
section
variable {X : Type*} [TopologicalSpace X] {a b : X → ℝ} (ha : Continuous a) (hb : Continuous b)
include ha hb
@[fun_prop] lemma cont_yf : Continuous fun x => yf (a x) (b x) := (cont_iv (by norm_num)).comp (by fun_prop)
@[fun_prop] lemma cont_vf : Continuous fun x => vf (a x) (b x) := by unfold vf; /-> ⊢ Continuous[inst✝, _] fun x => pot (yf (a x) (b x)) (yf (-a x) (b x)) -/ fun_prop
@[fun_prop] lemma cont_Om : Continuous fun x => Om (a x) (b x) := by unfold Om; /-> ⊢ Continuous[inst✝, _] fun x => 1 - (vf (a x) (b x) + vf (-a x) (b x)) -/ fun_prop
end
structure Cell (a b : ℕ) (t z : ℝ) : Prop where
  lt : a < nCut
  t : Near t (tM a) (tR a)
  z : Near z (zM b) zR
lemma near_t {a : ℕ} {t : ℝ} (h : cut a ≤ t) (k : t ≤ cut (a + 1)) : Near t (tM a) (tR a) := by unfold tM tR; /-> ⊢ Near t ((cut a + cut (a + 1)) / 2) ((cut (a + 1) - cut a) / 2) -/ apply Near.of <;> linarith
def zc (b : ℕ) : ℝ := 2 * b / nZs - 1
lemma near_z {b : ℕ} {z : ℝ} (h : zc b ≤ z) (k : z ≤ zc (b + 1)) : Near z (zM b) zR :=
  .of (by convert h using 1; unfold zM zR zc; ring) (by convert k using 1; unfold zM zR zc; push_cast; /-> ⊢ (2 * ↑b + 1) / ↑nZs - 1 + 1 / ↑nZs = 2 * (↑b + 1) / ↑nZs - 1 -/ ring)
lemma near_poly {e x a b r q : ℝ} (h : Near e a r) (k : Near x b q) (i : ℕ) :
    Near (poly 0 i e x) (poly 0 i a b) (poly 1 i (|a| + r) (|b| + q) - poly 1 i |a| |b|) := by
  simp only [poly_eq, ← Finset.sum_sub_distrib]
  --> ⊢ Near (∑ a ∈ Finset.range 5, ∑ b ∈ Finset.range 3, phiK 0 i a b * (e ^ a * x ^ b)) (∑ a_1 ∈ Finset.range 5, ∑ b_1 ∈ Finset.range 3, phiK 0 i a_1 b_1 * (a ^ a_1 * b ^ b_1)) (∑ x ∈ Finset.range 5, ∑ x_1 ∈ Finset.range 3, (phiK 1 i x x_1 * ((|a| + r) ^ x * (|b| + q) ^ x_1) - phiK 1 i x x_1 * (|a| ^ x * |b| ^ x_1)))
  exact .sum _ fun m _ => .sum _ fun n _ => (((h.pow m).mul (k.pow n)).amul _).cast rfl rfl (by simp [phiK, mr, pr]; /-> m : ℕ;  x✝¹ : m ∈ Finset.range 5;  n : ℕ;  x✝ : n ∈ Finset.range 3  ⊢ |phi i m n| * ((|a| + r) ^ m * ((|b| + q) ^ n - |b| ^ n) + |b| ^ n * ((|a| + r) ^ m - |a| ^ m)) = |phi i m n| * ((|a| + r) ^ m * (|b| + q) ^ n) - |phi i m n| * (|a| ^ m * |b| ^ n) -/ ring)
lemma near_sg {b : ℕ} {z : ℝ} (h : Near z (zM b) zR) (m : ℕ) : Near (sg m z) (sgM m b) (sgR m b) := ((h.pow 2).cmul (by positivity)).csub 1
lemma near_int (c m r : ℕ → ℝ) (n : ℕ) {g : ℝ → ℝ} (hg : Continuous g) (hc : ∀ k < n, c k ≤ c (k + 1))
    (h : ∀ k < n, ∀ x, c k ≤ x → x ≤ c (k + 1) → Near (g x) (m k) (r k)) :
    Near (∫ x in c 0..c n, g x) (∑ k ∈ .range n, (c (k + 1) - c k) * m k) (∑ k ∈ .range n, (c (k + 1) - c k) * r k) := by
  rw [← intervalIntegral.sum_integral_adjacent_intervals fun _ _ => hg.intervalIntegrable _ _]
  --> ⊢ Near (∑ k ∈ Finset.range n, ∫ (x : ℝ) in c k..c (k + 1), g x) … …
  refine .sum _ fun k hk => ?_
  --> k : ℕ;  hk : k ∈ Finset.range n
  --> ⊢ Near (∫ (x : ℝ) in c k..c (k + 1), g x) ((c (k + 1) - c k) * m k) ((c (k + 1) - c k) * r k)
  rw [Finset.mem_range] at hk
  --> hk : k < n
  have := intervalIntegral.norm_integral_le_of_norm_le_const (a := c k) (b := c (k + 1)) (f := fun x => g x - m k) (C := r k) fun x hx => by
    --> x : ℝ;  hx : x ∈ uIoc (c k) (c (k + 1))  ⊢ ‖g x - m k‖ ≤ r k
    rw [uIoc_of_le (hc k hk)] at hx; /-> hx : x ∈ Ioc (c k) (c (k + 1)) -/ exact h k hk x hx.1.le hx.2
  --> this : ‖∫ (x : ℝ) in c k..c (k + 1), g x - m k‖ ≤ r k * |c (k + 1) - c k|
  rwa [intervalIntegral.integral_sub (hg.intervalIntegrable _ _) intervalIntegrable_const, intervalIntegral.integral_const, abs_of_nonneg (sub_nonneg.2 (hc k hk)), mul_comm] at this
lemma tail_int {g : ℝ → ℝ} (hg : Continuous g) {T C l : ℝ} (hl : 0 < l) (h : ∀ t, T ≤ t → |g t| ≤ C * exp (-l * t)) :
    IntegrableOn g (Ioi T) ∧ |∫ t in Ioi T, g t| ≤ C * exp (-l * T) / l := by
  have h1 := (integrableOn_exp_mul_Ioi (neg_neg_of_pos hl) T).const_mul C
  --> h1 : Integrable (fun x => C * rexp (-l * x)) (volume.restrict (Ioi T))
  have h2 : ∀ᵐ t ∂volume.restrict (Ioi T), ‖g t‖ ≤ C * exp (-l * t) := (ae_restrict_mem measurableSet_Ioi).mono fun t ht => h t (le_of_lt ht)
  exact ⟨h1.mono' hg.aestronglyMeasurable h2, (norm_integral_le_of_norm_le h1 h2).trans_eq (by rw [integral_const_mul, integral_exp_mul_Ioi (neg_neg_of_pos hl)]; /-> ⊢ C * (-rexp (-l * T) / -l) = C * rexp (-l * T) / l -/ ring)⟩
lemma cont_avg {f : ℝ → ℝ → ℝ} (hf : Continuous fun x : ℝ × ℝ => f x.1 x.2) : Continuous fun t => avg (f t) :=
  (intervalIntegral.continuous_parametric_intervalIntegral_of_continuous' hf _ _).div_const 2
lemma avg_le {f : ℝ → ℝ} {C : ℝ} (h : ∀ z, |z| ≤ 1 → |f z| ≤ C) : |avg f| ≤ C := by
  have := intervalIntegral.norm_integral_le_of_norm_le_const (a := -1) (b := 1) (f := f) fun z hz => h z (abs_le.2 (Ioc_subset_Icc_self (by simpa using hz)))
  --> this : ‖∫ (x : ℝ) in -1..1, f x‖ ≤ C * |1 - -1|
  norm_num [avg, abs_div] at this ⊢; /-> this : |∫ (x : ℝ) in -1..1, f x| ≤ C * 2  ⊢ |∫ (z : ℝ) in -1..1, f z| / 2 ≤ C -/ linarith
lemma tails_int {g : ℝ → ℝ} (hg : Continuous g) {T C l : ℝ} (hl : 0 < l) (hT : 0 ≤ T) (h : ∀ t, T ≤ |t| → |g t| ≤ C * exp (-l * |t|)) :
    Integrable g ∧ Near (∫ t, g t) (∫ t in -T..T, g t) (2 * (C * exp (-l * T) / l)) := by
  obtain ⟨a1, a2⟩ := tail_int (T := T) (C := C) hg hl fun t ht => by simpa only [abs_of_nonneg (hT.trans ht), ht, true_imp_iff] using h t
  --> a1 : IntegrableOn g (Ioi T) volume;  a2 : |∫ (t : ℝ) in Ioi T, g t| ≤ C * rexp (-l * T) / l
  obtain ⟨b1, b2⟩ := tail_int (g := fun t => g (-t)) (T := T) (C := C) (by fun_prop) hl fun t ht => by simpa only [abs_neg, abs_of_nonneg (hT.trans ht), ht, true_imp_iff] using h (-t)
  --> b1 : IntegrableOn (fun t => g (-t)) (Ioi T) volume
  --> b2 : |∫ (t : ℝ) in Ioi T, g (-t)| ≤ C * rexp (-l * T) / l
  rw [integral_comp_neg_Ioi] at b2
  --> b2 : |∫ (x : ℝ) in Iic (-T), g x| ≤ C * rexp (-l * T) / l
  have b3 : IntegrableOn g (Iio (-T)) := by simpa using b1.comp_neg
  have hi : Integrable g := integrableOn_univ.1 (((b3.union a1).union (hg.integrableOn_Icc (a := -T) (b := T))).mono_set fun x _ => by simp; /-> x : ℝ;  x✝ : x ∈ univ  ⊢ (x < -T ∨ T < x) ∨ -T ≤ x ∧ x ≤ T -/ grind)
  refine ⟨hi, ?_⟩
  --> ⊢ Near (∫ (t : ℝ), g t) (∫ (t : ℝ) in -T..T, g t) (2 * (C * rexp (-l * T) / l))
  rw [← intervalIntegral.integral_Iic_sub_Iic hi.integrableOn hi.integrableOn, ← intervalIntegral.integral_Iic_add_Ioi (b := T) hi.integrableOn hi.integrableOn]
  --> ⊢ Near (∫ (x : ℝ) in Iic T, g x ∂volume + ∫ (x : ℝ) in Ioi T, g x ∂volume) (∫ (x : ℝ) in Iic T, g x ∂volume - ∫ (x : ℝ) in Iic (-T), g x ∂volume) (2 * (C * rexp (-l * T) / l))
  rw [abs_le] at a2 b2; /-> a2 : -(C * rexp (-l * T) / l) ≤ ∫ (t : ℝ) in Ioi T, g t ∧ ∫ (t : ℝ) in Ioi T, g t ≤ C * rexp (-l * T) / l;  b2 : -(C * rexp (-l * T) / l) ≤ ∫ (x : ℝ) in Iic (-T), g x ∧ ∫ (x : ℝ) in Iic (-T), g x ≤ C * rexp (-l * T) / l -/ apply Near.of <;> linarith [a2.1, a2.2, b2.1, b2.2]

section
variable (F : Facts) {a b : ℕ} {t z : ℝ}
include F
lemma om_bd : 0.0014 ≤ omLow := F.2.2.2.2.2.1.2.1
lemma om_pos : 0 < omLow := by linarith [om_bd F]
lemma cont_Ph (i : ℕ) : Continuous fun x : ℝ × ℝ => Ph i x.1 x.2 := by
  have := cont_iv (om_pos F); simp only [Ph, fac, pre, poly_eq]; /-> this : Continuous (iv omLow)  ⊢ Continuous fun x => (if i / 3 = 0 then yf x.1 x.2 * √(rexp x.1 ^ 3 * √(yf x.1 x.2) * iv omLow (Om x.1 x.2)) else yf x.1 x.2 * √(rexp x.1 ^ 3 * √(yf x.1 x.2) * iv omLow (Om x.1 x.2)) * (rexp x.1 * yf x.1 x.2)) * ∑ a ∈ Finset.range 5, ∑ b ∈ Finset.range 3, phiK 0 i a b * ((1 - mu * yf x.1 x.2) ^ a * ((cs + rexp x.1 * x.2) * yf x.1 x.2) ^ b) -/ split_ifs <;> fun_prop
lemma ends : cut 0 = -14 ∧ cut nCut = 14 ∧ zc 0 = -1 ∧ zc nZs = 1 := by
  have ⟨_, _, _, _, _, ⟨h0, _, h1, h2, _⟩, _⟩ := F
  --> left✝⁵ : 0.93 < s0 ∧ s0 < 0.931;  left✝⁴ : (∀ k < 3, ∀ n < pCount k, 0 ≤ pCoef k n) ∧ 1 < pw 2 2
  --> left✝³ : 0 < nTs ∧ ∀ k < nTs, tailUp ((↑k + 1 / 2) / ↑nTs) (1 / 2 / ↑nTs) ≤ pw 0 ((1 - (↑k / ↑nTs) ^ 2) / gam)
  --> left✝² : ∀ i < 11, ∀ a < 11, ∀ b < 11, ∀ c < 11, 10 < i + a + b + c ∨ index i a b c < nMom ∧ expo (index i a b c) 0 = i ∧ expo (index i a b c) 1 = a ∧ expo (index i a b c) 2 = b ∧ expo (index i a b c) 3 = c
  --> left✝¹ : psd nMom fun i j => (2 * Xm i j - ∑ k ∈ Finset.range nMom, Xm i k * GramX j k + if i = j then mu / (2 * π ^ 2) * kDiag i else 0) + d0 / (4 * π) * ∑ r ∈ Finset.range 9, chanV r i * chanV r j
  --> h0 : 0 < nZs;  left✝ : 14e-4 ≤ omLow;  h1 : cut 0 = -14;  h2 : ∀ a < nCut + 1, cut (nCut - a) = -cut a
  --> right✝¹ : ∀ a < nCut, cut a < cut (a + 1) ∧ ↑(knot a) ≤ 4 * cut a + 100 ∧ 4 * cut (a + 1) + 99 ≤ ↑(knot a)
  exact ⟨h1, by simpa [h1] using h2 0 (by omega), by simp [zc], by unfold zc; field_simp; /-> ⊢ 2 - 1 = 1 -/ ring⟩
lemma Cell.neg (h : Cell a b t z) : Cell (nCut - 1 - a) b (-t) z := by
  have ⟨_, _, _, _, _, ⟨_, _, _, h2, _⟩, _⟩ := F
  --> left✝⁷ : 0.93 < s0 ∧ s0 < 0.931;  left✝⁶ : (∀ k < 3, ∀ n < pCount k, 0 ≤ pCoef k n) ∧ 1 < pw 2 2
  --> left✝⁵ : 0 < nTs ∧ ∀ k < nTs, tailUp ((↑k + 1 / 2) / ↑nTs) (1 / 2 / ↑nTs) ≤ pw 0 ((1 - (↑k / ↑nTs) ^ 2) / gam)
  --> left✝⁴ : ∀ i < 11, ∀ a < 11, ∀ b < 11, ∀ c < 11, 10 < i + a + b + c ∨ index i a b c < nMom ∧ expo (index i a b c) 0 = i ∧ expo (index i a b c) 1 = a ∧ expo (index i a b c) 2 = b ∧ expo (index i a b c) 3 = c
  --> left✝³ : psd nMom fun i j => (2 * Xm i j - ∑ k ∈ Finset.range nMom, Xm i k * GramX j k + if i = j then mu / (2 * π ^ 2) * kDiag i else 0) + d0 / (4 * π) * ∑ r ∈ Finset.range 9, chanV r i * chanV r j
  --> left✝² : 0 < nZs;  left✝¹ : 14e-4 ≤ omLow;  left✝ : cut 0 = -14
  --> h2 : ∀ a < nCut + 1, cut (nCut - a) = -cut a
  --> right✝¹ : ∀ a < nCut, cut a < cut (a + 1) ∧ ↑(knot a) ≤ 4 * cut a + 100 ∧ 4 * cut (a + 1) + 99 ≤ ↑(knot a)
  have := h.lt; have hb := h.t.bounds
  --> this : a < nCut;  hb : tM a - tR a ≤ t ∧ t ≤ tM a + tR a
  refine ⟨by omega, near_t ?_ ?_, h.z⟩
  --> ⊢ cut (nCut - 1 - a) ≤ -t
  · rw [show nCut - 1 - a = nCut - (a + 1) by omega, h2 _ (by omega)]; unfold tM tR at hb; /-> hb : (cut a + cut (a + 1)) / 2 - (cut (a + 1) - cut a) / 2 ≤ t ∧ t ≤ (cut a + cut (a + 1)) / 2 + (cut (a + 1) - cut a) / 2  ⊢ -cut (a + 1) ≤ -t -/ linarith [hb.2]
  --> ⊢ -t ≤ cut (nCut - 1 - a + 1)
  · rw [show nCut - 1 - a + 1 = nCut - a by omega, h2 _ (by omega)]; unfold tM tR at hb; /-> hb : (cut a + cut (a + 1)) / 2 - (cut (a + 1) - cut a) / 2 ≤ t ∧ t ≤ (cut a + cut (a + 1)) / 2 + (cut (a + 1) - cut a) / 2  ⊢ -t ≤ -cut a -/ linarith [hb.1]
lemma Cell.y (h : Cell a b t z) : Near (yf t z) (yM a b) (yR a b) :=
  ((h.t.exp.mul (h.t.exp.add (h.z.cmul (by linarith [cs_pos F])))).cadd 1).inv (by norm_num)
lemma near_pot {y x m n r q : ℝ} (h : Near y m r) (k : Near x n q) : Near (pot y x) (pot m n) (potRad m r n q) :=
  (h.anti (pw_anti F (by omega))).add ((h.sqrt.mul (((h.anti (pw_anti F (by omega))).add (k.anti (pw_anti F (by omega)))).inv one_pos)).div (d0_pos F))
lemma Cell.v (h : Cell a b t z) : Near (vf t z) (vM a b) (vR a b) := near_pot F (h.y F) ((h.neg F).y F)
lemma Cell.om (h : Cell a b t z) : Near (Om t z) (oM a b) (oR a b) := ((h.v F).add ((h.neg F).v F)).csub 1
lemma Cell.ph (h : Cell a b t z) (i : ℕ) : Near (Ph i t z) (PhM i a b) (PhR i a b) := by
  have hp : Near (exp t) (pM a) (pR a) := h.t.exp
  have h1 : Near (pre t z) (preM a b) (preR a b) := (h.y F).mul (((hp.pow 3).mul (h.y F).sqrt).mul ((h.om F).inv (om_pos F))).sqrt
  have h2 (k) : Near (fac k t z) (facM k a b) (facR k a b) := by unfold fac facM facR; split_ifs; /-> h✝ : k = 0  ⊢ Near (pre t z) (preM a b) (preR a b) -/ exacts [h1, h1.mul (hp.mul (h.y F))]
  exact (h2 _).mul (near_poly (((h.y F).cmul (mu_pos F).le).csub 1) (((hp.mul h.z).cadd cs).mul (h.y F)) i)
lemma quad_bd (t : ℝ) (hz : |z| ≤ 1) : 1 - exp t + exp t ^ 2 ≤ 1 + exp t * (exp t + 2 * cs * z) ∧ 1 + exp t * (exp t + 2 * cs * z) ≤ 1 + exp t + exp t ^ 2 := by
  have h : |2 * cs * z| ≤ 1 := by rw [abs_mul, abs_of_pos (by linarith [cs_pos F])]; /-> ⊢ 2 * cs * |z| ≤ 1 -/ nlinarith [cs_bd F, abs_nonneg z]
  rw [abs_le] at h; /-> h : -1 ≤ 2 * cs * z ∧ 2 * cs * z ≤ 1 -/ constructor <;> nlinarith [exp_pos t, h.1, h.2]
lemma yf_eq (t : ℝ) (hz : |z| ≤ 1) : yf t z = 1 / (1 + exp t * (exp t + 2 * cs * z)) := by
  rw [yf, iv, max_eq_left]; /-> ⊢ 0.5 ≤ 1 + rexp t * (rexp t + 2 * cs * z) -/ linarith [(quad_bd F t hz).1, sq_nonneg (exp t - 1 / 2)]
lemma yf_neg (t : ℝ) (hz : |z| ≤ 1) : yf (-t) z = exp t ^ 2 * yf t z := by
  rw [yf_eq F _ hz, yf_eq F _ hz, exp_neg, ← inv_inj]; simp only [mul_inv, one_div, inv_inv]; field_simp; /-> ⊢ rexp t ^ 2 + (1 + rexp t * 2 * cs * z) = 1 + rexp t * (rexp t + 2 * cs * z) -/ ring
lemma yf_bd (t : ℝ) (hz : |z| ≤ 1) : yf t z * (1 - exp t + exp t ^ 2) ≤ 1 ∧ 1 ≤ yf t z * (1 + exp t + exp t ^ 2) := by
  have h0 := yf_pos t z; have h := quad_bd F t hz
  --> h0 : 0 < yf t z
  --> h : 1 - rexp t + rexp t ^ 2 ≤ 1 + rexp t * (rexp t + 2 * cs * z) ∧ 1 + rexp t * (rexp t + 2 * cs * z) ≤ 1 + rexp t + rexp t ^ 2
  have h1 : yf t z * (1 + exp t * (exp t + 2 * cs * z)) = 1 := by rw [yf_eq F t hz] at h0 ⊢; /-> h0 : 0 < 1 / (1 + rexp t * (rexp t + 2 * cs * z))  ⊢ 1 / (1 + rexp t * (rexp t + 2 * cs * z)) * (1 + rexp t * (rexp t + 2 * cs * z)) = 1 -/ exact one_div_mul_cancel (one_div_pos.1 h0).ne'
  constructor <;> nlinarith [h.1, h.2]
lemma Om_low (t : ℝ) (hz : |z| ≤ 1) : omLow ≤ Om t z := by
  wlog ht : 0 ≤ t generalizing t
  --> this : ∀ (t : ℝ), 0 ≤ t → omLow ≤ Om t z;  ht : ¬0 ≤ t
  · rw [← Om_neg]; /-> ⊢ omLow ≤ Om (-t) z -/ exact this _ (by linarith)
  --> ht : 0 ≤ t
  have ⟨_, _, _, _, _, ⟨h0, _⟩, ⟨h1, h2⟩, _⟩ := F
  --> left✝⁴ : 0.93 < s0 ∧ s0 < 0.931;  left✝³ : (∀ k < 3, ∀ n < pCount k, 0 ≤ pCoef k n) ∧ 1 < pw 2 2
  --> left✝² : 0 < nTs ∧ ∀ k < nTs, tailUp ((↑k + 1 / 2) / ↑nTs) (1 / 2 / ↑nTs) ≤ pw 0 ((1 - (↑k / ↑nTs) ^ 2) / gam)
  --> left✝¹ : ∀ i < 11, ∀ a < 11, ∀ b < 11, ∀ c < 11, 10 < i + a + b + c ∨ index i a b c < nMom ∧ expo (index i a b c) 0 = i ∧ expo (index i a b c) 1 = a ∧ expo (index i a b c) 2 = b ∧ expo (index i a b c) 3 = c
  --> left✝ : psd nMom fun i j => (2 * Xm i j - ∑ k ∈ Finset.range nMom, Xm i k * GramX j k + if i = j then mu / (2 * π ^ 2) * kDiag i else 0) + d0 / (4 * π) * ∑ r ∈ Finset.range 9, chanV r i * chanV r j
  --> h0 : 0 < nZs
  --> right✝¹ : 14e-4 ≤ omLow ∧ cut 0 = -14 ∧ (∀ a < nCut + 1, cut (nCut - a) = -cut a) ∧ ∀ a < nCut, cut a < cut (a + 1) ∧ ↑(knot a) ≤ 4 * cut a + 100 ∧ 4 * cut (a + 1) + 99 ≤ ↑(knot a)
  --> h1 : ∀ a < nCut, ∀ b < nZs, omLow ≤ oM a b - oR a b
  --> h2 : omLow ≤ 1 - (pot 0 1 + pot 1 0) - (potRad 0 4e-6 1 8e-6 + potRad 1 8e-6 0 4e-6)
  obtain ⟨e1, e2, e3, e4⟩ := ends F
  --> e1 : cut 0 = -14;  e2 : cut nCut = 14;  e3 : zc 0 = -1;  e4 : zc nZs = 1
  rcases le_total t 14 with h | h
  --> h : t ≤ 14
  · obtain ⟨a, ha, a1, a2⟩ := exists_cell cut (n := nCut) (x := t) (Nat.pos_of_ne_zero fun h => by rw [h] at e2; linarith) (by linarith) (by linarith)
    --> a : ℕ;  ha : a < nCut;  a1 : cut a ≤ t;  a2 : t ≤ cut (a + 1)
    obtain ⟨b, hb, b1, b2⟩ := exists_cell zc h0 (x := z) (e3 ▸ (abs_le.1 hz).1) (e4 ▸ (abs_le.1 hz).2)
    --> b : ℕ;  hb : b < nZs;  b1 : zc b ≤ z;  b2 : z ≤ zc (b + 1)
    exact (h1 a ha b hb).trans (Cell.om F ⟨ha, near_t a1 a2, near_z b1 b2⟩).bounds.1
  --> h : 14 ≤ t
  have hp : 1000000 ≤ exp t := by
    refine le_trans ?_ (exp_le_exp.2 h)
    --> ⊢ 1000000 ≤ rexp 14
    rw [show (14 : ℝ) = (14 : ℕ) by norm_num, ← exp_one_pow]; /-> ⊢ 1000000 ≤ rexp 1 ^ 14 -/ exact le_trans (by norm_num) (pow_le_pow_left₀ (by norm_num) exp_one_gt_d9.le 14)
  obtain ⟨b1, b2⟩ := yf_bd F t hz
  --> b1 : yf t z * (1 - rexp t + rexp t ^ 2) ≤ 1;  b2 : 1 ≤ yf t z * (1 + rexp t + rexp t ^ 2)
  have y0 := yf_pos t z
  --> y0 : 0 < yf t z
  have y1 := mul_le_mul_of_nonneg_left hp y0.le
  --> y1 : yf t z * 1000000 ≤ yf t z * rexp t
  have y2 := mul_le_mul_of_nonneg_left y1 (exp_pos t).le
  --> y2 : rexp t * (yf t z * 1000000) ≤ rexp t * (yf t z * rexp t)
  have n1 : Near (yf t z) 0 0.000004 := by apply Near.of <;> linarith
  have n2 : Near (yf (-t) z) 1 0.000008 := by rw [yf_neg F t hz]; /-> ⊢ Near (rexp t ^ 2 * yf t z) 1 8e-6 -/ apply Near.of <;> linarith
  simpa only [Om, vf, neg_neg] using h2.trans (((near_pot F n1 n2).add (near_pot F n2 n1)).csub 1).bounds.1
lemma Ph_tail (i : ℕ) (t : ℝ) (hz : |z| ≤ 1) : |Ph i t z| ≤ 90 * exp (-|t|) * poly 1 i 1 1 := by
  have y0 := yf_pos t z; have b1 := (yf_bd F t hz).1; have p0 := exp_pos t; have := om_pos F
  --> y0 : 0 < yf t z;  b1 : yf t z * (1 - rexp t + rexp t ^ 2) ≤ 1;  p0 : 0 < rexp t;  this : 0 < omLow
  have sq (a b : ℝ) := mul_nonneg y0.le (sq_nonneg (a * exp t - b))
  --> sq : ∀ (a b : ℝ), 0 ≤ yf t z * (a * rexp t - b) ^ 2
  have y1 : yf t z ≤ 4 / 3 := by linarith [sq 2 1]
  have y2 : exp t * yf t z ≤ 1 := by linarith [sq 1 1]
  have y3 : yf t z ≤ 4 / 3 * exp (-t) ^ 2 := by rw [exp_neg]; field_simp; /-> ⊢ yf t z * 3 * rexp t ^ 2 ≤ 4 -/ linarith [sq 1 2]
  have hi : iv omLow (Om t z) ≤ 1000 := by rw [iv, div_le_iff₀ (by positivity)]; /-> ⊢ 1 ≤ 1000 * max (Om t z) omLow -/ linarith [le_max_right (Om t z) omLow, om_bd F]
  have i0 : 0 < iv omLow (Om t z) := by unfold iv; /-> ⊢ 0 < 1 / max (Om t z) omLow -/ positivity
  have h0 : 0 ≤ pre t z := by unfold pre; /-> ⊢ 0 ≤ yf t z * √(rexp t ^ 3 * √(yf t z) * iv omLow (Om t z)) -/ positivity
  have key {q : ℝ} (hq : 0 < q) (h : yf t z ≤ 4 / 3 * q ^ 2) : pre t z ^ 2 ≤ 8100 * (exp t ^ 3 * q ^ 5) := by
    have : √(yf t z) ≤ 729 / 160 * q := by rw [sqrt_le_left (by positivity)]; /-> ⊢ yf t z ≤ (729 / 160 * q) ^ 2 -/ linarith [sq_nonneg q]
    rw [pre, mul_pow, sq_sqrt (by positivity)]
    --> ⊢ yf t z ^ 2 * (rexp t ^ 3 * √(yf t z) * iv omLow (Om t z)) ≤ 8100 * (rexp t ^ 3 * q ^ 5)
    calc _ ≤ (4 / 3 * q ^ 2) ^ 2 * (exp t ^ 3 * (729 / 160 * q) * 1000) := by gcongr
      _ = _ := by ring
  have h1 : pre t z ≤ 90 * exp (-|t|) := by
    rw [← sq_le_sq₀ h0 (by positivity)]
    --> ⊢ pre t z ^ 2 ≤ (90 * rexp (-|t|)) ^ 2
    rcases le_total 0 t with h | h
    --> h : 0 ≤ t
    · exact (key (exp_pos _) y3).trans_eq (by rw [abs_of_nonneg h, exp_neg]; field_simp; /-> ⊢ 8100 = 90 ^ 2 -/ norm_num)
    --> h : t ≤ 0
    · refine (key one_pos (by linarith)).trans ?_
      --> ⊢ 8100 * (rexp t ^ 3 * 1 ^ 5) ≤ (90 * rexp (-|t|)) ^ 2
      rw [abs_of_nonpos h, neg_neg]; /-> ⊢ 8100 * (rexp t ^ 3 * 1 ^ 5) ≤ (90 * rexp t) ^ 2 -/ nlinarith [mul_le_mul_of_nonneg_left (exp_le_one_iff.2 h) (sq_nonneg (exp t))]
  have hy : yf t z * ((cs + exp t * z) ^ 2 + gam) ≤ 1 := by
    rw [yf_eq F t hz] at y0 ⊢; rw [one_div_mul_eq_div, div_le_one (one_div_pos.1 y0), gam]
    --> y0 : 0 < 1 / (1 + rexp t * (rexp t + 2 * cs * z))
    --> ⊢ (cs + rexp t * z) ^ 2 + (1 - cs ^ 2) ≤ 1 + rexp t * (rexp t + 2 * cs * z)
    linarith [mul_le_mul_of_nonneg_left ((sq_le_one_iff_abs_le_one z).2 hz) (sq_nonneg (exp t))]
  have hg := (gam_bd F).1
  --> hg : 0.76 < gam
  have h2 : |1 - mu * yf t z| ≤ 1 := by
    have : mu ≤ 2 * gam := by unfold mu; /-> ⊢ gam * (1 + s0 ^ 2) ≤ 2 * gam -/ nlinarith [(par F).d]
    rw [abs_le]; /-> ⊢ -1 ≤ 1 - mu * yf t z ∧ 1 - mu * yf t z ≤ 1 -/ constructor <;> nlinarith [mu_pos F, mul_nonneg y0.le (sq_nonneg (cs + exp t * z))]
  have h3 : |(cs + exp t * z) * yf t z| ≤ 1 := by
    generalize cs + exp t * z = x at *
    --> x : ℝ;  hy : yf t z * (x ^ 2 + gam) ≤ 1  ⊢ |x * yf t z| ≤ 1
    rw [abs_le]; /-> ⊢ -1 ≤ x * yf t z ∧ x * yf t z ≤ 1 -/ constructor <;> nlinarith [mul_nonneg y0.le (sq_nonneg (x + 1 / 2)), mul_nonneg y0.le (sq_nonneg (x - 1 / 2))]
  rw [Ph, abs_mul]; gcongr
  --> ⊢ |fac (i / 3) t z| ≤ 90 * rexp (-|t|)
  · unfold fac; split_ifs <;> rw [abs_of_nonneg (by positivity)]; /-> h✝ : i / 3 = 0  ⊢ pre t z ≤ 90 * rexp (-|t|) -/ exacts [h1, (mul_le_of_le_one_right h0 y2).trans h1]
  --> ⊢ |poly 0 i (1 - mu * yf t z) ((cs + rexp t * z) * yf t z)| ≤ poly 1 i 1 1
  simp only [poly_eq]
  --> ⊢ |∑ a ∈ Finset.range 5, ∑ b ∈ Finset.range 3, phiK 0 i a b * ((1 - mu * yf t z) ^ a * ((cs + rexp t * z) * yf t z) ^ b)| ≤ ∑ a ∈ Finset.range 5, ∑ b ∈ Finset.range 3, phiK 1 i a b * (1 ^ a * 1 ^ b)
  refine (Finset.abs_sum_le_sum_abs _ _).trans (Finset.sum_le_sum fun a _ => (Finset.abs_sum_le_sum_abs _ _).trans (Finset.sum_le_sum fun b _ => ?_))
  --> a : ℕ;  x✝¹ : a ∈ Finset.range 5;  b : ℕ;  x✝ : b ∈ Finset.range 3
  --> ⊢ |phiK 0 i a b * ((1 - mu * yf t z) ^ a * ((cs + rexp t * z) * yf t z) ^ b)| ≤ phiK 1 i a b * (1 ^ a * 1 ^ b)
  rw [abs_mul, abs_mul, abs_pow, abs_pow]; simp only [phiK, if_true, one_ne_zero, if_false]; /-> ⊢ |phi i a b| * (|1 - mu * yf t z| ^ a * |(cs + rexp t * z) * yf t z| ^ b) ≤ |phi i a b| * (1 ^ a * 1 ^ b) -/ gcongr
lemma cell_bnd {f : ℝ → ℝ → ℝ} (hf : Continuous fun x : ℝ × ℝ => f x.1 x.2) (m r : ℕ → ℕ → ℝ) (C : ℝ)
    (h : ∀ a b t z, Cell a b t z → |z| ≤ 1 → Near (f t z) (m a b) (r a b)) (k : ∀ t z, 14 ≤ |t| → |z| ≤ 1 → |f t z| ≤ C * exp (-2 * |t|)) :
    Bnd f (|∑ a ∈ .range nCut, 2 * tR a * zR * ∑ b ∈ .range nZs, m a b| + ∑ a ∈ .range nCut, 2 * tR a * zR * ∑ b ∈ .range nZs, r a b + C * exp (-28)) := by
  obtain ⟨e1, e2, e3, e4⟩ := ends F
  --> e1 : cut 0 = -14;  e2 : cut nCut = 14;  e3 : zc 0 = -1;  e4 : zc nZs = 1
  have zm : Monotone zc := fun a b h => by unfold zc; /-> a b : ℕ;  h : a ≤ b  ⊢ 2 * ↑a / ↑nZs - 1 ≤ 2 * ↑b / ↑nZs - 1 -/ gcongr
  obtain ⟨h1, h2⟩ := tails_int (cont_avg hf) two_pos (T := 14) (by norm_num) fun t ht => avg_le fun z => k t z ht
  --> h1 : Integrable (fun t => avg (f t)) volume
  --> h2 : Near (∫ (t : ℝ), avg (f t)) (∫ (t : ℝ) in -14..14, avg (f t)) (2 * (C * rexp (-2 * 14) / 2))
  have h3 := near_int cut (fun a => zR * ∑ b ∈ .range nZs, m a b) (fun a => zR * ∑ b ∈ .range nZs, r a b) nCut (cont_avg hf)
    (fun a ha => (F.2.2.2.2.2.1.2.2.2.2 a ha).1.le) fun a ha t t1 t2 => by
      --> a : ℕ;  ha : a < nCut;  t : ℝ;  t1 : cut a ≤ t;  t2 : t ≤ cut (a + 1)
      --> ⊢ Near (avg (f t)) (zR * ∑ b ∈ Finset.range nZs, m a b) (zR * ∑ b ∈ Finset.range nZs, r a b)
      have := near_int zc (m a) (r a) nZs (g := f t) (by fun_prop) (fun b _ => zm (by omega)) fun b hb z z1 z2 =>
        h a b t z ⟨ha, near_t t1 t2, near_z z1 z2⟩ (abs_le.2 ⟨by linarith [zm b.zero_le], by linarith [zm (show b + 1 ≤ nZs from hb)]⟩)
      --> this : Near (∫ (x : ℝ) in zc 0..zc nZs, f t x) (∑ k ∈ Finset.range nZs, (zc (k + 1) - zc k) * m a k) (∑ k ∈ Finset.range nZs, (zc (k + 1) - zc k) * r a k)
      simp only [e3, e4, show ∀ b, zc (b + 1) - zc b = 2 * zR by intro b; unfold zc zR; push_cast; ring, ← Finset.mul_sum] at this
      --> this : Near (∫ (x : ℝ) in -1..1, f t x) (2 * zR * ∑ i ∈ Finset.range nZs, m a i) (2 * zR * ∑ i ∈ Finset.range nZs, r a i)
      exact (this.div two_pos).cast rfl (by ring) (by ring)
  --> h3 : Near (∫ (x : ℝ) in cut 0..cut nCut, avg (f x)) (∑ k ∈ Finset.range nCut, (cut (k + 1) - cut k) * (zR * ∑ b ∈ Finset.range nZs, m k b)) (∑ k ∈ Finset.range nCut, (cut (k + 1) - cut k) * (zR * ∑ b ∈ Finset.range nZs, r k b))
  simp only [e1, e2, show ∀ a, cut (a + 1) - cut a = 2 * tR a by intro a; unfold tR; ring, ← mul_assoc] at h3
  --> h3 : Near (∫ (x : ℝ) in -14..14, avg (f x)) (∑ x ∈ Finset.range nCut, 2 * tR x * zR * ∑ b ∈ Finset.range nZs, m x b) (∑ x ∈ Finset.range nCut, 2 * tR x * zR * ∑ b ∈ Finset.range nZs, r x b)
  rw [show (-2 : ℝ) * 14 = -28 by norm_num] at h2
  --> h2 : Near (∫ (t : ℝ), avg (f t)) (∫ (t : ℝ) in -14..14, avg (f t)) (2 * (C * rexp (-28) / 2))
  exact ⟨_, hasInt h1, by linarith [h2.abs_le', h3.abs_le']⟩
lemma Ph_tail2 {i j : ℕ} (hi : i < 6) (hj : j < 6) {t' : ℝ} (h : |t'| = |t|) (hz : |z| ≤ 1) :
    |sg (i / 3 + j / 3) z * (Ph i t z * Ph j t' z)| ≤ 8100 * poly 1 i 1 1 * poly 1 j 1 1 * exp (-2 * |t|) := by
  rw [abs_mul, abs_mul, abs_of_nonneg (sg_bd hi hj hz).1]
  --> ⊢ sg (i / 3 + j / 3) z * (|Ph i t z| * |Ph j t' z|) ≤ 8100 * poly 1 i 1 1 * poly 1 j 1 1 * rexp (-2 * |t|)
  refine (mul_le_of_le_one_left (by positivity) (sg_bd hi hj hz).2).trans ((mul_le_mul (Ph_tail F i t hz) (Ph_tail F j t' hz) (abs_nonneg _) ((abs_nonneg _).trans (Ph_tail F i t hz))).trans_eq ?_)
  --> ⊢ 90 * rexp (-|t|) * poly 1 i 1 1 * (90 * rexp (-|t'|) * poly 1 j 1 1) = …
  rw [h, show -2 * |t| = -|t| + -|t| by ring, exp_add]; /-> ⊢ 90 * rexp (-|t|) * poly 1 i 1 1 * (90 * rexp (-|t|) * poly 1 j 1 1) = 8100 * poly 1 i 1 1 * poly 1 j 1 1 * (rexp (-|t|) * rexp (-|t|)) -/ ring
lemma direct_bnd (i) (hi : i < 6) (j) (hj : j < 6) (h : i / 3 = j / 3) :
    Bnd (fun t z => sg (i / 3 + j / 3) z * (Ph i t z * Ph j t z)) ((1 + (i / 3 : ℕ)) * direct i j) := by
  have := cont_Ph F
  --> this : ∀ (i : ℕ), Continuous fun x => Ph i x.1 x.2
  rw [direct, if_pos h, mul_div_cancel₀ _ (by positivity)]
  --> ⊢ Bnd … (|∑ a ∈ Finset.range nCut, 2 * tR a * zR * ∑ b ∈ Finset.range nZs, dirM i j a b| + ∑ a ∈ Finset.range nCut, 2 * tR a * zR * ∑ b ∈ Finset.range nZs, dirR i j a b + far i j)
  exact cell_bnd F (by fun_prop) (dirM i j) (dirR i j) _ (fun a b t z h _ => (near_sg h.z _).mul ((h.ph F i).mul (h.ph F j))) fun t z _ hz => Ph_tail2 F hi hj rfl hz
lemma Cell.model (h : Cell a b t z) (i j n : ℕ) : Near (modelC i j n t) (cM i j n a) (cR i j n a) := by
  obtain ⟨h0, h1, h2⟩ := F.2.2.2.2.2.1.2.2.2.2 a h.lt
  --> h0 : cut a < cut (a + 1);  h1 : ↑(knot a) ≤ 4 * cut a + 100;  h2 : 4 * cut (a + 1) + 99 ≤ ↑(knot a)
  obtain ⟨t1, t2⟩ := h.t.bounds
  --> t1 : tM a - tR a ≤ t;  t2 : t ≤ tM a + tR a
  unfold tM tR at t1 t2
  --> t1 : (cut a + cut (a + 1)) / 2 - (cut (a + 1) - cut a) / 2 ≤ t
  --> t2 : t ≤ (cut a + cut (a + 1)) / 2 + (cut (a + 1) - cut a) / 2
  have key (d : ℕ) : ∃ p q : ℝ, ∀ x, cut a ≤ x → x ≤ cut (a + 1) → hat (4 * x + 17 - d) = p + q * x := by
    rcases (by omega : knot a ≤ d + 81 ∨ knot a = d + 82 ∨ knot a = d + 83 ∨ d + 84 ≤ knot a) with k | k | k | k <;> rify at k
    --> k : ↑(knot a) ≤ ↑d + 81
    · exact ⟨0, 0, fun x _ _ => by rw [hat, abs_of_nonpos (by linarith), max_eq_right (by linarith)]; /-> x : ℝ;  x✝¹ : cut a ≤ x;  x✝ : x ≤ cut (a + 1)  ⊢ 0 = 0 + 0 * x -/ ring⟩
    --> k : ↑(knot a) = ↑d + 82
    · exact ⟨18 - d, 4, fun x _ _ => by rw [hat, abs_of_nonpos (by linarith), max_eq_left (by linarith)]; /-> x : ℝ;  x✝¹ : cut a ≤ x;  x✝ : x ≤ cut (a + 1)  ⊢ 1 - -(4 * x + 17 - ↑d) = 18 - ↑d + 4 * x -/ ring⟩
    --> k : ↑(knot a) = ↑d + 83
    · exact ⟨d - 16, -4, fun x _ _ => by rw [hat, abs_of_nonneg (by linarith), max_eq_left (by linarith)]; /-> x : ℝ;  x✝¹ : cut a ≤ x;  x✝ : x ≤ cut (a + 1)  ⊢ 1 - (4 * x + 17 - ↑d) = ↑d - 16 + -4 * x -/ ring⟩
    --> k : ↑d + 84 ≤ ↑(knot a)
    · exact ⟨0, 0, fun x _ _ => by rw [hat, abs_of_nonneg (by linarith), max_eq_right (by linarith)]; ring⟩
  choose p q key using key
  --> p q : ℕ → ℝ
  --> key : ∀ (d : ℕ) (x : ℝ), cut a ≤ x → x ≤ cut (a + 1) → hat (4 * x + 17 - ↑d) = p d + q d * x
  obtain ⟨p, q, k⟩ : ∃ p q : ℝ, ∀ x, cut a ≤ x → x ≤ cut (a + 1) → modelC i j n x = p + q * x :=
    ⟨∑ d ∈ .range 35, cnt d * Numerics.model i j d n * p d, ∑ d ∈ .range 35, cnt d * Numerics.model i j d n * q d, fun x x1 x2 => by
      --> x : ℝ;  x1 : cut a ≤ x;  x2 : x ≤ cut (a + 1)
      --> ⊢ modelC i j n x = ∑ d ∈ Finset.range 35, cnt d * Numerics.model i j d n * p d + (∑ d ∈ Finset.range 35, cnt d * Numerics.model i j d n * q d) * x
      simp only [modelC, key _ x x1 x2, mul_add, Finset.sum_add_distrib, Finset.sum_mul, mul_assoc]⟩
  rw [cM, cR, cAt, cAt, k t (by linarith) (by linarith), k _ le_rfl h0.le, k _ h0.le le_rfl]
  --> ⊢ Near (p + q * t) ((p + q * cut a + (p + q * cut (a + 1))) / 2) (|p + q * cut (a + 1) - (p + q * cut a)| / 2)
  exact ((h.t.amul q).cadd p).cast rfl (by unfold tM; ring) (by rw [add_sub_add_left_eq_sub, ← mul_sub, abs_mul, abs_of_pos (sub_pos.2 h0), tR]; /-> ⊢ |q| * ((cut (a + 1) - cut a) / 2) = |q| * (cut (a + 1) - cut a) / 2 -/ ring)
lemma excess_bnd (i) (hi : i < 6) (j) (hj : j < 6) :
    Bnd (fun t z => sg (i / 3 + j / 3) z * |Ph i t z * Ph j (-t) z - ∑ n ∈ .range 7, modelC i j n t * z ^ n|) (excess i j) := by
  have := cont_Ph F
  --> this : ∀ (i : ℕ), Continuous fun x => Ph i x.1 x.2
  convert cell_bnd F (f := fun t z => sg (i / 3 + j / 3) z * |Ph i t z * Ph j (-t) z - ∑ n ∈ .range 7, modelC i j n t * z ^ n|) (by fun_prop) (fun _ _ => 0)
    (fun a b => sgU (i / 3 + j / 3) b * (misfit i j a b + ∑ n ∈ .range 7, mr (cM i j n a) (cR i j n a) (znM b n) (pr (zM b) zR n)))
    (8100 * poly 1 i 1 1 * poly 1 j 1 1) (fun a b t z h hz => ?_) (fun t z ht hz => ?_) using 1
  --> ⊢ excess i j = |∑ a ∈ Finset.range nCut, 2 * tR a * zR * ∑ b ∈ Finset.range nZs, 0| + ∑ a ∈ Finset.range nCut, 2 * tR a * zR * ∑ b ∈ Finset.range nZs, sgU (i / 3 + j / 3) b * (misfit i j a b + ∑ n ∈ Finset.range 7, mr (cM i j n a) (cR i j n a) (znM b n) (pr (zM b) zR n)) + 8100 * poly 1 i 1 1 * poly 1 j 1 1 * rexp (-28)
  · simp only [Finset.sum_const_zero, mul_zero, abs_zero, zero_add, excess, far]; congr 1
    --> ⊢ ∑ a ∈ Finset.range nCut, 2 * tR a * zR * (∑ b ∈ Finset.range nZs, sgU (i / 3 + j / 3) b * misfit i j a b + ∑ n ∈ Finset.range 7, ((|cM i j n a| + cR i j n a) * zSum1 (i / 3 + j / 3) n + cR i j n a * zSum2 (i / 3 + j / 3) n)) = …
    refine Finset.sum_congr rfl fun a _ => ?_
    --> a : ℕ;  x✝ : a ∈ Finset.range nCut
    --> ⊢ 2 * tR a * zR * (∑ b ∈ Finset.range nZs, sgU (i / 3 + j / 3) b * misfit i j a b + ∑ n ∈ Finset.range 7, ((|cM i j n a| + cR i j n a) * zSum1 (i / 3 + j / 3) n + cR i j n a * zSum2 (i / 3 + j / 3) n)) = 2 * tR a * zR * ∑ b ∈ Finset.range nZs, sgU (i / 3 + j / 3) b * (misfit i j a b + ∑ n ∈ Finset.range 7, mr (cM i j n a) (cR i j n a) (znM b n) (pr (zM b) zR n))
    congr 1; simp only [mul_add, Finset.sum_add_distrib (s := .range nZs), Finset.mul_sum]; congr 1
    --> ⊢ … = ∑ x ∈ Finset.range nZs, ∑ i_1 ∈ Finset.range 7, sgU (i / 3 + j / 3) x * mr (cM i j i_1 a) (cR i j i_1 a) (znM x i_1) (pr (zM x) zR i_1)
    rw [Finset.sum_comm]; simp only [zSum1, zSum2, Finset.mul_sum, ← Finset.sum_add_distrib, mr]
    --> ⊢ ∑ x ∈ Finset.range 7, ∑ x_1 ∈ Finset.range nZs, ((|cM i j x a| + cR i j x a) * (sgU (i / 3 + j / 3) x_1 * pr (zM x_1) zR x) + cR i j x a * (sgU (i / 3 + j / 3) x_1 * |znM x_1 x|)) = ∑ y ∈ Finset.range 7, ∑ x ∈ Finset.range nZs, sgU (i / 3 + j / 3) x * ((|cM i j y a| + cR i j y a) * pr (zM x) zR y + |znM x y| * cR i j y a)
    exact Finset.sum_congr rfl fun _ _ => Finset.sum_congr rfl fun _ _ => by ring
  --> a b : ℕ;  t z : ℝ;  h : Cell a b t z;  hz : |z| ≤ 1
  --> ⊢ Near (sg (i / 3 + j / 3) z * …) 0 (sgU (i / 3 + j / 3) b * (misfit i j a b + ∑ n ∈ Finset.range 7, mr (cM i j n a) (cR i j n a) (znM b n) (pr (zM b) zR n)))
  · have h0 := (sg_bd hi hj hz).1; have h1 := (near_sg h.z (i / 3 + j / 3)).bounds.2
    --> h0 : 0 ≤ sg (i / 3 + j / 3) z
    --> h1 : sg (i / 3 + j / 3) z ≤ sgM (i / 3 + j / 3) b + sgR (i / 3 + j / 3) b
    rw [Near, sub_zero, abs_of_nonneg (by positivity)]
    --> ⊢ sg (i / 3 + j / 3) z * … ≤ sgU (i / 3 + j / 3) b * …
    refine mul_le_mul h1 ?_ (abs_nonneg _) (h0.trans h1)
    --> ⊢ … ≤ misfit i j a b + …
    have := (((h.ph F i).mul ((h.neg F).ph F j)).add ((Near.sum (.range 7) fun n _ => (h.model F i j n).mul (h.z.pow n)).csub 0)).abs_le'
    --> this : |Ph i t z * Ph j (-t) z + (0 - ∑ i_1 ∈ Finset.range 7, modelC i j i_1 t * z ^ i_1)| ≤ |PhM i a b * PhM j (nCut - 1 - a) b + (0 - ∑ i_1 ∈ Finset.range 7, cM i j i_1 a * zM b ^ i_1)| + (mr (PhM i a b) (PhR i a b) (PhM j (nCut - 1 - a) b) (PhR j (nCut - 1 - a) b) + ∑ i_1 ∈ Finset.range 7, mr (cM i j i_1 a) (cR i j i_1 a) (zM b ^ i_1) (pr (zM b) zR i_1))
    simpa only [zero_sub, ← sub_eq_add_neg, misfit, znM, add_assoc] using this
  --> t z : ℝ;  ht : 14 ≤ |t|;  hz : |z| ≤ 1  ⊢ |…| ≤ 8100 * poly 1 i 1 1 * poly 1 j 1 1 * rexp (-2 * |t|)
  · have this (n) : modelC i j n t = 0 := Finset.sum_eq_zero fun d hd => by
      --> n d : ℕ;  hd : d ∈ Finset.range 35  ⊢ cnt d * model i j d n * hat (4 * t + 17 - ↑d) = 0
      have h1 : (d : ℝ) < 35 := mod_cast Finset.mem_range.1 hd
      have h2 := d.cast_nonneg (α := ℝ)
      --> h2 : 0 ≤ ↑d
      rw [hat, max_eq_right (by rcases le_abs.1 ht with h | h <;> linarith [le_abs_self (4 * t + 17 - d), neg_abs_le (4 * t + 17 - d)]), mul_zero]
    simpa [this] using Ph_tail2 F hi hj (abs_neg t) hz
end
end

section
/-! ### Gauss quadrature of analytic functions, and the trial function -/
open Numerics
lemma rule_err (F : Facts) {r : ℕ} (hr : r < nRule) {e Z B : ℝ} (he : 0 ≤ e ∧ e ≤ 1) (hZ : 1 < Z) (N : ℕ) (f : ℝ → ℝ) (H : ℂ → ℂ)
    (hf : ∀ x : ℝ, |x| ≤ 1 → H x = f x) (hH : ∀ w, ‖w‖ ≤ Z → DifferentiableAt ℂ H w ∧ ‖H w‖ ≤ B) :
    Near (∫ x in (-1 : ℝ)..1, (1 - e * x ^ 2) * f x) (∑ i ∈ .range (rSize r), wgt r i * f (node r i)) (B * ruleErr r e Z N) := by
  obtain ⟨r1, r2⟩ := F.2.2.2.2.2.2.2.2.2.2.1 r hr
  --> r1 : ∀ i < rSize r, |node r i| ≤ 1;  r2 : ∑ i ∈ Finset.range (rSize r), |wgt r i| ≤ 3
  have Z0 : 0 < Z := by linarith
  have Z1 : 1 / Z < 1 := (div_lt_one Z0).2 hZ
  have hd : DifferentiableOn ℂ H (Metric.closedBall 0 Z) := fun w hw => (hH w (by simpa using hw)).1.differentiableWithinAt
  let c := fun n : ℕ => (n.factorial : ℂ)⁻¹ * iteratedDeriv n H 0
  have hc (n) : |(c n).re| ≤ B / Z ^ n := (Complex.abs_re_le_norm _).trans (by
    --> n : ℕ  ⊢ ‖c n‖ ≤ B / Z ^ n
    have := Complex.norm_iteratedDeriv_le_of_forall_mem_sphere_norm_le n Z0 (hd.diffContOnCl_ball le_rfl) fun w hw => (hH w (by simp at hw; exact hw.le)).2
    --> this : ‖iteratedDeriv n H 0‖ ≤ ↑n.factorial * B / Z ^ n
    rwa [norm_mul, norm_inv, Complex.norm_natCast, inv_mul_le_iff₀ (by positivity), ← mul_div_assoc])
  let p := fun x : ℝ => ∑ n ∈ .range N, (c n).re * x ^ n
  have hp (x : ℝ) (hx : |x| ≤ 1) : Near (f x) (p x) (B * (1 / Z) ^ N / (1 - 1 / Z)) := by
    have h1 := Complex.hasSum_re (Complex.hasSum_taylorSeries_on_ball (hd.mono Metric.ball_subset_closedBall) (z := x) (by simpa using hx.trans_lt hZ))
    --> h1 : HasSum (fun x_1 => ((↑x_1.factorial)⁻¹ • (↑x - 0) ^ x_1 • iteratedDeriv x_1 H 0).re) (H ↑x).re
    have h2 : HasSum (fun n => (c n).re * x ^ n) (f x) := by
      rw [hf x hx] at h1; refine h1.congr_fun fun n => ?_
      --> h1 : HasSum (fun x_1 => ((↑x_1.factorial)⁻¹ • (↑x - 0) ^ x_1 • iteratedDeriv x_1 H 0).re) (↑(f x)).re
      --> n : ℕ  ⊢ (c n).re * x ^ n = ((↑n.factorial)⁻¹ • (↑x - 0) ^ n • iteratedDeriv n H 0).re
      rw [← Complex.re_mul_ofReal]; congr 1; simp [c]; /-> ⊢ (↑n.factorial)⁻¹ * iteratedDeriv n H 0 * ↑x ^ n = (↑n.factorial)⁻¹ * (↑x ^ n * iteratedDeriv n H 0) -/ ring
    rw [Near, abs_sub_comm]
    --> ⊢ |p x - f x| ≤ B * (1 / Z) ^ N / (1 - 1 / Z)
    refine norm_sub_le_of_geometric_bound_of_hasSum Z1 (fun n => ?_) h2 N
    --> n : ℕ  ⊢ ‖(c n).re * x ^ n‖ ≤ B * (1 / Z) ^ n
    rw [norm_mul, norm_pow]; /-> ⊢ ‖(c n).re‖ * ‖x‖ ^ n ≤ B * (1 / Z) ^ n -/ exact (mul_le_of_le_one_right (abs_nonneg _) (pow_le_one₀ (abs_nonneg _) hx)).trans ((hc n).trans_eq (by ring))
  have R0 := (abs_nonneg _).trans (hp 0 (by simp))
  --> R0 : 0 ≤ B * (1 / Z) ^ N / (1 - 1 / Z)
  have fc : ContinuousOn f (uIcc (-1) 1) := by
    rw [uIcc_of_le (by norm_num)]
    --> ⊢ ContinuousOn f (Icc (-1) 1)
    refine ContinuousOn.congr (f := fun x : ℝ => (H x).re) (fun x hx => ?_) fun x hx => by simp [hf x (abs_le.2 hx)]
    --> x : ℝ;  hx : x ∈ Icc (-1) 1  ⊢ ContinuousWithinAt (fun x => (H ↑x).re) (Icc (-1) 1) x
    exact (Complex.continuous_re.continuousAt.comp ((hH x (by simpa using (abs_le.2 hx).trans hZ.le)).1.continuousAt.comp Complex.continuous_ofReal.continuousAt)).continuousWithinAt
  have a1 := avg_le (f := fun x => (1 - e * x ^ 2) * f x - (1 - e * x ^ 2) * p x) fun x hx => by
    --> x : ℝ;  hx : |x| ≤ 1  ⊢ |(1 - e * x ^ 2) * f x - (1 - e * x ^ 2) * p x| ≤ ?m.738
    have := (sq_le_one_iff_abs_le_one x).2 hx
    --> this : x ^ 2 ≤ 1
    rw [← mul_sub, abs_mul]; /-> ⊢ |1 - e * x ^ 2| * |f x - p x| ≤ ?m.738 -/ exact (mul_le_of_le_one_left (abs_nonneg _) (abs_le.2 (by constructor <;> nlinarith [he.1, he.2, sq_nonneg x]))).trans (hp x hx)
  --> a1 : |avg fun x => (1 - e * x ^ 2) * f x - (1 - e * x ^ 2) * p x| ≤ B * (1 / Z) ^ N / (1 - 1 / Z)
  rw [avg, intervalIntegral.integral_sub (ContinuousOn.intervalIntegrable (by fun_prop)) (Continuous.intervalIntegrable (by fun_prop) _ _), abs_le] at a1
  --> a1 : -(B * (1 / Z) ^ N / (1 - 1 / Z)) ≤ ((∫ (x : ℝ) in -1..1, (1 - e * x ^ 2) * f x) - ∫ (x : ℝ) in -1..1, (1 - e * x ^ 2) * p x) / 2 ∧ ((∫ (x : ℝ) in -1..1, (1 - e * x ^ 2) * f x) - ∫ (x : ℝ) in -1..1, (1 - e * x ^ 2) * p x) / 2 ≤ B * (1 / Z) ^ N / (1 - 1 / Z)
  have a2 := (Near.sum (.range (rSize r)) fun i hi => (hp _ (r1 i (Finset.mem_range.1 hi))).amul (wgt r i)).bounds
  --> a2 : ∑ i ∈ Finset.range (rSize r), wgt r i * p (node r i) - ∑ i ∈ Finset.range (rSize r), |wgt r i| * (B * (1 / Z) ^ N / (1 - 1 / Z)) ≤ ∑ i ∈ Finset.range (rSize r), wgt r i * f (node r i) ∧ ∑ i ∈ Finset.range (rSize r), wgt r i * f (node r i) ≤ ∑ i ∈ Finset.range (rSize r), wgt r i * p (node r i) + ∑ i ∈ Finset.range (rSize r), |wgt r i| * (B * (1 / Z) ^ N / (1 - 1 / Z))
  rw [← Finset.sum_mul] at a2
  --> a2 : … - (∑ i ∈ Finset.range (rSize r), |wgt r i|) * (B * (1 / Z) ^ N / (1 - 1 / Z)) ≤ … ∧ … ≤ … + (∑ i ∈ Finset.range (rSize r), |wgt r i|) * (B * (1 / Z) ^ N / (1 - 1 / Z))
  have a3 : Near (∫ x in (-1 : ℝ)..1, (1 - e * x ^ 2) * p x) (∑ i ∈ .range (rSize r), wgt r i * p (node r i))
      (B * ∑ n ∈ .range N, |(1 + (-1) ^ n) * (1 / ((n : ℝ) + 1) - e / (n + 3)) - ∑ i ∈ .range (rSize r), wgt r i * node r i ^ n| / Z ^ n) := by
    simp only [p, Finset.mul_sum]
    --> ⊢ Near (∫ (x : ℝ) in -1..1, ∑ i ∈ Finset.range N, (1 - e * x ^ 2) * ((c i).re * x ^ i)) (∑ x ∈ Finset.range (rSize r), ∑ i ∈ Finset.range N, wgt r x * ((c i).re * node r x ^ i)) (∑ i ∈ Finset.range N, B * (|(1 + (-1) ^ i) * (1 / (↑i + 1) - e / (↑i + 3)) - ∑ i_1 ∈ Finset.range (rSize r), wgt r i_1 * node r i_1 ^ i| / Z ^ i))
    rw [intervalIntegral.integral_finset_sum fun _ _ => Continuous.intervalIntegrable (by fun_prop) _ _, Finset.sum_comm]
    --> ⊢ Near (∑ i ∈ Finset.range N, ∫ (x : ℝ) in -1..1, …) (∑ y ∈ Finset.range N, ∑ x ∈ Finset.range (rSize r), wgt r x * ((c y).re * node r x ^ y)) …
    refine .sum _ fun n _ => ?_
    --> n : ℕ;  x✝ : n ∈ Finset.range N
    --> ⊢ Near (∫ (x : ℝ) in -1..1, (1 - e * x ^ 2) * ((c n).re * x ^ n)) (∑ x ∈ Finset.range (rSize r), wgt r x * ((c n).re * node r x ^ n)) (B * (|(1 + (-1) ^ n) * (1 / (↑n + 1) - e / (↑n + 3)) - ∑ i ∈ Finset.range (rSize r), wgt r i * node r i ^ n| / Z ^ n))
    have : ∫ x in (-1 : ℝ)..1, (1 - e * x ^ 2) * x ^ n = (1 + (-1) ^ n) * (1 / ((n : ℝ) + 1) - e / (n + 3)) := by
      simp only [show ∀ x : ℝ, (1 - e * x ^ 2) * x ^ n = x ^ n - e * x ^ (n + 2) by intro x; /-> x : ℝ -/ ring]
      --> ⊢ ∫ (x : ℝ) in -1..1, x ^ n - e * x ^ (n + 2) = (1 + (-1) ^ n) * (1 / (↑n + 1) - e / (↑n + 3))
      rw [intervalIntegral.integral_sub (Continuous.intervalIntegrable (by fun_prop) _ _) (Continuous.intervalIntegrable (by fun_prop) _ _)]; simp; /-> ⊢ (1 - (-1) ^ (n + 1)) / (↑n + 1) - e * ((1 - (-1) ^ (n + 2 + 1)) / (↑n + 2 + 1)) = (1 + (-1) ^ n) * ((↑n + 1)⁻¹ - e / (↑n + 3)) -/ ring
    simp only [mul_left_comm _ (c n).re]
    --> ⊢ Near (∫ (x : ℝ) in -1..1, (c n).re * ((1 - e * x ^ 2) * x ^ n)) (∑ x ∈ Finset.range (rSize r), (c n).re * (wgt r x * node r x ^ n)) …
    rw [intervalIntegral.integral_const_mul, this, ← Finset.mul_sum, Near, ← mul_sub, abs_mul]
    --> ⊢ |(c n).re| * … ≤ B * (|(1 + (-1) ^ n) * (1 / (↑n + 1) - e / (↑n + 3)) - ∑ i ∈ Finset.range (rSize r), wgt r i * node r i ^ n| / Z ^ n)
    exact (mul_le_mul_of_nonneg_right (hc n) (abs_nonneg _)).trans_eq (by ring)
  have a4 := mul_le_mul_of_nonneg_right r2 R0
  --> a4 : (∑ i ∈ Finset.range (rSize r), |wgt r i|) * (B * (1 / Z) ^ N / (1 - 1 / Z)) ≤ 3 * (B * (1 / Z) ^ N / (1 - 1 / Z))
  rw [ruleErr, mul_add, show B * (5 / Z ^ N / (1 - 1 / Z)) = 5 * (B * (1 / Z) ^ N / (1 - 1 / Z)) by ring]
  --> ⊢ Near … … (B * ∑ n ∈ Finset.range N, |(1 + (-1) ^ n) * (1 / (↑n + 1) - e / (↑n + 3)) - ∑ i ∈ Finset.range (rSize r), wgt r i * node r i ^ n| / Z ^ n + 5 * (B * (1 / Z) ^ N / (1 - 1 / Z)))
  apply Near.of <;> linarith [a1.1, a1.2, a2.1, a2.2, a3.bounds.1, a3.bounds.2]

def qc (β γ : ℝ) (w : ℂ × ℂ) : ℂ := Complex.exp w.1 + β * Complex.exp (-w.1) + 2 * γ * w.2
@[fun_prop] lemma qc_diff (β γ : ℝ) : Differentiable ℂ (qc β γ) := by unfold qc; /-> ⊢ Differentiable ℂ fun w => Complex.exp w.1 + ↑β * Complex.exp (-w.1) + 2 * ↑γ * w.2 -/ fun_prop
lemma qc_real (β γ t z : ℝ) : qc β γ (t, z) = (exp t + β * exp (-t) + 2 * γ * z : ℝ) := by simp [qc]
/-- At the complex shape `w`, the three extreme denominators lie in one half-plane. -/
structure Half (o : ℂ) (w : ℂ × ℂ) : Prop where
  norm : ‖o‖ ≤ 1
  re : 0 < o.re
  p : exp w.1.re / 50 ≤ (o * Complex.exp w.1).re
  k : exp (-w.1.re) / 50 ≤ (o * Complex.exp (-w.1)).re
  q : cosh w.1.re / 25 ≤ (o * qc 1 0.931 w).re
  z : ‖w.2‖ ≤ 55 * cosh w.1.re
def Dom (w : ℂ × ℂ) : Prop := ∃ o, Half o w
lemma Half.le {o w} (h : Half o w) (x : ℂ) : (o * x).re ≤ ‖x‖ := (Complex.re_le_norm _).trans (by rw [norm_mul]; /-> ⊢ ‖o‖ * ‖x‖ ≤ ‖x‖ -/ exact mul_le_of_le_one_left (norm_nonneg _) h.norm)
lemma qc_re {β γ : ℝ} (h : 0 ≤ γ ∧ γ ≤ 0.931 * min 1 β) {o w} (hw : Half o w) : (exp w.1.re + β * exp (-w.1.re)) / 50 ≤ (o * qc β γ w).re := by
  obtain ⟨x, rfl⟩ : ∃ x, 0.931 * x = γ := ⟨γ / 0.931, by ring⟩
  --> ⊢ (rexp w.1.re + β * rexp (-w.1.re)) / 50 ≤ (o * qc β (0.931 * x) w).re
  rw [show o * qc β (0.931 * x) w = (1 - x : ℝ) * (o * Complex.exp w.1) + (β - x : ℝ) * (o * Complex.exp (-w.1)) + x * (o * qc 1 0.931 w) by unfold qc; push_cast; /-> ⊢ o * (Complex.exp w.1 + ↑β * Complex.exp (-w.1) + 2 * (0.931 * ↑x) * w.2) = (1 - ↑x) * (o * Complex.exp w.1) + (↑β - ↑x) * (o * Complex.exp (-w.1)) + ↑x * (o * (Complex.exp w.1 + 1 * Complex.exp (-w.1) + 2 * 0.931 * w.2)) -/ ring]
  --> ⊢ … ≤ (↑(1 - x) * (o * Complex.exp w.1) + ↑(β - x) * (o * Complex.exp (-w.1)) + ↑x * (o * qc 1 0.931 w)).re
  simp only [Complex.add_re, Complex.re_ofReal_mul]
  --> ⊢ … ≤ (1 - x) * (o * Complex.exp w.1).re + (β - x) * (o * Complex.exp (-w.1)).re + x * (o * qc 1 0.931 w).re
  have := hw.q; rw [cosh_eq] at this
  --> this : (rexp w.1.re + rexp (-w.1.re)) / 2 / 25 ≤ (o * qc 1 0.931 w).re
  linarith [mul_le_mul_of_nonneg_left hw.p (a := 1 - x) (by linarith [h.2, min_le_left 1 β]), mul_le_mul_of_nonneg_left hw.k (a := β - x) (by linarith [h.2, min_le_right 1 β]),
    mul_le_mul_of_nonneg_left this (a := x) (by linarith [h.1])]
lemma half_one {w : ℂ × ℂ} (h : 0.931 * ‖w.2‖ ≤ (cos w.1.im - 0.02) * cosh w.1.re) : Half 1 w := by
  have c0 : 0 ≤ cos w.1.im - 0.02 := nonneg_of_mul_nonneg_left (le_trans (by positivity) h) (cosh_pos _)
  refine ⟨by simp, by simp, ?_, ?_, ?_, by nlinarith [cos_le_one w.1.im, cosh_pos w.1.re]⟩
  --> ⊢ rexp w.1.re / 50 ≤ (1 * Complex.exp w.1).re
  · simp [Complex.exp_re]; /-> ⊢ rexp w.1.re / 50 ≤ rexp w.1.re * cos w.1.im -/ nlinarith [exp_pos w.1.re]
  --> ⊢ rexp (-w.1.re) / 50 ≤ (1 * Complex.exp (-w.1)).re
  · simp [Complex.exp_re]; /-> ⊢ rexp (-w.1.re) / 50 ≤ rexp (-w.1.re) * cos w.1.im -/ nlinarith [exp_pos (-w.1.re)]
  --> ⊢ cosh w.1.re / 25 ≤ (1 * qc 1 0.931 w).re
  · rw [cosh_eq] at h ⊢; simp [qc, Complex.exp_re, -Complex.ofReal_ofScientific]; /-> h : 0.931 * ‖w.2‖ ≤ (cos w.1.im - 2e-2) * ((rexp w.1.re + rexp (-w.1.re)) / 2)  ⊢ (rexp w.1.re + rexp (-w.1.re)) / 2 / 25 ≤ rexp w.1.re * cos w.1.im + rexp (-w.1.re) * cos w.1.im + 2 * 0.931 * w.2.re -/ linarith [(abs_le.1 (Complex.abs_re_le_norm w.2)).1]
lemma dom_slit {t Z : ℝ} {v : ℂ} (h0 : 0 ≤ Z) (hZ : 0.931 * Z ≤ cosh t) (h1 : 1 / 7 ≤ v.re) (h2 : ‖v‖ ≤ 7) : Dom (t, Z * (v ^ 2 - 1)) := by
  have h3 := h1.trans (Complex.re_le_norm v)
  --> h3 : 1 / 7 ≤ ‖v‖
  have v0 : 0 < ‖v‖ := by linarith
  obtain ⟨o, o1, o2, o3⟩ : ∃ o : ℂ, ‖o‖ ≤ 1 ∧ 1 / 50 ≤ o.re ∧ 1 / 50 ≤ (o * v ^ 2).re := by
    refine ⟨(‖v‖⁻¹ : ℝ) * starRingEnd ℂ v, by simp [v0.ne'], ?_, ?_⟩
    --> ⊢ 1 / 50 ≤ (↑‖v‖⁻¹ * (starRingEnd ℂ) v).re
    · rw [Complex.re_ofReal_mul, Complex.conj_re, le_inv_mul_iff₀ v0]; /-> ⊢ ‖v‖ * (1 / 50) ≤ v.re -/ linarith
    --> ⊢ 1 / 50 ≤ (↑‖v‖⁻¹ * (starRingEnd ℂ) v * v ^ 2).re
    · rw [pow_two, mul_assoc, ← mul_assoc _ v, Complex.conj_mul', ← Complex.ofReal_pow, Complex.re_ofReal_mul, Complex.re_ofReal_mul]; field_simp; /-> ⊢ 1 ≤ 50 * ‖v‖ * v.re -/ nlinarith
  have e (t : ℝ) : exp t / 50 ≤ (o * Complex.exp t).re := by rw [← Complex.ofReal_exp, Complex.re_mul_ofReal]; /-> ⊢ rexp t / 50 ≤ o.re * rexp t -/ nlinarith [exp_pos t]
  refine ⟨o, o1, by linarith, e t, by simpa only [Complex.ofReal_neg, Complex.ofReal_re] using e (-t), ?_, ?_⟩
  --> ⊢ cosh (↑t, ↑Z * (v ^ 2 - 1)).1.re / 25 ≤ (o * qc 1 0.931 (↑t, ↑Z * (v ^ 2 - 1))).re
  · rw [show o * qc 1 0.931 (t, Z * (v ^ 2 - 1)) = (2 * (cosh t - 0.931 * Z) : ℝ) * o + (2 * (0.931 * Z) : ℝ) * (o * v ^ 2) by rw [cosh_eq]; unfold qc; push_cast; /-> ⊢ o * (Complex.exp ↑t + 1 * Complex.exp (-↑t) + 2 * 0.931 * (↑Z * (v ^ 2 - 1))) = 2 * ((Complex.exp ↑t + Complex.exp (-↑t)) / 2 - 0.931 * ↑Z) * o + 2 * (0.931 * ↑Z) * (o * v ^ 2) -/ ring]
    --> ⊢ … ≤ (↑(2 * (cosh t - 0.931 * Z)) * o + ↑(2 * (0.931 * Z)) * (o * v ^ 2)).re
    simp only [Complex.add_re, Complex.re_ofReal_mul, Complex.ofReal_re]
    --> ⊢ cosh t / 25 ≤ 2 * (cosh t - 0.931 * Z) * o.re + 2 * (0.931 * Z) * (o * v ^ 2).re
    linarith [mul_le_mul_of_nonneg_left o2 (sub_nonneg.2 hZ), mul_le_mul_of_nonneg_left o3 h0]
  --> ⊢ ‖(↑t, ↑Z * (v ^ 2 - 1)).2‖ ≤ 55 * cosh (↑t, ↑Z * (v ^ 2 - 1)).1.re
  · have : ‖v ^ 2 - 1‖ ≤ 50 := (norm_sub_le _ _).trans (by rw [norm_pow, norm_one]; /-> ⊢ ‖v‖ ^ 2 + 1 ≤ 50 -/ nlinarith)
    simp only [norm_mul, Complex.norm_of_nonneg h0, Complex.ofReal_re]; /-> ⊢ Z * ‖v ^ 2 - 1‖ ≤ 55 * cosh t -/ nlinarith
/-- `f` extends to `Dom`, where it is at most `B exp (-l |t|)`. -/
def An (f : ℝ → ℝ → ℝ) (B l : ℝ) : Prop := ∃ H : ℂ × ℂ → ℂ, (∀ t z : ℝ, |z| ≤ 1 → H (t, z) = f t z) ∧
  ∀ w, Dom w → DifferentiableAt ℂ H w ∧ ‖H w‖ ≤ B * exp (-l * |w.1.re|)
lemma half_real (t : ℝ) {z : ℝ} (hz : |z| ≤ 1) : Half 1 (t, z) := half_one (by simp; /-> ⊢ 0.931 * |z| ≤ (1 - 2e-2) * cosh t -/ linarith [one_le_cosh t])
lemma dom_real (t : ℝ) {z : ℝ} (hz : |z| ≤ 1) : Dom (t, z) := ⟨_, half_real t hz⟩
lemma Dom.flip {w} (h : Dom w) : Dom (-w.1, w.2) := by
  obtain ⟨o, h⟩ := h
  --> o : ℂ;  h : Half o w
  exact ⟨o, h.norm, h.re, h.k, by simpa using h.p, by rw [show qc 1 0.931 (-w.1, w.2) = qc 1 0.931 w by simp [qc, add_comm]]; simpa using h.q, by simpa using h.z⟩
lemma mobius_bd {u : ℂ} {r : ℝ} (h : ‖u‖ ≤ r) (hr : r < 1) : 1 - r ≤ ‖1 - u‖ ∧ ‖(1 + u) / (1 - u)‖ ≤ (1 + r) / (1 - r) ∧ (1 + -r) / (1 - -r) ≤ ((1 + u) / (1 - u)).re := by
  have r0 := (norm_nonneg _).trans h; have r1 := sub_pos.2 hr
  --> r0 : 0 ≤ r;  r1 : 0 < 1 - r
  have a : 1 - r ≤ ‖1 - u‖ := by linarith [norm_sub_norm_le 1 u, norm_one (α := ℂ)]
  have b : ‖1 - u‖ ≤ 1 + r := by linarith [norm_sub_le 1 u, norm_one (α := ℂ)]
  refine ⟨a, by rw [norm_div]; gcongr; linarith [norm_add_le 1 u, norm_one (α := ℂ)], ?_⟩
  --> ⊢ (1 + -r) / (1 - -r) ≤ ((1 + u) / (1 - u)).re
  have := r1.trans_le a
  --> this : 0 < ‖1 - u‖
  calc _ = (1 - r ^ 2) / (1 + r) ^ 2 := by rw [sub_neg_eq_add]; field_simp; /-> ⊢ (1 + -r) * (1 + r) = 1 - r ^ 2 -/ ring
    _ ≤ (1 - ‖u‖ ^ 2) / ‖1 - u‖ ^ 2 := by gcongr; /-> ⊢ 0 ≤ 1 - ‖u‖ ^ 2 -/ nlinarith [norm_nonneg u]
    _ = _ := by rw [Complex.div_re, Complex.sq_norm, Complex.sq_norm, Complex.normSq_apply u]; simp; /-> ⊢ (1 - (u.re * u.re + u.im * u.im)) / Complex.normSq (1 - u) = (1 + u.re) * (1 - u.re) / Complex.normSq (1 - u) + -(u.im * u.im) / Complex.normSq (1 - u) -/ ring
lemma z_rule (F : Facts) {P : ℕ} (hP : P < nPan) {t B : ℝ} (ht : edge P ≤ t) (f : ℝ → ℝ) (H : ℂ → ℂ) (hf : ∀ x : ℝ, |x| ≤ 1 → H x = f x)
    (hH : ∀ w, Dom (t, w) → DifferentiableAt ℂ H w ∧ ‖H w‖ ≤ B) :
    Near (∫ x in (-1 : ℝ)..1, (1 - x ^ 2) * f x) (∑ j ∈ .range (rSize (pRule P 1)), zW P j * f (zN P j)) (B * zErr P) := by
  have ⟨_, _, _, _, _, _, _, _, _, _, _, ⟨_, he, hp⟩, _⟩ := F
  --> left✝¹¹ : 0.93 < s0 ∧ s0 < 0.931;  left✝¹⁰ : (∀ k < 3, ∀ n < pCount k, 0 ≤ pCoef k n) ∧ 1 < pw 2 2
  --> left✝⁹ : 0 < nTs ∧ ∀ k < nTs, tailUp ((↑k + 1 / 2) / ↑nTs) (1 / 2 / ↑nTs) ≤ pw 0 ((1 - (↑k / ↑nTs) ^ 2) / gam)
  --> left✝⁸ : ∀ i < 11, ∀ a < 11, ∀ b < 11, ∀ c < 11, 10 < i + a + b + c ∨ index i a b c < nMom ∧ expo (index i a b c) 0 = i ∧ expo (index i a b c) 1 = a ∧ expo (index i a b c) 2 = b ∧ expo (index i a b c) 3 = c
  --> left✝⁷ : psd nMom fun i j => (2 * Xm i j - ∑ k ∈ Finset.range nMom, Xm i k * GramX j k + if i = j then mu / (2 * π ^ 2) * kDiag i else 0) + d0 / (4 * π) * ∑ r ∈ Finset.range 9, chanV r i * chanV r j
  --> left✝⁶ : 0 < nZs ∧ 14e-4 ≤ omLow ∧ cut 0 = -14 ∧ (∀ a < nCut + 1, cut (nCut - a) = -cut a) ∧ ∀ a < nCut, cut a < cut (a + 1) ∧ ↑(knot a) ≤ 4 * cut a + 100 ∧ 4 * cut (a + 1) + 99 ≤ ↑(knot a)
  --> left✝⁵ : (∀ a < nCut, ∀ b < nZs, omLow ≤ oM a b - oR a b) ∧ omLow ≤ 1 - (pot 0 1 + pot 1 0) - (potRad 0 4e-6 1 8e-6 + potRad 1 8e-6 0 4e-6)
  --> left✝⁴ : (∀ i < 6, 0 ≤ allow i ∧ 0 < weight i ∧ ∑ j ∈ Finset.range 6, (direct i j + excess i j + (direct j i + excess j i)) / 2 * weight j / weight i + allow i ≤ 1) ∧ direct 4 4 + direct 5 5 ≤ 0.21
  --> left✝³ : ∀ b < 17, b = 1 ∨ psd 480 fun i j => (∑ d ∈ Finset.range 35, if j / 6 + 17 = i / 6 + d then blk b (i % 6) (j % 6) d else 0) + if i = j then hNorm b (i % 6 / 3) * allow (i % 6) / 20 else 0
  --> left✝² : ∀ j < nSrc, 0 < sb j ∧ 0 < sC j ∧ (0 ≤ sa j ∧ sa j ≤ 0.931 * min 1 (sB j)) ∧ 0 ≤ s0 * (1 - sa j) ∧ s0 * (1 - sa j) ≤ 0.931 * min 1 (sC j)
  --> left✝¹ : ∀ r < nRule, (∀ i < rSize r, |node r i| ≤ 1) ∧ ∑ i ∈ Finset.range (rSize r), |wgt r i| ≤ 3
  --> left✝ : edge 0 = 0;  he : ∀ P < nPan + 1, 0 ≤ edge P
  --> right✝ : (0 < eps ∧ eps ≤ 6e-8 ∧ 200 * (|quad 1| + err 1) + 5053 * (quad 0 + err 0) < eps * (quad 2 - err 2)) ∧ (0 < Numerics.lower ∧ 0 < Numerics.upper ∧ Numerics.lower / (Numerics.lower + 1) ≤ (1 - eps / 2.2) * s0 ∧ s0 ≤ (1 - eps / 220) * (Numerics.upper / (Numerics.upper + 1))) ∧ True
  obtain ⟨-, r1, -, -, z0, z1, -⟩ := hp P hP
  --> r1 : pRule P 1 < nRule;  z0 : 1 < pZ P
  --> z1 : if P < nMapped then 0.931 * pZ P ≤ (rexp (edge P) + rexp (-edge P)) / 2 ∧ 0 < vQ P ∧ vQ P < pRho P ∧ pRho P < 1 ∧ 1 / 7 ≤ mob P (-pRho P) ∧ mob P (pRho P) ≤ 7 else 0.931 * pZ P ≤ 0.49 * (rexp (edge P) + rexp (-edge P))
  have hc := cosh_le_cosh.2 (abs_le_abs_of_nonneg (he P (by omega)) ht); rw [cosh_eq] at hc
  --> hc : (rexp (edge P) + rexp (-edge P)) / 2 ≤ cosh t
  by_cases hm : P < nMapped <;> simp only [zW, zN, zErr, hm, if_true, if_false] at z1 ⊢
  swap
  --> hm : ¬P < nMapped;  z1 : 0.931 * pZ P ≤ 0.49 * (rexp (edge P) + rexp (-edge P))
  --> ⊢ Near … (∑ x ∈ Finset.range (rSize (pRule P 1)), wgt (pRule P 1) x * f (node (pRule P 1) x)) (B * ruleErr (pRule P 1) 1 (pZ P) (pTerms P 1))
  · simpa only [one_mul] using rule_err F r1 (e := 1) (by simp) z0 (pTerms P 1) f H hf fun w hw => hH w ⟨_, half_one (by simp; /-> w : ℂ;  hw : ‖w‖ ≤ pZ P  ⊢ 0.931 * ‖w‖ ≤ (1 - 2e-2) * cosh t -/ linarith only [hw, z1, hc])⟩
  --> hm : P < nMapped
  --> z1 : 0.931 * pZ P ≤ (rexp (edge P) + rexp (-edge P)) / 2 ∧ 0 < vQ P ∧ vQ P < pRho P ∧ pRho P < 1 ∧ 1 / 7 ≤ mob P (-pRho P) ∧ mob P (pRho P) ≤ 7
  --> ⊢ (long)
  obtain ⟨z1, q0, q1, q2, v1, v2⟩ := z1
  --> z1 : 0.931 * pZ P ≤ (rexp (edge P) + rexp (-edge P)) / 2;  q0 : 0 < vQ P;  q1 : vQ P < pRho P
  --> q2 : pRho P < 1;  v1 : 1 / 7 ≤ mob P (-pRho P);  v2 : mob P (pRho P) ≤ 7  ⊢ (long)
  have Z0 : 0 < pZ P := by linarith only [z0]
  have Z1 : 0 < 1 - 1 / pZ P := sub_pos.2 ((div_lt_one Z0).2 z0)
  have l0 : 0 < vLo P := by unfold vLo; /-> ⊢ 0 < √√(1 - 1 / pZ P) -/ positivity
  have h0 : 0 < vHi P := by unfold vHi; /-> ⊢ 0 < √√(1 + 1 / pZ P) -/ positivity
  have g0 : 0 < vG P := mul_pos l0 h0
  have e1 : pZ P * (mob P (vQ P * 1) ^ 2 - 1) = 1 := by
    rw [show mob P (vQ P * 1) = vHi P ^ 2 by rw [mob, ← mul_div_assoc, div_eq_iff (by linarith only [q1, q2]), vG, vQ]; field_simp; /-> ⊢ vLo P * (vHi P + vLo P + (vHi P - vLo P)) = vHi P * (vHi P + vLo P - (vHi P - vLo P)) -/ ring,
      vHi, sq_sqrt (sqrt_nonneg _), sq_sqrt (by positivity)]; field_simp; /-> ⊢ pZ P + 1 - pZ P = 1 -/ ring
  have e2 : pZ P * (mob P (vQ P * -1) ^ 2 - 1) = -1 := by
    rw [show mob P (vQ P * -1) = vLo P ^ 2 by rw [mob, ← mul_div_assoc, div_eq_iff (by linarith only [q0]), vG, vQ]; field_simp; /-> ⊢ vHi P * (vHi P + vLo P + -(vHi P - vLo P)) = vLo P * (vHi P + vLo P - -(vHi P - vLo P)) -/ ring,
      vLo, sq_sqrt (sqrt_nonneg _), sq_sqrt Z1.le]; field_simp; /-> ⊢ pZ P - 1 - pZ P = -1 -/ ring
  simp only [mob] at e1 e2 v1 v2 ⊢
  --> v1 : 1 / 7 ≤ vG P * ((1 + -pRho P) / (1 - -pRho P));  v2 : vG P * ((1 + pRho P) / (1 - pRho P)) ≤ 7
  --> e1 : pZ P * ((vG P * ((1 + vQ P * 1) / (1 - vQ P * 1))) ^ 2 - 1) = 1
  --> e2 : pZ P * ((vG P * ((1 + vQ P * -1) / (1 - vQ P * -1))) ^ 2 - 1) = -1  ⊢ (long)
  generalize vQ P = r at *; generalize vG P = g at *; generalize pRho P = ρ at *; generalize pZ P = Z at *
  --> r : ℝ;  q0 : 0 < r;  g : ℝ;  g0 : 0 < g;  ρ : ℝ;  q2 : ρ < 1;  q1 : r < ρ
  --> v1 : 1 / 7 ≤ g * ((1 + -ρ) / (1 - -ρ));  v2 : g * ((1 + ρ) / (1 - ρ)) ≤ 7;  Z : ℝ;  z0 : 1 < Z
  --> z1 : 0.931 * Z ≤ (rexp (edge P) + rexp (-edge P)) / 2;  Z0 : 0 < Z;  Z1 : 0 < 1 - 1 / Z
  --> e1 : Z * ((g * ((1 + r * 1) / (1 - r * 1))) ^ 2 - 1) = 1
  --> e2 : Z * ((g * ((1 + r * -1) / (1 - r * -1))) ^ 2 - 1) = -1  ⊢ (long)
  let φ := fun x : ℝ => Z * ((g * ((1 + r * x) / (1 - r * x))) ^ 2 - 1)
  let φ' := fun x : ℝ => 4 * Z * g * r * (g * ((1 + r * x) / (1 - r * x))) / (1 - r * x) ^ 2
  have hd (x) (hx : x ∈ Icc (-1 : ℝ) 1) : HasDerivAt φ (φ' x) x ∧ 0 ≤ φ' x := by
    have a : 0 < 1 - r * x := by nlinarith only [hx.2, q0, q1, q2]
    have b : 0 < 1 + r * x := by nlinarith only [hx.1, q0, q1, q2]
    have d := (hasDerivAt_id' x).const_mul r
    --> d : HasDerivAt (fun y => r * y) (r * 1) x
    exact ⟨((((((d.const_add 1).fun_div (d.const_sub 1) a.ne').const_mul g).fun_pow 2).sub_const 1).const_mul Z).congr_deriv (by simp only [φ']; norm_num; field_simp; ring), by positivity⟩
  have φc : ContinuousOn φ (Icc (-1) 1) := fun x hx => (hd x hx).1.continuousAt.continuousWithinAt
  have φm := monotoneOn_of_hasDerivWithinAt_nonneg (convex_Icc _ _) φc (fun x hx => (hd x (interior_subset hx)).1.hasDerivWithinAt) fun x hx => (hd x (interior_subset hx)).2
  --> φm : MonotoneOn φ (Icc (-1) 1)  ⊢ (long)
  have sub := intervalIntegral.integral_comp_mul_deriv_of_deriv_nonneg (a := -1) (b := 1) (f := φ) (f' := φ') (g := fun x => (1 - x ^ 2) * f x) (by simpa using φc)
    (fun x hx => (hd x (Ioo_subset_Icc_self (by simpa using hx))).1) fun x hx => (hd x (Ioo_subset_Icc_self (by simpa using hx))).2
  --> sub : ∫ (x : ℝ) in -1..1, ((fun x => (1 - x ^ 2) * f x) ∘ φ) x * φ' x = ∫ (u : ℝ) in φ (-1)..φ 1, (1 - u ^ 2) * f u
  --> ⊢ (long)
  rw [show φ 1 = 1 from e1, show φ (-1) = -1 from e2] at sub
  --> sub : ∫ (x : ℝ) in -1..1, ((fun x => (1 - x ^ 2) * f x) ∘ φ) x * φ' x = ∫ (u : ℝ) in -1..1, (1 - u ^ 2) * f u
  --> ⊢ (long)
  let v := fun w : ℂ => g * ((1 + r * w) / (1 - r * w))
  refine (rule_err F r1 (e := 0) (B := (1 + (Z * ((g * ((1 + ρ) / (1 - ρ))) ^ 2 + 1)) ^ 2) * B * (4 * Z * g * r * (g * ((1 + ρ) / (1 - ρ))) / (1 - ρ) ^ 2)) (by simp)
    ((one_lt_div q0).2 q1) (pTerms P 1) (fun x => (1 - φ x ^ 2) * f (φ x) * φ' x)
    (fun w => (1 - (Z * (v w ^ 2 - 1)) ^ 2) * H (Z * (v w ^ 2 - 1)) * ((4 * Z * g * r : ℝ) * v w / (1 - r * w) ^ 2)) (fun x hx => ?_) fun w hw => ?_).cast
      (by rw [← sub]; simp) (Finset.sum_congr rfl fun _ _ => by simp only [φ, φ']; ac_rfl) (by ac_rfl)
  --> x : ℝ;  hx : |x| ≤ 1
  --> ⊢ (1 - (↑Z * (v ↑x ^ 2 - 1)) ^ 2) * H (↑Z * (v ↑x ^ 2 - 1)) * (↑(4 * Z * g * r) * v ↑x / (1 - ↑r * ↑x) ^ 2) = ↑((1 - φ x ^ 2) * f (φ x) * φ' x)
  · replace hx := abs_le.1 hx
    --> hx : -1 ≤ x ∧ x ≤ 1
    rw [show Z * (v x ^ 2 - 1) = φ x by simp [v, φ], hf _ (abs_le.2 ⟨e2.ge.trans (φm (by simp) hx hx.1), (φm hx (by simp) hx.2).trans e1.le⟩)]; /-> ⊢ (1 - ↑(φ x) ^ 2) * ↑(f (φ x)) * … = ↑((1 - φ x ^ 2) * f (φ x) * φ' x) -/ simp [v, φ']
  --> w : ℂ;  hw : ‖w‖ ≤ ρ / r
  --> ⊢ DifferentiableAt ℂ (fun w => (1 - (↑Z * (v w ^ 2 - 1)) ^ 2) * H (↑Z * (v w ^ 2 - 1)) * (↑(4 * Z * g * r) * v w / (1 - ↑r * w) ^ 2)) w ∧ ‖(1 - (↑Z * (v w ^ 2 - 1)) ^ 2) * H (↑Z * (v w ^ 2 - 1)) * (↑(4 * Z * g * r) * v w / (1 - ↑r * w) ^ 2)‖ ≤ (1 + (Z * ((g * ((1 + ρ) / (1 - ρ))) ^ 2 + 1)) ^ 2) * B * (4 * Z * g * r * (g * ((1 + ρ) / (1 - ρ))) / (1 - ρ) ^ 2)
  obtain ⟨m1, m2, m3⟩ := mobius_bd (u := r * w) (by rwa [norm_mul, Complex.norm_of_nonneg q0.le, ← le_div_iff₀' q0]) q2
  --> m1 : 1 - ρ ≤ ‖1 - ↑r * w‖;  m2 : ‖(1 + ↑r * w) / (1 - ↑r * w)‖ ≤ (1 + ρ) / (1 - ρ)
  --> m3 : (1 + -ρ) / (1 - -ρ) ≤ ((1 + ↑r * w) / (1 - ↑r * w)).re
  have ρ1 := sub_pos.2 q2; have ρ0 := q0.trans q1
  --> ρ1 : 0 < 1 - ρ;  ρ0 : 0 < ρ
  have n1 : ‖v w‖ ≤ g * ((1 + ρ) / (1 - ρ)) := norm_mul_le_of_le (Complex.norm_of_nonneg g0.le).le m2
  obtain ⟨d1, d2⟩ := hH _ (dom_slit (v := v w) Z0.le (z1.trans hc) (v1.trans (by rw [Complex.re_ofReal_mul]; exact mul_le_mul_of_nonneg_left m3 g0.le)) (n1.trans v2))
  --> d1 : DifferentiableAt ℂ H (↑Z * (v w ^ 2 - 1));  d2 : ‖H (↑Z * (v w ^ 2 - 1))‖ ≤ B
  have n0 := norm_pos_iff.1 (ρ1.trans_le m1); have n2 := pow_ne_zero 2 n0
  --> n0 : 1 - ↑r * w ≠ 0;  n2 : (1 - ↑r * w) ^ 2 ≠ 0
  have dv : DifferentiableAt ℂ v w := by fun_prop (disch := assumption)
  clear_value v
  refine ⟨.fun_mul (.fun_mul (by fun_prop) (d1.comp (f := fun w => Z * (v w ^ 2 - 1)) w (by fun_prop))) (by fun_prop (disch := assumption)), norm_mul_le_of_le (norm_mul_le_of_le ?_ d2) ?_⟩
  --> ⊢ ‖1 - (↑Z * (v w ^ 2 - 1)) ^ 2‖ ≤ 1 + (Z * ((g * ((1 + ρ) / (1 - ρ))) ^ 2 + 1)) ^ 2
  · refine (norm_sub_le _ _).trans ?_
    --> ⊢ ‖1‖ + ‖(↑Z * (v w ^ 2 - 1)) ^ 2‖ ≤ 1 + (Z * ((g * ((1 + ρ) / (1 - ρ))) ^ 2 + 1)) ^ 2
    rw [norm_one, norm_pow, norm_mul, Complex.norm_of_nonneg Z0.le]; gcongr
    --> ⊢ ‖v w ^ 2 - 1‖ ≤ (g * ((1 + ρ) / (1 - ρ))) ^ 2 + 1
    exact (norm_sub_le _ _).trans (by rw [norm_one, norm_pow]; /-> ⊢ ‖v w‖ ^ 2 + 1 ≤ (g * ((1 + ρ) / (1 - ρ))) ^ 2 + 1 -/ gcongr)
  --> ⊢ ‖↑(4 * Z * g * r) * v w / (1 - ↑r * w) ^ 2‖ ≤ 4 * Z * g * r * (g * ((1 + ρ) / (1 - ρ))) / (1 - ρ) ^ 2
  · rw [norm_div, norm_mul, norm_pow, Complex.norm_of_nonneg (by positivity)]; /-> ⊢ 4 * Z * g * r * ‖v w‖ / ‖1 - ↑r * w‖ ^ 2 ≤ 4 * Z * g * r * (g * ((1 + ρ) / (1 - ρ))) / (1 - ρ) ^ 2 -/ gcongr
lemma dom_log {v : ℂ} (v0 : 0 < v.re) (h : 0.03 * ‖v‖ ≤ v.re) {z : ℝ} (hz : |z| ≤ 1) : Dom (Complex.log (1 + v), z) := by
  have x1 := Complex.re_le_norm v
  --> x1 : v.re ≤ ‖v‖
  have n0 := v0.trans_le x1
  --> n0 : 0 < ‖v‖
  have m1 : 1 + v.re ≤ ‖1 + v‖ := Complex.re_le_norm (1 + v)
  have m0 : 0 < ‖1 + v‖ := by linarith
  have p0 := norm_pos_iff.1 m0
  --> p0 : 1 + v ≠ 0
  have n2 : ‖v‖ ^ 2 = v.re ^ 2 + v.im ^ 2 := by rw [Complex.sq_norm, Complex.normSq_apply]; /-> ⊢ v.re * v.re + v.im * v.im = v.re ^ 2 + v.im ^ 2 -/ ring
  have m2 : ‖1 + v‖ ^ 2 = 1 + 2 * v.re + ‖v‖ ^ 2 := by rw [n2, Complex.sq_norm, Complex.normSq_apply]; simp; /-> ⊢ (1 + v.re) * (1 + v.re) + v.im * v.im = 1 + 2 * v.re + (v.re ^ 2 + v.im ^ 2) -/ ring
  have c1 := one_le_cosh (Complex.log (1 + v)).re
  --> c1 : 1 ≤ cosh (Complex.log (1 + v)).re
  rcases le_total ‖v‖ 0.3 with k | k
  --> k : ‖v‖ ≤ 0.3
  · have : 0.951 ≤ cos (Complex.log (1 + v)).im := by
      rw [Complex.log_im, Complex.cos_arg p0, le_div_iff₀ m0, Complex.add_re, Complex.one_re, ← sq_le_sq₀ (by positivity) (by positivity)]
      --> ⊢ (0.951 * ‖1 + v‖) ^ 2 ≤ (1 + v.re) ^ 2
      nlinarith only [m2, k, n0, v0]
    exact ⟨_, half_one (by simp only [Complex.norm_real, norm_eq_abs]; /-> ⊢ 0.931 * |z| ≤ (cos (Complex.log (1 + v)).im - 2e-2) * cosh (Complex.log (1 + v)).re -/ nlinarith only [this, c1, hz])⟩
  --> k : 0.3 ≤ ‖v‖
  have e1 : ((1 + v) * starRingEnd ℂ v).re = v.re + ‖v‖ ^ 2 := by simp [n2]; /-> ⊢ (1 + v.re) * v.re + v.im * v.im = v.re + (v.re ^ 2 + v.im ^ 2) -/ ring
  have e2 : ((1 + v) * starRingEnd ℂ v * (1 + v)).re = v.re + ‖v‖ ^ 2 * (2 + v.re) := by simp [n2]; /-> ⊢ ((1 + v.re) * v.re + v.im * v.im) * (1 + v.re) - (-((1 + v.re) * v.im) + v.im * v.re) * v.im = v.re + (v.re ^ 2 + v.im ^ 2) * (2 + v.re) -/ ring
  have e3 : ((1 + v) * starRingEnd ℂ v * (1 + v)⁻¹).re = v.re := by rw [mul_right_comm, mul_inv_cancel₀ p0]; /-> ⊢ (1 * (starRingEnd ℂ) v).re = v.re -/ simp
  have e4 : ‖(1 + v) * starRingEnd ℂ v‖ = ‖1 + v‖ * ‖v‖ := by simp
  generalize (1 + v) * starRingEnd ℂ v = o at *
  --> o : ℂ;  e1 : o.re = v.re + ‖v‖ ^ 2;  e2 : (o * (1 + v)).re = v.re + ‖v‖ ^ 2 * (2 + v.re)
  --> e3 : (o * (1 + v)⁻¹).re = v.re;  e4 : ‖o‖ = ‖1 + v‖ * ‖v‖
  have e5 : (o * qc 1 0.931 (Complex.log (1 + v), z)).re = (o * (1 + v)).re + (o * (1 + v)⁻¹).re + 1.862 * z * o.re := by
    rw [← Complex.re_ofReal_mul, ← Complex.add_re, ← Complex.add_re, qc, Complex.exp_neg, Complex.exp_log p0]; congr 1; push_cast; /-> ⊢ o * (1 + v + 1 * (1 + v)⁻¹ + 2 * 0.931 * ↑z) = o * (1 + v) + o * (1 + v)⁻¹ + 1.862 * ↑z * o -/ ring
  have a := mul_le_mul_of_nonneg_left h (sq_nonneg ‖v‖)
  --> a : ‖v‖ ^ 2 * (3e-2 * ‖v‖) ≤ ‖v‖ ^ 2 * v.re
  refine ⟨((‖1 + v‖ * ‖v‖)⁻¹ : ℝ) * o, by rw [norm_mul, e4, Complex.norm_of_nonneg (by positivity)]; exact inv_mul_le_one, ?_, ?_, ?_, ?_, by
    --> ⊢ ‖(Complex.log (1 + v), ↑z).2‖ ≤ 55 * cosh (Complex.log (1 + v), ↑z).1.re
    simp only [Complex.norm_real, norm_eq_abs]; linarith only [c1, hz]⟩ <;>
    simp only [mul_assoc _ o, Complex.re_ofReal_mul, Complex.exp_neg, Complex.exp_log p0, cosh_eq, exp_neg, Complex.log_re, exp_log m0, e5, e1, e2, e3]
  --> ⊢ 0 < (‖1 + v‖ * ‖v‖)⁻¹ * (v.re + ‖v‖ ^ 2)
  · positivity
  --> ⊢ ‖1 + v‖ / 50 ≤ (‖1 + v‖ * ‖v‖)⁻¹ * (v.re + ‖v‖ ^ 2 * (2 + v.re))
  · field_simp; rw [m2]; /-> ⊢ (1 + 2 * v.re + ‖v‖ ^ 2) * ‖v‖ ≤ 50 * (v.re + ‖v‖ ^ 2 * (2 + v.re)) -/ linarith only [a, h, v0, mul_le_mul_of_nonneg_left x1 n0.le, sq_nonneg ‖v‖, pow_pos n0 3]
  --> ⊢ ‖1 + v‖⁻¹ / 50 ≤ (‖1 + v‖ * ‖v‖)⁻¹ * v.re
  · field_simp; /-> ⊢ ‖v‖ ≤ 50 * v.re -/ linarith only [h, v0]
  --> ⊢ (‖1 + v‖ + ‖1 + v‖⁻¹) / 2 / 25 ≤ (‖1 + v‖ * ‖v‖)⁻¹ * (v.re + ‖v‖ ^ 2 * (2 + v.re) + v.re + 1.862 * z * (v.re + ‖v‖ ^ 2))
  · field_simp; rw [m2]
    --> ⊢ (1 + 2 * v.re + ‖v‖ ^ 2 + 1) * ‖v‖ ≤ 2 * 25 * …
    linarith only [mul_le_mul_of_nonneg_left (abs_le.1 hz).1 (show 0 ≤ v.re + ‖v‖ ^ 2 by positivity), h, a, v0, mul_le_mul_of_nonneg_left k n0.le, n0,
      mul_le_mul_of_nonneg_left k (mul_pos n0 v0).le, pow_pos n0 3]
lemma t_rule (F : Facts) {P : ℕ} (hP : P < nPan) {z B : ℝ} (hz : |z| ≤ 1) (f : ℝ → ℝ) (H : ℂ → ℂ) (hf : ∀ x : ℝ, H x = f x)
    (hH : ∀ w, Dom (w, z) → edge P - 5 ≤ w.re → DifferentiableAt ℂ H w ∧ ‖H w‖ ≤ B) :
    Near (∫ x in edge P..edge (P + 1), f x) (∑ i ∈ .range (rSize (pRule P 0)), tW P i * f (tau P i)) (B * tErr P) := by
  obtain ⟨r0, -, p0, -, -, -, z1, -⟩ := F.2.2.2.2.2.2.2.2.2.2.2.1.2.2 P hP
  --> r0 : pRule P 0 < nRule;  p0 : 0 < pH P
  --> z1 : if P = 0 then pH P ≤ 1 ∧ 0.951 ≤ cos (2 * pH P) else 0 < edge P ∧ 0 < tQ P ∧ tQ P < 0.969
  by_cases hm : P = 0
  --> hm : P = 0
  · simp only [tW, tau, tErr, if_pos hm] at z1 ⊢
    --> z1 : pH P ≤ 1 ∧ 0.951 ≤ cos (2 * pH P)
    --> ⊢ Near … (∑ x ∈ Finset.range (rSize (pRule P 0)), wgt (pRule P 0) x * pH P * f (edge P + pH P + pH P * node (pRule P 0) x)) (B * (pH P * ruleErr (pRule P 0) 0 2 (pTerms P 0)))
    refine ((rule_err F r0 (e := 0) (B := B) (by simp) one_lt_two (pTerms P 0) (fun x => f (edge P + pH P + pH P * x)) (fun w => H (edge P + pH P + pH P * w))
      (fun x _ => by simp [← hf]) fun w hw => ?_).cmul p0.le).cast ?_ (by rw [Finset.mul_sum]; exact Finset.sum_congr rfl fun _ _ => by ring) (by ring)
    swap
    --> ⊢ pH P * ∫ (x : ℝ) in -1..1, (1 - 0 * x ^ 2) * f (edge P + pH P + pH P * x) = ∫ (x : ℝ) in edge P..edge (P + 1), f x
    · simp only [zero_mul, sub_zero, one_mul]; rw [intervalIntegral.mul_integral_comp_add_mul]; /-> ⊢ ∫ (x : ℝ) in edge P + pH P + pH P * -1..edge P + pH P + pH P * 1, f x = ∫ (x : ℝ) in edge P..edge (P + 1), f x -/ congr 1 <;> unfold pH <;> ring
    --> w : ℂ;  hw : ‖w‖ ≤ 2
    --> ⊢ DifferentiableAt ℂ (fun w => H (↑(edge P) + ↑(pH P) + ↑(pH P) * w)) w ∧ ‖H (↑(edge P) + ↑(pH P) + ↑(pH P) * w)‖ ≤ B
    have c1 : cos (2 * pH P) ≤ cos (pH P * w.im) := by
      rw [← cos_abs (pH P * _)]; refine cos_le_cos_of_nonneg_of_le_pi (abs_nonneg _) (by linarith [two_le_pi, z1.1]) ?_
      --> ⊢ |pH P * w.im| ≤ 2 * pH P
      rw [abs_mul, abs_of_pos p0]; /-> ⊢ pH P * |w.im| ≤ 2 * pH P -/ nlinarith only [(Complex.abs_im_le_norm w).trans hw, p0]
    obtain ⟨d1, d2⟩ := hH (edge P + pH P + pH P * w) ⟨_, half_one (by simp; /-> ⊢ 0.931 * |z| ≤ (cos (pH P * w.im) - 2e-2) * cosh (edge P + pH P + pH P * w.re) -/ nlinarith only [z1.2.trans c1, hz, one_le_cosh (edge P + pH P + pH P * w.re)])⟩
      (by simp; /-> ⊢ edge P ≤ edge P + pH P + pH P * w.re + 5 -/ nlinarith only [(abs_le.1 ((Complex.abs_re_le_norm w).trans hw)).1, p0, z1.1])
    --> d1 : DifferentiableAt ℂ H (↑(edge P) + ↑(pH P) + ↑(pH P) * w)
    --> d2 : ‖H (↑(edge P) + ↑(pH P) + ↑(pH P) * w)‖ ≤ B
    exact ⟨d1.comp (f := fun w : ℂ => edge P + pH P + pH P * w) w (by fun_prop), d2⟩
  --> hm : ¬P = 0
  simp only [tW, tau, tErr, if_neg hm] at z1 ⊢
  --> z1 : 0 < edge P ∧ 0 < tQ P ∧ tQ P < 0.969  ⊢ (long)
  obtain ⟨a0, q0, q1⟩ := z1
  --> a0 : 0 < edge P;  q0 : 0 < tQ P;  q1 : tQ P < 0.969  ⊢ (long)
  have ab : edge P < edge (P + 1) := by unfold pH at p0; /-> p0 : 0 < (edge (P + 1) - edge P) / 2 -/ linarith only [p0]
  have l0 := sub_pos.2 (one_lt_exp_iff.2 a0); have h0 := sub_pos.2 (one_lt_exp_iff.2 (a0.trans ab))
  --> l0 : 0 < rexp (edge P) - 1;  h0 : 0 < rexp (edge (P + 1)) - 1  ⊢ (long)
  have g1 : exp (edge P) - 1 ≤ tG P := (mul_self_sqrt l0.le).ge.trans (by unfold tG; /-> ⊢ √(rexp (edge P) - 1) * √(rexp (edge P) - 1) ≤ √(rexp (edge P) - 1) * √(rexp (edge (P + 1)) - 1) -/ gcongr)
  have g0 := l0.trans_le g1
  --> g0 : 0 < tG P  ⊢ (long)
  have e1 : log (1 + tG P * ((1 + tQ P * 1) / (1 - tQ P * 1))) = edge (P + 1) := by
    rw [show tG P * ((1 + tQ P * 1) / (1 - tQ P * 1)) = √(exp (edge (P + 1)) - 1) ^ 2 by rw [← mul_div_assoc, div_eq_iff (by linarith only [q1]), tG, tQ]; field_simp; ring, sq_sqrt h0.le]; /-> ⊢ log (1 + (rexp (edge (P + 1)) - 1)) = edge (P + 1) -/ simp
  have e2 : log (1 + tG P * ((1 + tQ P * -1) / (1 - tQ P * -1))) = edge P := by
    rw [show tG P * ((1 + tQ P * -1) / (1 - tQ P * -1)) = √(exp (edge P) - 1) ^ 2 by rw [← mul_div_assoc, div_eq_iff (by linarith only [q0]), tG, tQ]; field_simp; ring, sq_sqrt l0.le]; /-> ⊢ log (1 + (rexp (edge P) - 1)) = edge P -/ simp
  generalize tQ P = r at *; generalize tG P = g at *
  --> r : ℝ;  q0 : 0 < r;  q1 : r < 0.969;  g : ℝ;  g1 : rexp (edge P) - 1 ≤ g;  g0 : 0 < g
  --> e1 : log (1 + g * ((1 + r * 1) / (1 - r * 1))) = edge (P + 1)
  --> e2 : log (1 + g * ((1 + r * -1) / (1 - r * -1))) = edge P
  --> ⊢ Near … (∑ x ∈ Finset.range (rSize (pRule P 0)), wgt (pRule P 0) x * (2 * r / (1 - (r * node (pRule P 0) x) ^ 2) * (g * ((1 + r * node (pRule P 0) x) / (1 - r * node (pRule P 0) x)) / (1 + g * ((1 + r * node (pRule P 0) x) / (1 - r * node (pRule P 0) x))))) * f (log (1 + g * ((1 + r * node (pRule P 0) x) / (1 - r * node (pRule P 0) x))))) (B * (100 / 3 * ruleErr (pRule P 0) 0 (0.969 / r) (pTerms P 0)))
  let φ := fun x : ℝ => log (1 + g * ((1 + r * x) / (1 - r * x)))
  let φ' := fun x : ℝ => 2 * r / (1 - (r * x) ^ 2) * (g * ((1 + r * x) / (1 - r * x)) / (1 + g * ((1 + r * x) / (1 - r * x))))
  have hd (x) (hx : x ∈ Icc (-1 : ℝ) 1) : HasDerivAt φ (φ' x) x ∧ 0 ≤ φ' x ∧ 0 ≤ 1 + g * ((1 + r * x) / (1 - r * x)) := by
    have a : 0 < 1 - r * x := by nlinarith only [hx.2, q0, q1]
    have b : 0 < 1 + r * x := by nlinarith only [hx.1, q0, q1]
    have d := (hasDerivAt_id' x).const_mul r
    --> d : HasDerivAt (fun y => r * y) (r * 1) x
    simp only [φ', show 1 - (r * x) ^ 2 = (1 - r * x) * (1 + r * x) by ring]
    --> ⊢ HasDerivAt φ (2 * r / ((1 - r * x) * (1 + r * x)) * (g * ((1 + r * x) / (1 - r * x)) / (1 + g * ((1 + r * x) / (1 - r * x))))) x ∧ 0 ≤ 2 * r / ((1 - r * x) * (1 + r * x)) * (g * ((1 + r * x) / (1 - r * x)) / (1 + g * ((1 + r * x) / (1 - r * x)))) ∧ …
    exact ⟨(((((d.const_add 1).fun_div (d.const_sub 1) a.ne').const_mul g).const_add 1).log (by positivity)).congr_deriv (by field_simp; ring), by positivity, by positivity⟩
  have sub := intervalIntegral.integral_comp_mul_deriv_of_deriv_nonneg (a := -1) (b := 1) (f := φ) (f' := φ') (g := f) (fun x hx => (hd x (by simpa using hx)).1.continuousAt.continuousWithinAt)
    (fun x hx => (hd x (Ioo_subset_Icc_self (by simpa using hx))).1) fun x hx => (hd x (Ioo_subset_Icc_self (by simpa using hx))).2.1
  --> sub : ∫ (x : ℝ) in -1..1, (f ∘ φ) x * φ' x = ∫ (u : ℝ) in φ (-1)..φ 1, f u
  rw [show φ 1 = _ from e1, show φ (-1) = _ from e2] at sub
  --> sub : ∫ (x : ℝ) in -1..1, (f ∘ φ) x * φ' x = ∫ (u : ℝ) in edge P..edge (P + 1), f u
  let v := fun w : ℂ => g * ((1 + r * w) / (1 - r * w))
  refine (rule_err F r0 (e := 0) (B := B * (2 / 0.06 * 1)) (by simp) ((one_lt_div q0).2 q1) (pTerms P 0) (fun x => f (φ x) * φ' x)
    (fun w => H (Complex.log (1 + v w)) * ((2 * r : ℝ) / (1 - (r * w) ^ 2) * (v w / (1 + v w)))) (fun x hx => ?_) fun w hw => ?_).cast
      (by rw [← sub]; simp) (Finset.sum_congr rfl fun _ _ => by simp only [φ, φ']; ac_rfl) (by ring)
  --> x : ℝ;  hx : |x| ≤ 1
  --> ⊢ H (Complex.log (1 + v ↑x)) * (↑(2 * r) / (1 - (↑r * ↑x) ^ 2) * (v ↑x / (1 + v ↑x))) = ↑(f (φ x) * φ' x)
  · rw [show Complex.log (1 + v x) = φ x by rw [Complex.ofReal_log (hd x (abs_le.1 hx)).2.2]; simp [v], hf]; /-> ⊢ ↑(f (φ x)) * (↑(2 * r) / (1 - (↑r * ↑x) ^ 2) * (v ↑x / (1 + v ↑x))) = ↑(f (φ x) * φ' x) -/ simp [v, φ']
  --> w : ℂ;  hw : ‖w‖ ≤ 0.969 / r
  --> ⊢ DifferentiableAt ℂ (fun w => H (Complex.log (1 + v w)) * (↑(2 * r) / (1 - (↑r * w) ^ 2) * (v w / (1 + v w)))) w ∧ ‖H (Complex.log (1 + v w)) * (↑(2 * r) / (1 - (↑r * w) ^ 2) * (v w / (1 + v w)))‖ ≤ B * (2 / 6e-2 * 1)
  have u0 : ‖r * w‖ ≤ 0.969 := by rwa [norm_mul, Complex.norm_of_nonneg q0.le, ← le_div_iff₀' q0]
  obtain ⟨m1, -, m3⟩ := mobius_bd u0 (by norm_num)
  --> m1 : 1 - 0.969 ≤ ‖1 - ↑r * w‖;  m3 : (1 + -0.969) / (1 - -0.969) ≤ ((1 + ↑r * w) / (1 - ↑r * w)).re
  have m0 : 0 < ‖1 - r * w‖ := by linarith only [m1]
  have n0 := norm_pos_iff.1 m0
  --> n0 : 1 - ↑r * w ≠ 0
  have u1 : ‖r * w‖ ^ 2 ≤ 0.94 := by nlinarith only [u0, norm_nonneg (r * w)]
  have u2 : 0.06 ≤ ‖1 - (r * w) ^ 2‖ := le_trans (by rw [norm_one, norm_pow]; linarith only [u1]) (norm_sub_norm_le _ _)
  have v1 : g / 64 ≤ (v w).re := by rw [Complex.re_ofReal_mul]; /-> ⊢ g / 64 ≤ g * ((1 + ↑r * w) / (1 - ↑r * w)).re -/ exact mul_le_mul_of_nonneg_left (le_trans (by norm_num) m3) g0.le
  have v2 : 0.03 * ‖v w‖ ≤ (v w).re := by
    simp only [v, Complex.re_ofReal_mul]; rw [norm_mul, Complex.norm_of_nonneg g0.le, mul_left_comm]; refine mul_le_mul_of_nonneg_left ?_ g0.le
    --> ⊢ 3e-2 * ‖(1 + ↑r * w) / (1 - ↑r * w)‖ ≤ ((1 + ↑r * w) / (1 - ↑r * w)).re
    generalize r * w = u at u1 m0
    --> u : ℂ;  u1 : ‖u‖ ^ 2 ≤ 0.94;  m0 : 0 < ‖1 - u‖  ⊢ 3e-2 * ‖(1 + u) / (1 - u)‖ ≤ ((1 + u) / (1 - u)).re
    have : ‖1 + u‖ * ‖1 - u‖ ≤ 1 + ‖u‖ ^ 2 := by rw [← norm_mul, show (1 + u) * (1 - u) = 1 - u ^ 2 by ring]; /-> ⊢ ‖1 - u ^ 2‖ ≤ 1 + ‖u‖ ^ 2 -/ exact (norm_sub_le _ _).trans (by rw [norm_one, norm_pow])
    rw [show ((1 + u) / (1 - u)).re = (1 - ‖u‖ ^ 2) / ‖1 - u‖ ^ 2 by rw [Complex.div_re, Complex.sq_norm, Complex.sq_norm, Complex.normSq_apply u]; simp; ring, norm_div]
    --> ⊢ 3e-2 * (‖1 + u‖ / ‖1 - u‖) ≤ (1 - ‖u‖ ^ 2) / ‖1 - u‖ ^ 2
    field_simp; /-> ⊢ 3e-2 * ‖1 + u‖ * ‖1 - u‖ ≤ 1 - ‖u‖ ^ 2 -/ linarith only [this, u1]
  have dv : DifferentiableAt ℂ v w := by fun_prop (disch := assumption)
  clear_value v
  have p1 : 1 + (v w).re ≤ ‖1 + v w‖ := Complex.re_le_norm (1 + v w)
  have p2 : 0 < ‖1 + v w‖ := by linarith only [p1, v1, g0]
  have n1 := norm_pos_iff.1 p2; have n2 := norm_pos_iff.1 (lt_of_lt_of_le (by norm_num) u2)
  --> n1 : 1 + v w ≠ 0;  n2 : 1 - (↑r * w) ^ 2 ≠ 0
  obtain ⟨d1, d2⟩ := hH _ (dom_log (by linarith only [v1, g0]) v2 hz) (by
    --> ⊢ edge P - 5 ≤ (Complex.log (1 + v w)).re
    have : 64 ≤ exp 5 := by rw [show (5 : ℝ) = (5 : ℕ) by norm_num, ← exp_one_pow]; /-> ⊢ 64 ≤ rexp 1 ^ 5 -/ exact le_trans (by norm_num) (pow_le_pow_left₀ (by norm_num) exp_one_gt_d9.le 5)
    rw [Complex.log_re, le_log_iff_exp_le p2, exp_sub]; /-> ⊢ rexp (edge P) / rexp 5 ≤ ‖1 + v w‖ -/ exact (div_le_div_of_nonneg_left (exp_pos _).le (by norm_num) this).trans (by linarith only [p1, v1, g1]))
  --> d1 : DifferentiableAt ℂ H (Complex.log (1 + v w));  d2 : ‖H (Complex.log (1 + v w))‖ ≤ B
  refine ⟨.fun_mul (d1.comp (f := fun w => Complex.log (1 + v w)) w ((dv.const_add 1).clog (.inl (by simp; linarith only [v1, g0])))) (by fun_prop (disch := assumption)),
    norm_mul_le_of_le d2 (norm_mul_le_of_le ?_ ?_)⟩ <;> rw [norm_div]
  --> ⊢ ‖↑(2 * r)‖ / ‖1 - (↑r * w) ^ 2‖ ≤ 2 / 6e-2
  · rw [Complex.norm_of_nonneg (by positivity)]; gcongr; /-> ⊢ 2 * r ≤ 2 -/ linarith only [q1]
  --> ⊢ ‖v w‖ / ‖1 + v w‖ ≤ 1
  · rw [div_le_one p2, ← sq_le_sq₀ (norm_nonneg _) p2.le]; simp [Complex.sq_norm, Complex.normSq_apply]; /-> ⊢ (v w).re * (v w).re ≤ (1 + (v w).re) * (1 + (v w).re) -/ linarith only [v1, g0]
def cl (z : ℝ) : ℝ := max (-1) (min z 1)
lemma cl_le (z : ℝ) : |cl z| ≤ 1 := by simp [cl, abs_le]
lemma cl_eq {z : ℝ} (h : |z| ≤ 1) : cl z = z := by simp [cl, abs_le.1 h]
lemma avg_congr {f g : ℝ → ℝ} (h : ∀ z, |z| ≤ 1 → f z = g z) : avg f = avg g := by
  unfold avg; /-> ⊢ (∫ (z : ℝ) in -1..1, f z) / 2 = (∫ (z : ℝ) in -1..1, g z) / 2 -/ rw [intervalIntegral.integral_congr fun z hz => h z (abs_le.2 (by simpa using hz))]
namespace An
variable {f g : ℝ → ℝ → ℝ} {A B l m : ℝ}
lemma add (h : An f A l) (k : An g B l) : An (fun t z => f t z + g t z) (A + B) l := by
  obtain ⟨H, h1, h2⟩ := h; obtain ⟨K, k1, k2⟩ := k
  --> H : ℂ × ℂ → ℂ;  h1 : ∀ (t z : ℝ), |z| ≤ 1 → H (↑t, ↑z) = ↑(f t z)
  --> h2 : ∀ (w : ℂ × ℂ), Dom w → DifferentiableAt ℂ H w ∧ ‖H w‖ ≤ A * rexp (-l * |w.1.re|);  K : ℂ × ℂ → ℂ
  --> k1 : ∀ (t z : ℝ), |z| ≤ 1 → K (↑t, ↑z) = ↑(g t z)
  --> k2 : ∀ (w : ℂ × ℂ), Dom w → DifferentiableAt ℂ K w ∧ ‖K w‖ ≤ B * rexp (-l * |w.1.re|)
  exact ⟨H + K, fun t z hz => by simp [h1 t z hz, k1 t z hz], fun w hw => ⟨(h2 w hw).1.add (k2 w hw).1, (norm_add_le_of_le (h2 w hw).2 (k2 w hw).2).trans_eq (by ring)⟩⟩
lemma sub (h : An f A l) (k : An g B l) : An (fun t z => f t z - g t z) (A + B) l := by
  obtain ⟨H, h1, h2⟩ := h; obtain ⟨K, k1, k2⟩ := k
  --> H : ℂ × ℂ → ℂ;  h1 : ∀ (t z : ℝ), |z| ≤ 1 → H (↑t, ↑z) = ↑(f t z)
  --> h2 : ∀ (w : ℂ × ℂ), Dom w → DifferentiableAt ℂ H w ∧ ‖H w‖ ≤ A * rexp (-l * |w.1.re|);  K : ℂ × ℂ → ℂ
  --> k1 : ∀ (t z : ℝ), |z| ≤ 1 → K (↑t, ↑z) = ↑(g t z)
  --> k2 : ∀ (w : ℂ × ℂ), Dom w → DifferentiableAt ℂ K w ∧ ‖K w‖ ≤ B * rexp (-l * |w.1.re|)
  exact ⟨H - K, fun t z hz => by simp [h1 t z hz, k1 t z hz], fun w hw => ⟨(h2 w hw).1.sub (k2 w hw).1, (norm_sub_le_of_le (h2 w hw).2 (k2 w hw).2).trans_eq (by ring)⟩⟩
lemma mul (h : An f A l) (k : An g B m) : An (fun t z => f t z * g t z) (A * B) (l + m) := by
  obtain ⟨H, h1, h2⟩ := h; obtain ⟨K, k1, k2⟩ := k
  --> H : ℂ × ℂ → ℂ;  h1 : ∀ (t z : ℝ), |z| ≤ 1 → H (↑t, ↑z) = ↑(f t z)
  --> h2 : ∀ (w : ℂ × ℂ), Dom w → DifferentiableAt ℂ H w ∧ ‖H w‖ ≤ A * rexp (-l * |w.1.re|);  K : ℂ × ℂ → ℂ
  --> k1 : ∀ (t z : ℝ), |z| ≤ 1 → K (↑t, ↑z) = ↑(g t z)
  --> k2 : ∀ (w : ℂ × ℂ), Dom w → DifferentiableAt ℂ K w ∧ ‖K w‖ ≤ B * rexp (-m * |w.1.re|)
  exact ⟨H * K, fun t z hz => by simp [h1 t z hz, k1 t z hz], fun w hw => ⟨(h2 w hw).1.mul (k2 w hw).1,
    (norm_mul_le_of_le (h2 w hw).2 (k2 w hw).2).trans_eq (by rw [neg_add, add_mul, exp_add]; /-> w : ℂ × ℂ;  hw : Dom w  ⊢ A * rexp (-l * |w.1.re|) * (B * rexp (-m * |w.1.re|)) = A * B * (rexp (-l * |w.1.re|) * rexp (-m * |w.1.re|)) -/ ring)⟩⟩
lemma flip (h : An f A l) : An (fun t => f (-t)) A l := by
  obtain ⟨H, h1, h2⟩ := h
  --> H : ℂ × ℂ → ℂ;  h1 : ∀ (t z : ℝ), |z| ≤ 1 → H (↑t, ↑z) = ↑(f t z)
  --> h2 : ∀ (w : ℂ × ℂ), Dom w → DifferentiableAt ℂ H w ∧ ‖H w‖ ≤ A * rexp (-l * |w.1.re|)
  refine ⟨fun w => H (-w.1, w.2), fun t z hz => by simpa using h1 (-t) z hz, fun w hw => ?_⟩
  --> w : ℂ × ℂ;  hw : Dom w
  --> ⊢ DifferentiableAt ℂ (fun w => H (-w.1, w.2)) w ∧ ‖(fun w => H (-w.1, w.2)) w‖ ≤ A * rexp (-l * |w.1.re|)
  have := h2 (-w.1, w.2) hw.flip
  --> this : DifferentiableAt ℂ H (-w.1, w.2) ∧ ‖H (-w.1, w.2)‖ ≤ A * rexp (-l * |(-w.1, w.2).1.re|)
  exact ⟨this.1.comp (f := fun w : ℂ × ℂ => (-w.1, w.2)) w (by fun_prop), by simpa using this.2⟩
lemma mono (h : An f A l) (k : A ≤ B) : An f B l := by
  obtain ⟨H, h1, h2⟩ := h; /-> H : ℂ × ℂ → ℂ;  h1 : ∀ (t z : ℝ), |z| ≤ 1 → H (↑t, ↑z) = ↑(f t z);  h2 : ∀ (w : ℂ × ℂ), Dom w → DifferentiableAt ℂ H w ∧ ‖H w‖ ≤ A * rexp (-l * |w.1.re|) -/ exact ⟨H, h1, fun w hw => ⟨(h2 w hw).1, (h2 w hw).2.trans (by gcongr)⟩⟩
lemma bd (h : An f A l) (t : ℝ) {z : ℝ} (hz : |z| ≤ 1) : |f t z| ≤ A * exp (-l * |t|) := by
  obtain ⟨H, h1, h2⟩ := h; simpa [h1 t z hz] using (h2 _ (dom_real t hz)).2
lemma nonneg (h : An f A l) : 0 ≤ A := by simpa using (abs_nonneg _).trans (h.bd 0 (z := 0) (by simp))
lemma cont (h : An f A l) : Continuous fun x : ℝ × ℝ => f x.1 (cl x.2) := by
  obtain ⟨H, h1, h2⟩ := h
  --> H : ℂ × ℂ → ℂ;  h1 : ∀ (t z : ℝ), |z| ≤ 1 → H (↑t, ↑z) = ↑(f t z)
  --> h2 : ∀ (w : ℂ × ℂ), Dom w → DifferentiableAt ℂ H w ∧ ‖H w‖ ≤ A * rexp (-l * |w.1.re|)
  have : Continuous fun x : ℝ × ℝ => H (x.1, cl x.2) := continuous_iff_continuousAt.2 fun x =>
    (h2 _ (dom_real x.1 (cl_le x.2))).1.continuousAt.comp (f := fun x : ℝ × ℝ => ((x.1 : ℂ), (cl x.2 : ℂ))) (Continuous.continuousAt (by unfold cl; /-> x : ℝ × ℝ  ⊢ Continuous fun x => (↑x.1, ↑(max (-1) (min x.2 1))) -/ fun_prop))
  simpa [Function.comp_def, h1 _ _ (cl_le _)] using Complex.continuous_re.comp this
lemma cont_avg (h : An f A l) : Continuous fun t => avg fun z => (1 - z ^ 2) * f t z :=
  (STM.cont_avg (f := fun t z => (1 - z ^ 2) * f t (cl z)) (.mul (by fun_prop) h.cont)).congr fun t => avg_congr fun z hz => by rw [cl_eq hz]
lemma cont_t (h : An f A l) {z : ℝ} (hz : |z| ≤ 1) : Continuous fun t => f t z := by
  simpa [Function.comp_def, cl_eq hz] using h.cont.comp (Continuous.prodMk_left z)
lemma panel (F : Facts) (h : An f A (3 / 8)) {P : ℕ} (hP : P < nPan) :
    Near (2 * ∫ t in edge P..edge (P + 1), avg fun z => (1 - z ^ 2) * f t z)
      (∑ j ∈ .range (rSize (pRule P 1)), zW P j * ∑ i ∈ .range (rSize (pRule P 0)), tW P i * f (tau P i) (zN P j))
      (A * (exp (-(3 / 8) * (edge P - 5)) * (3 * tErr P + 2 * pH P * zErr P))) := by
  obtain ⟨-, -, p0, -, -, -, -, z3, z4⟩ := F.2.2.2.2.2.2.2.2.2.2.2.1.2.2 P hP
  --> p0 : 0 < pH P;  z3 : ∀ j < rSize (pRule P 1), |zN P j| ≤ 1
  --> z4 : ∑ j ∈ Finset.range (rSize (pRule P 1)), |zW P j| ≤ 3
  have hn := fun j hj => z3 j (Finset.mem_range.1 hj)
  --> hn : ∀ j ∈ Finset.range (rSize (pRule P 1)), |zN P j| ≤ 1
  have ab : edge P ≤ edge (P + 1) := by unfold pH at p0; linarith only [p0]
  have ⟨H, h1, h2⟩ := h
  --> H : ℂ × ℂ → ℂ;  h1 : ∀ (t z : ℝ), |z| ≤ 1 → H (↑t, ↑z) = ↑(f t z)
  --> h2 : ∀ (w : ℂ × ℂ), Dom w → DifferentiableAt ℂ H w ∧ ‖H w‖ ≤ A * rexp (-(3 / 8) * |w.1.re|)
  have hb (w) (hw : Dom w) (k : edge P - 5 ≤ w.1.re) : ‖H w‖ ≤ A * exp (-(3 / 8) * (edge P - 5)) :=
    (h2 w hw).2.trans (mul_le_mul_of_nonneg_left (exp_le_exp.2 (by linarith only [k, le_abs_self w.1.re])) h.nonneg)
  rw [← mul_assoc A]; generalize A * exp (-(3 / 8) * (edge P - 5)) = B at *
  --> B : ℝ;  hb : ∀ (w : ℂ × ℂ), Dom w → edge P - 5 ≤ w.1.re → ‖H w‖ ≤ B
  --> ⊢ Near … … (B * (3 * tErr P + 2 * pH P * zErr P))
  have k1 (t : ℝ) (ht : edge P ≤ t) := z_rule F hP (B := B) ht (f t) (fun w => H (t, w)) (h1 _) fun w hd =>
    ⟨(h2 _ hd).1.comp w (by fun_prop), hb _ hd (by simp only [Complex.ofReal_re]; /-> t : ℝ;  ht : edge P ≤ t;  w : ℂ;  hd : Dom (↑t, w)  ⊢ edge P - 5 ≤ t -/ linarith only [ht])⟩
  --> k1 : ∀ (t : ℝ), edge P ≤ t → Near (∫ (x : ℝ) in -1..1, (1 - x ^ 2) * f t x) (∑ j ∈ Finset.range (rSize (pRule P 1)), zW P j * f t (zN P j)) (B * zErr P)
  have k2 (z : ℝ) (hz : |z| ≤ 1) := t_rule F hP (B := B) hz (fun t => f t z) (fun w => H (w, z)) (fun t => h1 t z hz) fun w hd hw =>
    ⟨(h2 _ hd).1.comp (f := fun w : ℂ => (w, (z : ℂ))) w (by fun_prop), hb _ hd hw⟩
  --> k2 : ∀ (z : ℝ), |z| ≤ 1 → Near (∫ (x : ℝ) in edge P..edge (P + 1), f x z) (∑ i ∈ Finset.range (rSize (pRule P 0)), tW P i * f (tau P i) z) (B * tErr P)
  have c1 (j) (hj : j ∈ Finset.range (rSize (pRule P 1))) : Continuous fun t => zW P j * f t (zN P j) := continuous_const.mul (h.cont_t (hn j hj))
  have a1 := intervalIntegral.norm_integral_le_of_norm_le_const (a := edge P) (b := edge (P + 1)) (C := B * zErr P)
    (f := fun t => 2 * (avg fun z => (1 - z ^ 2) * f t z) - ∑ j ∈ .range (rSize (pRule P 1)), zW P j * f t (zN P j))
    fun t ht => by rw [uIoc_of_le ab] at ht; rw [avg, mul_div_cancel₀ _ two_ne_zero]; /-> t : ℝ;  ht : t ∈ Ioc (edge P) (edge (P + 1))  ⊢ ‖(∫ (z : ℝ) in -1..1, (1 - z ^ 2) * f t z) - ∑ j ∈ Finset.range (rSize (pRule P 1)), zW P j * f t (zN P j)‖ ≤ B * zErr P -/ exact k1 t ht.1.le
  --> a1 : ‖∫ (x : ℝ) in edge P..edge (P + 1), (2 * avg fun z => (1 - z ^ 2) * f x z) - ∑ j ∈ Finset.range (rSize (pRule P 1)), zW P j * f x (zN P j)‖ ≤ B * zErr P * |edge (P + 1) - edge P|
  rw [intervalIntegral.integral_sub (Continuous.intervalIntegrable (by exact continuous_const.mul h.cont_avg) _ _) ((continuous_finset_sum _ c1).intervalIntegrable _ _),
    intervalIntegral.integral_finset_sum fun j hj => (c1 j hj).intervalIntegrable _ _, abs_of_nonneg (sub_nonneg.2 ab), norm_eq_abs, abs_le] at a1
  have a2 := (Near.sum _ fun j hj => (k2 _ (hn j hj)).amul (zW P j)).bounds
  simp only [← Finset.sum_mul, intervalIntegral.integral_const_mul] at a1 a2
  have a3 := mul_le_mul_of_nonneg_right z4 ((abs_nonneg _).trans (k2 0 (by simp)))
  --> a3 : (∑ j ∈ Finset.range (rSize (pRule P 1)), |zW P j|) * (B * tErr P) ≤ 3 * (B * tErr P)
  unfold pH; /-> ⊢ Near … … (B * (3 * tErr P + 2 * ((edge (P + 1) - edge P) / 2) * zErr P)) -/ apply Near.of <;> linarith only [a1.1, a1.2, a2.1, a2.2, a3]
lemma total (F : Facts) (h : An f A (3 / 8)) : ∃ v, HasInt volume (fun t => avg fun z => (1 - z ^ 2) * f t z) (v / 2) ∧ Near v
    (∑ P ∈ .range nPan, ∑ j ∈ .range (rSize (pRule P 1)), zW P j * ∑ i ∈ .range (rSize (pRule P 0)),
      tW P i * (f (tau P i) (zN P j) + f (-tau P i) (zN P j))) (2 * A * quadErr) := by
  have ⟨_, _, _, _, _, _, _, _, _, _, _, ⟨e0, he, _⟩, _⟩ := F
  --> left✝¹⁰ : 0.93 < s0 ∧ s0 < 0.931;  left✝⁹ : (∀ k < 3, ∀ n < pCount k, 0 ≤ pCoef k n) ∧ 1 < pw 2 2
  --> left✝⁸ : 0 < nTs ∧ ∀ k < nTs, tailUp ((↑k + 1 / 2) / ↑nTs) (1 / 2 / ↑nTs) ≤ pw 0 ((1 - (↑k / ↑nTs) ^ 2) / gam)
  --> left✝⁷ : ∀ i < 11, ∀ a < 11, ∀ b < 11, ∀ c < 11, 10 < i + a + b + c ∨ index i a b c < nMom ∧ expo (index i a b c) 0 = i ∧ expo (index i a b c) 1 = a ∧ expo (index i a b c) 2 = b ∧ expo (index i a b c) 3 = c
  --> left✝⁶ : psd nMom fun i j => (2 * Xm i j - ∑ k ∈ Finset.range nMom, Xm i k * GramX j k + if i = j then mu / (2 * π ^ 2) * kDiag i else 0) + d0 / (4 * π) * ∑ r ∈ Finset.range 9, chanV r i * chanV r j
  --> left✝⁵ : 0 < nZs ∧ 14e-4 ≤ omLow ∧ cut 0 = -14 ∧ (∀ a < nCut + 1, cut (nCut - a) = -cut a) ∧ ∀ a < nCut, cut a < cut (a + 1) ∧ ↑(knot a) ≤ 4 * cut a + 100 ∧ 4 * cut (a + 1) + 99 ≤ ↑(knot a)
  --> left✝⁴ : (∀ a < nCut, ∀ b < nZs, omLow ≤ oM a b - oR a b) ∧ omLow ≤ 1 - (pot 0 1 + pot 1 0) - (potRad 0 4e-6 1 8e-6 + potRad 1 8e-6 0 4e-6)
  --> left✝³ : (∀ i < 6, 0 ≤ allow i ∧ 0 < weight i ∧ ∑ j ∈ Finset.range 6, (direct i j + excess i j + (direct j i + excess j i)) / 2 * weight j / weight i + allow i ≤ 1) ∧ direct 4 4 + direct 5 5 ≤ 0.21
  --> left✝² : ∀ b < 17, b = 1 ∨ psd 480 fun i j => (∑ d ∈ Finset.range 35, if j / 6 + 17 = i / 6 + d then blk b (i % 6) (j % 6) d else 0) + if i = j then hNorm b (i % 6 / 3) * allow (i % 6) / 20 else 0
  --> left✝¹ : ∀ j < nSrc, 0 < sb j ∧ 0 < sC j ∧ (0 ≤ sa j ∧ sa j ≤ 0.931 * min 1 (sB j)) ∧ 0 ≤ s0 * (1 - sa j) ∧ s0 * (1 - sa j) ≤ 0.931 * min 1 (sC j)
  --> left✝ : ∀ r < nRule, (∀ i < rSize r, |node r i| ≤ 1) ∧ ∑ i ∈ Finset.range (rSize r), |wgt r i| ≤ 3
  --> e0 : edge 0 = 0;  he : ∀ P < nPan + 1, 0 ≤ edge P
  --> right✝ : (0 < eps ∧ eps ≤ 6e-8 ∧ 200 * (|quad 1| + err 1) + 5053 * (quad 0 + err 0) < eps * (quad 2 - err 2)) ∧ (0 < Numerics.lower ∧ 0 < Numerics.upper ∧ Numerics.lower / (Numerics.lower + 1) ≤ (1 - eps / 2.2) * s0 ∧ s0 ≤ (1 - eps / 220) * (Numerics.upper / (Numerics.upper + 1))) ∧ True
  have hc := h.cont_avg
  --> hc : Continuous fun t => avg fun z => (1 - z ^ 2) * f t z
  set g := fun t => avg fun z => (1 - z ^ 2) * f t z
  --> ⊢ ∃ v, HasInt volume g (v / 2) ∧ …
  obtain ⟨h1, h2⟩ := tails_int hc (l := 3 / 8) (C := A) (by norm_num) (he nPan (by omega)) fun t _ => avg_le fun z hz => by
    --> t : ℝ;  x✝ : edge nPan ≤ |t|;  z : ℝ;  hz : |z| ≤ 1
    --> ⊢ |(1 - z ^ 2) * f t z| ≤ A * rexp (-(3 / 8) * |t|)
    have := (sq_le_one_iff_abs_le_one z).2 hz
    --> this : z ^ 2 ≤ 1
    rw [abs_mul]; /-> ⊢ |1 - z ^ 2| * |f t z| ≤ A * rexp (-(3 / 8) * |t|) -/ exact (mul_le_of_le_one_left (abs_nonneg _) (abs_le.2 (by constructor <;> linarith [sq_nonneg z]))).trans (h.bd t hz)
  --> h1 : Integrable g volume
  --> h2 : Near (∫ (t : ℝ), g t) (∫ (t : ℝ) in -edge nPan..edge nPan, g t) (2 * (A * rexp (-(3 / 8) * edge nPan) / (3 / 8)))
  refine ⟨2 * ∫ t, g t, (hasInt h1).congr (fun _ => rfl) (by ring), ?_⟩
  --> ⊢ Near (2 * ∫ (t : ℝ), g t) … (2 * A * quadErr)
  have h3 := Near.sum (.range nPan) fun P hP => (h.add h.flip).panel F (Finset.mem_range.1 hP)
  --> h3 : Near (∑ i ∈ Finset.range nPan, 2 * ∫ (t : ℝ) in edge i..edge (i + 1), avg fun z => (1 - z ^ 2) * (f t z + f (-t) z)) (∑ i ∈ Finset.range nPan, ∑ j ∈ Finset.range (rSize (pRule i 1)), zW i j * ∑ i_1 ∈ Finset.range (rSize (pRule i 0)), tW i i_1 * (f (tau i i_1) (zN i j) + f (-tau i i_1) (zN i j))) (∑ i ∈ Finset.range nPan, (A + A) * (rexp (-(3 / 8) * (edge i - 5)) * (3 * tErr i + 2 * pH i * zErr i)))
  have h4 (t) : (avg fun z => (1 - z ^ 2) * (f t z + f (-t) z)) = g t + g (-t) := by
    have k (t) : IntervalIntegrable (fun z => (1 - z ^ 2) * f t z) volume (-1) 1 := ContinuousOn.intervalIntegrable (.mul (by fun_prop)
      ((h.cont.comp (Continuous.prodMk_right t)).continuousOn.congr fun z hz => by simp [cl_eq (abs_le.2 (by simpa using hz))]))
    simp only [g, avg, mul_add]; /-> ⊢ (∫ (z : ℝ) in -1..1, (1 - z ^ 2) * f t z + (1 - z ^ 2) * f (-t) z) / 2 = (∫ (z : ℝ) in -1..1, (1 - z ^ 2) * f t z) / 2 + (∫ (z : ℝ) in -1..1, (1 - z ^ 2) * f (-t) z) / 2 -/ rw [intervalIntegral.integral_add (k _) (k _), add_div]
  simp only [h4] at h3
  --> h3 : Near (∑ x ∈ Finset.range nPan, 2 * ∫ (t : ℝ) in edge x..edge (x + 1), g t + g (-t)) … …
  clear_value g
  rw [← Finset.mul_sum _ _ (2 : ℝ), ← Finset.mul_sum _ _ (A + A), intervalIntegral.sum_integral_adjacent_intervals fun _ _ => Continuous.intervalIntegrable (by fun_prop) _ _,
    intervalIntegral.integral_add (hc.intervalIntegrable _ _) (Continuous.intervalIntegrable (by fun_prop) _ _), intervalIntegral.integral_comp_neg, e0, neg_zero] at h3
  --> h3 : Near (2 * ((∫ (x : ℝ) in 0..edge nPan, g x) + ∫ (x : ℝ) in -edge nPan..0, g x)) … ((A + A) * ∑ i ∈ Finset.range nPan, rexp (-(3 / 8) * (edge i - 5)) * (3 * tErr i + 2 * pH i * zErr i))
  rw [← intervalIntegral.integral_add_adjacent_intervals (b := 0) (hc.intervalIntegrable _ _) (hc.intervalIntegrable _ _)] at h2
  --> h2 : Near (∫ (t : ℝ), g t) ((∫ (x : ℝ) in -edge nPan..0, g x) + ∫ (x : ℝ) in 0..edge nPan, g x) …
  have := mul_nonneg h.nonneg (exp_pos (-(3 / 8) * edge nPan)).le
  --> this : 0 ≤ A * rexp (-(3 / 8) * edge nPan)
  unfold quadErr; /-> ⊢ Near (2 * ∫ (t : ℝ), g t) … (2 * A * (∑ P ∈ Finset.range nPan, rexp (-(3 / 8) * (edge P - 5)) * (3 * tErr P + 2 * pH P * zErr P) + 6 * rexp (-(3 / 8) * edge nPan))) -/ apply Near.of <;> linarith [h2.bounds.1, h2.bounds.2, h3.bounds.1, h3.bounds.2]
end An

lemma amgm {β : ℝ} (hβ : 0 < β) (t x : ℝ) (h0 : 0 ≤ x) (h1 : x ≤ 1) : exp ((1 - 2 * x) * t + x * log β) ≤ exp t + β * exp (-t) := by
  rcases le_total (log β) (2 * t) with h | h
  --> h : log β ≤ 2 * t
  · exact le_add_of_le_of_nonneg (exp_le_exp.2 (by nlinarith)) (by positivity)
  --> h : 2 * t ≤ log β
  · exact le_add_of_nonneg_of_le (by positivity) ((exp_le_exp.2 (show _ ≤ log β + -t by nlinarith)).trans_eq (by rw [exp_add, exp_log hβ]))
def csq (w : ℂ) : ℂ := w ^ (2⁻¹ : ℂ)
lemma csq_real {x : ℝ} (h : 0 ≤ x) : csq x = √x := by rw [sqrt_eq_rpow, Complex.ofReal_cpow h]; /-> ⊢ csq ↑x = ↑x ^ ↑(1 / 2) -/ simp [csq]
lemma csq_sq (w : ℂ) : csq w ^ 2 = w := Complex.cpow_ofNat_inv_pow w 2
lemma csq_cone {w : ℂ} (h : 0 < w.re) : |(csq w).im| ≤ (csq w).re := by
  rw [← csq_sq w, pow_two, Complex.mul_re] at h
  --> h : 0 < (csq w).re * (csq w).re - (csq w).im * (csq w).im
  exact abs_le_of_sq_le_sq (by linarith) (by rw [csq, Complex.cpow_inv_two_re]; /-> ⊢ 0 ≤ √((‖w‖ + w.re) / 2) -/ positivity)
lemma csq_mul_re {o a : ℂ} (h0 : 0 < o.re) (h : 0 < (o * a).re) : 0 < (o * csq a).re := by
  have r0 : 0 ≤ (csq a).re := by rw [csq, Complex.cpow_inv_two_re]; /-> ⊢ 0 ≤ √((‖a‖ + a.re) / 2) -/ positivity
  rw [← csq_sq a] at h; generalize csq a = x at *
  --> x : ℂ;  h : 0 < (o * x ^ 2).re;  r0 : 0 ≤ x.re  ⊢ 0 < (o * x).re
  refine pos_of_mul_pos_right (a := x.re) ?_ r0
  --> ⊢ 0 < x.re * (o * x).re
  simp [pow_two] at h ⊢; /-> h : o.im * (x.re * x.im + x.im * x.re) < o.re * (x.re * x.re - x.im * x.im)  ⊢ 0 < x.re * (o.re * x.re - o.im * x.im) -/ linarith [mul_nonneg h0.le (add_nonneg (sq_nonneg x.re) (sq_nonneg x.im))]
lemma csq_pair {o a b : ℂ} (h0 : 0 < o.re) (ha : 0 < (o * a).re) (hb : 0 < (o * b).re) : 0 ≤ (o * (csq a * csq b)).re := by
  have k {a} (ha : 0 < (o * a).re) : |(csq a * csq o).im| ≤ (csq a * csq o).re := by
    have h1 := csq_mul_re h0 ha
    --> h1 : 0 < (o * csq a).re
    have r0 : 0 < (csq a).re := lt_of_le_of_ne (by rw [csq, Complex.cpow_inv_two_re]; positivity) fun e => by
      --> e : 0 = (csq a).re  ⊢ False
      rw [← csq_sq a] at ha; simp [pow_two, ← e] at ha; /-> ha : o.re * ((csq a).im * (csq a).im) < 0 -/ nlinarith [mul_self_nonneg (csq a).im]
    refine abs_le_of_sq_le_sq ?_ (csq_mul_re r0 (by rwa [mul_comm])).le
    --> ⊢ (csq a * csq o).im ^ 2 ≤ (csq a * csq o).re ^ 2
    rw [show o * a = (csq a * csq o) ^ 2 by rw [mul_pow, csq_sq, csq_sq, mul_comm], pow_two, Complex.mul_re] at ha; /-> ha : 0 < (csq a * csq o).re * (csq a * csq o).re - (csq a * csq o).im * (csq a * csq o).im -/ linarith
  rw [show o * (csq a * csq b) = csq a * csq o * (csq b * csq o) by linear_combination -csq a * csq b * csq_sq o, Complex.mul_re, sub_nonneg]
  --> ⊢ (csq a * csq o).im * (csq b * csq o).im ≤ (csq a * csq o).re * (csq b * csq o).re
  exact (le_abs_self _).trans ((abs_mul _ _).trans_le (mul_le_mul (k ha) (k hb) (abs_nonneg _) ((abs_nonneg _).trans (k ha))))
lemma slit_of {o a : ℂ} (h0 : 0 < o.re) (h : 0 < (o * a).re) : a ∈ Complex.slitPlane :=
  or_iff_not_imp_right.2 fun k => by rw [Complex.mul_re, not_not.1 k] at h; /-> h : 0 < o.re * a.re - o.im * 0  ⊢ 0 < a.re -/ nlinarith
lemma near_window (f g r : ℕ → ℝ) (n a b : ℕ) (hg : ∀ j, g j = f j) (h : ∀ j ∈ Finset.range n, |f j| ≤ r j) :
    Near (∑ j ∈ .range n, f j) (∑ j ∈ .range (min b n - a), g (a + j)) (∑ j ∈ .range n, if a ≤ j ∧ j < b then 0 else r j) := by
  rw [← Finset.sum_Ico_eq_sum_range, show Finset.Ico a (min b n) = (Finset.range n).filter fun j => a ≤ j ∧ j < b by ext; simp; omega, Finset.sum_filter]
  --> ⊢ Near (∑ j ∈ Finset.range n, f j) (∑ a_1 ∈ Finset.range n, if a ≤ a_1 ∧ a_1 < b then g a_1 else 0) …
  exact .sum _ fun j hj => by split_ifs <;> simp [Near, hg, h j hj]
def Dc (w : ℂ × ℂ) : ℂ := csq ((1 - s0 ^ 2 : ℝ) * qc 1 cs w)
section
variable (F : Facts)
include F
lemma Dc_re {o w} (hw : Half o w) : exp |w.1.re| / 400 ≤ (o * ((1 - s0 ^ 2 : ℝ) * qc 1 cs w)).re := by
  have h1 := qc_re (β := 1) (γ := cs) ⟨(cs_pos F).le, by rw [min_self]; linarith [(cs_bd F).2]⟩ hw
  --> h1 : (rexp w.1.re + 1 * rexp (-w.1.re)) / 50 ≤ (o * qc 1 cs w).re
  have h2 : 1 / 8 ≤ 1 - s0 ^ 2 := by nlinarith only [F.1.1, F.1.2]
  have h3 : exp |w.1.re| / 50 ≤ (o * qc 1 cs w).re := by linarith [exp_abs_le w.1.re]
  rw [mul_left_comm, Complex.re_ofReal_mul]; /-> ⊢ rexp |w.1.re| / 400 ≤ (1 - s0 ^ 2) * (o * qc 1 cs w).re -/ linarith [mul_le_mul h2 h3 (by positivity) (par F).d.le]
lemma De_sq (t : ℝ) {z : ℝ} (hz : |z| ≤ 1) : 0 < (1 - s0 ^ 2) * (exp t + exp (-t) + 2 * cs * z) := by
  have := Dc_re F (half_real t hz)
  --> this : rexp |(↑t, ↑z).1.re| / 400 ≤ (1 * (↑(1 - s0 ^ 2) * qc 1 cs (↑t, ↑z))).re
  rw [qc_real, one_mul, one_mul, ← Complex.ofReal_mul] at this; /-> this : rexp |(↑t, ↑z).1.re| / 400 ≤ (↑((1 - s0 ^ 2) * (rexp t + rexp (-t) + 2 * cs * z))).re -/ exact lt_of_lt_of_le (by positivity) this
lemma Dc_real (t : ℝ) {z : ℝ} (hz : |z| ≤ 1) : Dc (t, z) = De t z := by
  rw [Dc, qc_real, one_mul, ← Complex.ofReal_mul, csq_real (De_sq F t hz).le, De]
lemma Dc_diff {o w} (hw : Half o w) : DifferentiableAt ℂ Dc w :=
  DifferentiableAt.cpow_const (by fun_prop) (slit_of hw.re (lt_of_lt_of_le (by positivity) (Dc_re F hw)))
lemma an_De : An De 4 (-1 / 2) := by
  refine ⟨Dc, fun t z => Dc_real F t, fun w ⟨o, hw⟩ => ⟨Dc_diff F hw, ?_⟩⟩
  --> w : ℂ × ℂ;  x✝ : Dom w;  o : ℂ;  hw : Half o w  ⊢ ‖Dc w‖ ≤ 4 * rexp (-(-1 / 2) * |w.1.re|)
  rw [← sq_le_sq₀ (norm_nonneg _) (by positivity), ← norm_pow, Dc, csq_sq, mul_pow, ← exp_nat_mul, norm_mul, Complex.norm_of_nonneg (par F).d.le,
    show ((2 : ℕ) : ℝ) * (-(-1 / 2) * |w.1.re|) = |w.1.re| by push_cast; /-> ⊢ 2 * (-(-1 / 2) * |w.1.re|) = |w.1.re| -/ ring]
  --> ⊢ (1 - s0 ^ 2) * ‖qc 1 cs w‖ ≤ 4 ^ 2 * rexp |w.1.re|
  have h1 : ‖qc 1 cs w‖ ≤ 64 * exp |w.1.re| := norm_add₃_le.trans (by
    --> ⊢ ‖Complex.exp w.1‖ + ‖↑1 * Complex.exp (-w.1)‖ + ‖2 * ↑cs * w.2‖ ≤ 64 * rexp |w.1.re|
    have a := exp_le_exp.2 (le_abs_self w.1.re); have b := exp_le_exp.2 (neg_le_abs w.1.re)
    --> a : rexp w.1.re ≤ rexp |w.1.re|;  b : rexp (-w.1.re) ≤ rexp |w.1.re|
    have d := mul_le_mul_of_nonneg_right (cs_bd F).2.le (norm_nonneg w.2)
    --> d : cs * ‖w.2‖ ≤ 0.485 * ‖w.2‖
    simp [Complex.norm_exp, abs_of_pos (cs_pos F)]; /-> ⊢ rexp w.1.re + rexp (-w.1.re) + 2 * cs * ‖w.2‖ ≤ 64 * rexp |w.1.re| -/ linarith [cosh_eq w.1.re, cosh_pos w.1.re, hw.z])
  have h2 : 1 - s0 ^ 2 ≤ 1 / 4 := by nlinarith [F.1.1]
  linarith [mul_le_mul h2 h1 (norm_nonneg _) (by norm_num)]
lemma src_facts {j : ℕ} (hj : j ∈ Finset.range nSrc) : 0 < sb j ∧ 0 < sC j ∧ (0 ≤ sa j ∧ sa j ≤ 0.931 * min 1 (sB j)) ∧ 0 ≤ s0 * (1 - sa j) ∧ s0 * (1 - sa j) ≤ 0.931 * min 1 (sC j) :=
  F.2.2.2.2.2.2.2.2.2.1 j (Finset.mem_range.1 hj)
lemma an_F : An Fv bigF (7 / 16) := by
  let T := fun j (w : ℂ × ℂ) => scb j * (Complex.exp ((-1 / 4 : ℝ) * w.1) * (qc (sB j) (sa j) w ^ 3)⁻¹)
  refine ⟨fun w => ∑ j ∈ .range nSrc, T j w, fun t z _ => ?_, fun w ⟨o, hw⟩ => ?_⟩
  --> t z : ℝ;  x✝ : |z| ≤ 1  ⊢ (fun w => ∑ j ∈ Finset.range nSrc, T j w) (↑t, ↑z) = ↑(Fv t z)
  · simp only [T, qc_real, ← Complex.ofReal_mul, ← Complex.ofReal_exp, ← Complex.ofReal_pow, ← Complex.ofReal_inv, ← Complex.ofReal_sum, Complex.ofReal_inj, Fv, Finset.mul_sum]
    --> ⊢ ∑ i ∈ Finset.range nSrc, scb i * (rexp (-1 / 4 * t) * ((rexp t + sB i * rexp (-t) + 2 * sa i * z) ^ 3)⁻¹) = ∑ i ∈ Finset.range nSrc, rexp (11 / 4 * t) * (scb i / (rexp t ^ 2 + sB i + sa i * (2 * rexp t * z)) ^ 3)
    refine Finset.sum_congr rfl fun j _ => ?_
    --> j : ℕ;  x✝ : j ∈ Finset.range nSrc
    --> ⊢ scb j * (rexp (-1 / 4 * t) * ((rexp t + sB j * rexp (-t) + 2 * sa j * z) ^ 3)⁻¹) = rexp (11 / 4 * t) * (scb j / (rexp t ^ 2 + sB j + sa j * (2 * rexp t * z)) ^ 3)
    rw [show 11 / 4 * t = -1 / 4 * t + t + t + t by ring, exp_add, exp_add, exp_add, exp_neg]; /-> ⊢ scb j * (rexp (-1 / 4 * t) * ((rexp t + sB j * (rexp t)⁻¹ + 2 * sa j * z) ^ 3)⁻¹) = rexp (-1 / 4 * t) * rexp t * rexp t * rexp t * … -/ field_simp
  --> w : ℂ × ℂ;  x✝ : Dom w;  o : ℂ;  hw : Half o w
  --> ⊢ DifferentiableAt ℂ (fun w => ∑ j ∈ Finset.range nSrc, T j w) w ∧ ‖(fun w => ∑ j ∈ Finset.range nSrc, T j w) w‖ ≤ bigF * rexp (-(7 / 16) * |w.1.re|)
  have key (j) (hj : j ∈ Finset.range nSrc) : DifferentiableAt ℂ (T j) w ∧ ‖T j w‖ ≤
      |scb j| * (125000 * max (exp (-(45 / 32) * log (sB j))) (exp (-(59 / 32) * log (sB j)))) * exp (-(7 / 16) * |w.1.re|) := by
    obtain ⟨b0, -, h1, -⟩ := src_facts F hj
    --> b0 : 0 < sb j;  h1 : 0 ≤ sa j ∧ sa j ≤ 0.931 * min 1 (sB j)
    have B0 : 0 < sB j := by unfold sB; /-> ⊢ 0 < sa j ^ 2 + sb j ^ 2 -/ positivity
    have h2 := (qc_re h1 hw).trans (hw.le _)
    --> h2 : (rexp w.1.re + sB j * rexp (-w.1.re)) / 50 ≤ ‖qc (sB j) (sa j) w‖
    have h3 : qc (sB j) (sa j) w ^ 3 ≠ 0 := pow_ne_zero _ (norm_pos_iff.1 (lt_of_lt_of_le (by positivity) h2))
    refine ⟨by simp only [T]; fun_prop (disch := assumption), ?_⟩
    --> ⊢ ‖T j w‖ ≤ |scb j| * (125000 * max (rexp (-(45 / 32) * log (sB j))) (rexp (-(59 / 32) * log (sB j)))) * rexp (-(7 / 16) * |w.1.re|)
    have k (x : ℝ) (h0 : 0 ≤ x) (h1 : x ≤ 1) (a b : ℝ) (h : -1 / 4 * w.1.re - (3 : ℕ) * ((1 - 2 * x) * w.1.re + x * log (sB j)) = a + b) : ‖T j w‖ ≤ |scb j| * (125000 * exp a) * exp b := by
      have := amgm B0 w.1.re x h0 h1
      --> this : rexp ((1 - 2 * x) * w.1.re + x * log (sB j)) ≤ rexp w.1.re + sB j * rexp (-w.1.re)
      calc _ ≤ |scb j| * (exp (-1 / 4 * w.1.re) * ((exp ((1 - 2 * x) * w.1.re + x * log (sB j)) / 50) ^ 3)⁻¹) := by
            simp only [T, norm_mul, norm_inv, norm_pow, Complex.norm_exp, Complex.re_ofReal_mul, Complex.norm_real, norm_eq_abs]; gcongr; /-> ⊢ rexp ((1 - 2 * x) * w.1.re + x * log (sB j)) / 50 ≤ ‖qc (sB j) (sa j) w‖ -/ linarith
        _ = _ := by rw [mul_assoc, mul_assoc, ← exp_add, ← h, exp_sub, exp_nat_mul]; field_simp; /-> ⊢ |scb j| * 50 ^ 3 = |scb j| * 125000 -/ ring
    rcases le_total 0 w.1.re with h | h
    --> h : 0 ≤ w.1.re
    · exact (k (15 / 32) (by norm_num) (by norm_num) (-(45 / 32) * log (sB j)) (-(7 / 16) * |w.1.re|) (by rw [abs_of_nonneg h]; push_cast; ring)).trans (by gcongr; /-> ⊢ rexp (-(45 / 32) * log (sB j)) ≤ max (rexp (-(45 / 32) * log (sB j))) (rexp (-(59 / 32) * log (sB j))) -/ exact le_max_left _ _)
    --> h : w.1.re ≤ 0
    · exact (k (59 / 96) (by norm_num) (by norm_num) (-(59 / 32) * log (sB j)) (-(7 / 16) * |w.1.re|) (by rw [abs_of_nonpos h]; push_cast; ring)).trans (by gcongr; /-> ⊢ rexp (-(59 / 32) * log (sB j)) ≤ max (rexp (-(45 / 32) * log (sB j))) (rexp (-(59 / 32) * log (sB j))) -/ exact le_max_right _ _)
  exact ⟨.fun_sum fun j hj => (key j hj).1, by rw [bigF, Finset.sum_mul]; /-> ⊢ … ≤ ∑ i ∈ Finset.range nSrc, |scb i| * (125000 * max (rexp (-(45 / 32) * log (sB i))) (rexp (-(59 / 32) * log (sB i)))) * rexp (-(7 / 16) * |w.1.re|) -/ exact norm_sum_le_of_le _ fun j hj => (key j hj).2⟩
lemma an_G : An Gv bigG (7 / 16) := by
  let Q := fun j (w : ℂ × ℂ) => qc (sC j) (s0 * (1 - sa j)) w + (2 * sb j : ℝ) * (csq (Complex.exp (-w.1)) * Dc w)
  let T := fun j (w : ℂ × ℂ) => sc j * ((s0 / 4 : ℝ) * Complex.exp ((1 / 4 : ℝ) * w.1) * (Dc w * Q j w ^ 2)⁻¹)
  refine ⟨fun w => ∑ j ∈ .range nSrc, T j w, fun t z hz => ?_, fun w ⟨o, hw⟩ => ?_⟩
  --> t z : ℝ;  hz : |z| ≤ 1  ⊢ (fun w => ∑ j ∈ Finset.range nSrc, T j w) (↑t, ↑z) = ↑(Gv t z)
  · simp only [T, Q, qc_real, Dc_real F t hz, ← Complex.ofReal_neg, csq_real (exp_pos _).le, ← Complex.ofReal_add, ← Complex.ofReal_mul, ← Complex.ofReal_exp, ← Complex.ofReal_pow,
      ← Complex.ofReal_inv, ← Complex.ofReal_sum, Complex.ofReal_inj, Gv, Finset.mul_sum]
    --> ⊢ ∑ i ∈ Finset.range nSrc, sc i * (s0 / 4 * rexp (1 / 4 * t) * (De t z * (rexp t + sC i * rexp (-t) + 2 * (s0 * (1 - sa i)) * z + 2 * sb i * (√(rexp (-t)) * De t z)) ^ 2)⁻¹) = ∑ i ∈ Finset.range nSrc, rexp (9 / 4 * t) * s0 / 4 / De t z * (sc i / (rexp t ^ 2 + 1 + 2 * s0 * rexp t * z + sB i - sa i * (2 * s0 * (rexp t * z + 1)) + sb i * (2 * rexp (t / 2) * De t z)) ^ 2)
    refine Finset.sum_congr rfl fun j _ => ?_
    --> j : ℕ;  x✝ : j ∈ Finset.range nSrc
    --> ⊢ sc j * (s0 / 4 * rexp (1 / 4 * t) * (De t z * (rexp t + sC j * rexp (-t) + 2 * (s0 * (1 - sa j)) * z + 2 * sb j * (√(rexp (-t)) * De t z)) ^ 2)⁻¹) = rexp (9 / 4 * t) * s0 / 4 / De t z * (sc j / (… + sB j - sa j * (2 * s0 * (rexp t * z + 1)) + sb j * (2 * rexp (t / 2) * De t z)) ^ 2)
    have : exp t ^ 2 + 1 + 2 * s0 * exp t * z + sB j - sa j * (2 * s0 * (exp t * z + 1)) + sb j * (2 * exp (t / 2) * De t z) =
        exp t * (exp t + sC j * exp (-t) + 2 * (s0 * (1 - sa j)) * z + 2 * sb j * (√(exp (-t)) * De t z)) := by
      rw [← exp_half, show t / 2 = -t / 2 + t by ring, exp_add, exp_neg, sC]; field_simp; /-> ⊢ rexp t ^ 2 + 1 + rexp t * 2 * s0 * z + sB j - 2 * s0 * sa j * (rexp t * z + 1) + rexp t * 2 * sb j * rexp (-(t / 2)) * De t z = rexp t ^ 2 + (1 - 2 * s0 * sa j + sB j) + rexp t * 2 * s0 * z * (1 - sa j) + rexp t * 2 * sb j * rexp (-(t / 2)) * De t z -/ ring
    rw [this, show 9 / 4 * t = 1 / 4 * t + t + t by ring, exp_add, exp_add]; /-> ⊢ … = rexp (1 / 4 * t) * rexp t * rexp t * s0 / 4 / De t z * (sc j / (rexp t * (rexp t + sC j * rexp (-t) + 2 * (s0 * (1 - sa j)) * z + 2 * sb j * (√(rexp (-t)) * De t z))) ^ 2) -/ field_simp
  --> w : ℂ × ℂ;  x✝ : Dom w;  o : ℂ;  hw : Half o w
  --> ⊢ DifferentiableAt ℂ (fun w => ∑ j ∈ Finset.range nSrc, T j w) w ∧ ‖(fun w => ∑ j ∈ Finset.range nSrc, T j w) w‖ ≤ bigG * rexp (-(7 / 16) * |w.1.re|)
  have D1 : exp (|w.1.re| / 2) / 20 ≤ ‖Dc w‖ := by
    rw [← sq_le_sq₀ (by positivity) (norm_nonneg _), ← norm_pow, Dc, csq_sq, div_pow, exp_half, sq_sqrt (exp_pos _).le]
    --> ⊢ rexp |w.1.re| / 20 ^ 2 ≤ ‖↑(1 - s0 ^ 2) * qc 1 cs w‖
    linarith [(Dc_re F hw).trans (hw.le _)]
  have E0 : 0 < (o * Complex.exp (-w.1)).re := lt_of_lt_of_le (by positivity) hw.k
  have S0 : 0 ≤ (o * (csq (Complex.exp (-w.1)) * Dc w)).re := csq_pair hw.re E0 (lt_of_lt_of_le (by positivity) (Dc_re F hw))
  have key (j) (hj : j ∈ Finset.range nSrc) : DifferentiableAt ℂ (T j) w ∧ ‖T j w‖ ≤ |sc j| * (12500 * exp (-(29 / 32) * log (sC j))) * exp (-(7 / 16) * |w.1.re|) := by
    obtain ⟨b0, C0, -, h1⟩ := src_facts F hj
    --> b0 : 0 < sb j;  C0 : 0 < sC j;  h1 : 0 ≤ s0 * (1 - sa j) ∧ s0 * (1 - sa j) ≤ 0.931 * min 1 (sC j)
    have h2 : exp ((1 - 2 * (29 / 64)) * w.1.re + 29 / 64 * log (sC j)) / 50 ≤ ‖Q j w‖ := le_trans (by
      --> ⊢ rexp ((1 - 2 * (29 / 64)) * w.1.re + 29 / 64 * log (sC j)) / 50 ≤ (o * Q j w).re
      simp only [Q]; rw [mul_add o, mul_left_comm o, Complex.add_re, Complex.re_ofReal_mul]
      --> ⊢ … ≤ (o * qc (sC j) (s0 * (1 - sa j)) w).re + 2 * sb j * (o * (csq (Complex.exp (-w.1)) * Dc w)).re
      linarith [qc_re h1 hw, amgm C0 w.1.re (29 / 64) (by norm_num) (by norm_num), mul_nonneg b0.le S0]) (hw.le _)
    have h3 : Dc w * Q j w ^ 2 ≠ 0 := mul_ne_zero (norm_pos_iff.1 (lt_of_lt_of_le (by positivity) D1)) (pow_ne_zero _ (norm_pos_iff.1 (lt_of_lt_of_le (by positivity) h2)))
    have d1 : DifferentiableAt ℂ (Q j) w := (qc_diff _ _ w).add (((DifferentiableAt.cpow_const (f := fun w : ℂ × ℂ => Complex.exp (-w.1)) (by fun_prop) (slit_of hw.re E0)).mul (Dc_diff F hw)).const_mul _)
    refine ⟨(DifferentiableAt.mul (by fun_prop) (((Dc_diff F hw).mul (d1.pow 2)).inv h3)).const_mul _, ?_⟩
    --> ⊢ ‖T j w‖ ≤ |sc j| * (12500 * rexp (-(29 / 32) * log (sC j))) * rexp (-(7 / 16) * |w.1.re|)
    calc _ ≤ |sc j| * (1 / 4 * exp (1 / 4 * w.1.re) * (exp (|w.1.re| / 2) / 20 * (exp ((1 - 2 * (29 / 64)) * w.1.re + 29 / 64 * log (sC j)) / 50) ^ 2)⁻¹) := by
          simp only [T, norm_mul, norm_inv, norm_pow, Complex.norm_exp, Complex.re_ofReal_mul, Complex.norm_real, norm_eq_abs]; gcongr
          --> ⊢ |s0 / 4| ≤ 1 / 4
          rw [abs_le]; /-> ⊢ -(1 / 4) ≤ s0 / 4 ∧ s0 / 4 ≤ 1 / 4 -/ constructor <;> linarith [F.1.1, F.1.2]
      _ = |sc j| * (12500 * exp (1 / 4 * w.1.re - |w.1.re| / 2 - (2 : ℕ) * ((1 - 2 * (29 / 64)) * w.1.re + 29 / 64 * log (sC j)))) := by
          rw [exp_sub, exp_sub, exp_nat_mul]; field_simp; /-> ⊢ |sc j| * 20 * 50 ^ 2 = |sc j| * 4 * 12500 -/ ring
      _ ≤ _ := by rw [mul_assoc, mul_assoc, ← exp_add]; gcongr; push_cast; /-> ⊢ 1 / 4 * w.1.re - |w.1.re| / 2 - 2 * … ≤ -(29 / 32) * log (sC j) + -(7 / 16) * |w.1.re| -/ linarith [le_abs_self w.1.re]
  exact ⟨.fun_sum fun j hj => (key j hj).1, by rw [bigG, Finset.sum_mul]; /-> ⊢ … ≤ ∑ i ∈ Finset.range nSrc, |sc i| * (12500 * rexp (-(29 / 32) * log (sC i))) * rexp (-(7 / 16) * |w.1.re|) -/ exact norm_sum_le_of_le _ fun j hj => (key j hj).2⟩
lemma an_pair {f g : ℝ → ℝ → ℝ} {B : ℝ} (hf : An f B (7 / 16)) (hg : An g B (7 / 16)) : An (fun t z => De t z * (f t z * g t z)) (4 * B ^ 2) (3 / 8) := by
  convert (an_De F).mul (hf.mul hg) using 1 <;> ring
lemma near_vals {P i j e : ℕ} (hP : P < nPan) (hi : i < rSize (pRule P 0)) (hj : j < rSize (pRule P 1)) (he : e < 2) :
    Near (Fv ((-1) ^ e * tau P i) (zN P j)) (Ft i P j e) (Fr i P e) ∧ Near (Gv ((-1) ^ e * tau P i) (zN P j)) (Gt i P j e) (Gr i P j e) := by
  obtain ⟨-, -, -, hn, -, -, -, z3, -⟩ := F.2.2.2.2.2.2.2.2.2.2.2.1.2.2 P hP
  --> hn : ∀ i < rSize (pRule P 0), edge P ≤ tau P i ∧ tau P i ≤ edge (P + 1)
  --> z3 : ∀ j < rSize (pRule P 1), |zN P j| ≤ 1
  have hl : pLow P e ≤ exp ((-1) ^ e * tau P i) ^ 2 := by
    rw [pLow]; gcongr; /-> ⊢ (if e = 0 then edge P else -edge (P + 1)) ≤ (-1) ^ e * tau P i -/ interval_cases e <;> simp only [one_ne_zero, if_true, if_false] <;> linarith only [(hn i hi).1, (hn i hi).2]
  have l0 : 0 < pLow P e := by unfold pLow; /-> ⊢ 0 < rexp (if e = 0 then edge P else -edge (P + 1)) ^ 2 -/ positivity
  simp only [Ft, Gt, Fr, Gr, hi, hj, and_self, if_true]
  --> ⊢ Near (Fv ((-1) ^ e * tau P i) (zN P j)) (Fw ((-1) ^ e * tau P i) (zN P j) (window P e 0) (window P e 1)) (|rexp (11 / 4 * ((-1) ^ e * tau P i))| * skipF P e) ∧ Near (Gv ((-1) ^ e * tau P i) (zN P j)) (Gw ((-1) ^ e * tau P i) (zN P j) (window P e 2) (window P e 3)) (|rexp (9 / 4 * ((-1) ^ e * tau P i)) * s0 / 4 / De ((-1) ^ e * tau P i) (zN P j)| * skipG P e)
  replace z3 := z3 j hj
  --> z3 : |zN P j| ≤ 1
  generalize (-1) ^ e * tau P i = t, zN P j = z at *
  --> t z : ℝ;  hl : pLow P e ≤ rexp t ^ 2;  z3 : |z| ≤ 1
  --> ⊢ Near (Fv t z) (Fw t z (window P e 0) (window P e 1)) (|rexp (11 / 4 * t)| * skipF P e) ∧ Near (Gv t z) (Gw t z (window P e 2) (window P e 3)) (|rexp (9 / 4 * t) * s0 / 4 / De t z| * skipG P e)
  have k {β γ : ℝ} (h : 0 ≤ γ ∧ γ ≤ 0.931 * min 1 β) : (pLow P e + β) / 50 ≤ exp t ^ 2 + β + γ * (2 * exp t * z) := by
    have := mul_le_mul_of_nonneg_left (qc_re (β := β) (γ := γ) h (half_real t z3)) (exp_pos t).le
    --> this : rexp t * ((rexp (↑t, ↑z).1.re + β * rexp (-(↑t, ↑z).1.re)) / 50) ≤ rexp t * (1 * qc β γ (↑t, ↑z)).re
    simp only [qc_real, one_mul, Complex.ofReal_re] at this
    --> this : rexp t * ((rexp t + β * rexp (-t)) / 50) ≤ rexp t * (rexp t + β * rexp (-t) + 2 * γ * z)
    have e : β * (exp t * exp (-t)) = β := by simp [← exp_add]
    --> ⊢ (pLow P e✝ + β) / 50 ≤ rexp t ^ 2 + β + γ * (2 * rexp t * z)
    linarith only [this, e, hl]
  have d {a x y : ℝ} {n : ℕ} (h0 : 0 < x) (h : x ≤ y) : |a / y ^ n| ≤ |a| / x ^ n := by rw [abs_div, abs_pow, abs_of_pos (h0.trans_le h)]; /-> ⊢ |a| / y ^ n ≤ |a| / x ^ n -/ gcongr
  constructor
  --> ⊢ Near (Fv t z) (Fw t z (window P e 0) (window P e 1)) (|rexp (11 / 4 * t)| * skipF P e)
  · refine (near_window _ (fun j => scb j / cube (exp t ^ 2 + sB j + sa j * (2 * exp t * z))) _ _ _ _ (fun j => by rw [cube, pow_three']) fun j hj => ?_).amul _
    --> hj✝ : j✝ < rSize (pRule P 1);  hj : j ∈ Finset.range nSrc
    --> ⊢ |scb j / (rexp t ^ 2 + sB j + sa j * (2 * rexp t * z)) ^ 3| ≤ |scb j| / ((pLow P e + sB j) / 50) ^ 3
    exact d (by unfold sB; positivity) (k (src_facts F hj).2.2.1)
  --> ⊢ Near (Gv t z) (Gw t z (window P e 2) (window P e 3)) (|rexp (9 / 4 * t) * s0 / 4 / De t z| * skipG P e)
  · refine (near_window _ (fun j => sc j / square (exp t ^ 2 + 1 + 2 * s0 * exp t * z + sB j - sa j * (2 * s0 * (exp t * z + 1)) + sb j * (2 * exp (t / 2) * De t z))) _ _ _ _
      (fun j => by rw [square, ← pow_two]) fun j hj => ?_).amul _
    --> hj✝ : j✝ < rSize (pRule P 1);  hj : j ∈ Finset.range nSrc
    --> ⊢ |sc j / (rexp t ^ 2 + 1 + 2 * s0 * rexp t * z + sB j - sa j * (2 * s0 * (rexp t * z + 1)) + sb j * (2 * rexp (t / 2) * De t z)) ^ 2| ≤ |sc j| / ((pLow P e + sC j) / 50) ^ 2
    obtain ⟨b0, C0, -, h⟩ := src_facts F hj
    --> b0 : 0 < sb j;  C0 : 0 < sC j;  h : 0 ≤ s0 * (1 - sa j) ∧ s0 * (1 - sa j) ≤ 0.931 * min 1 (sC j)
    have : 0 ≤ sb j * (2 * exp (t / 2) * De t z) := by unfold De; /-> ⊢ 0 ≤ sb j * (2 * rexp (t / 2) * √((1 - s0 ^ 2) * (rexp t + rexp (-t) + 2 * cs * z))) -/ positivity
    exact d (by positivity) ((k h).trans (by rw [sC]; /-> ⊢ rexp t ^ 2 + (1 - 2 * s0 * sa j + sB j) + s0 * (1 - sa j) * (2 * rexp t * z) ≤ … + sb j * (2 * rexp (t / 2) * De t z) -/ linarith only [this]))
lemma quad_near (m : ℕ) : ∃ v, HasInt volume (fun t => avg fun z => (1 - z ^ 2) * (De t z * combo m (Fv t z) (Gv t z) (Gv (-t) z))) (v / 2) ∧ Near v (quad m) (err m) := by
  have f := an_F F; have g := an_G F; have f0 := f.nonneg; have g0 := g.nonneg
  --> f : An Fv bigF (7 / 16);  g : An Gv bigG (7 / 16);  f0 : 0 ≤ bigF;  g0 : 0 ≤ bigG
  have g' := g.mono (B := bigF + 2 * bigG) (by linarith)
  --> g' : An Gv (bigF + 2 * bigG) (7 / 16)
  have u := (g.add g.flip).mono (B := bigF + 2 * bigG) (by linarith)
  --> u : An (fun t z => Gv t z + Gv (-t) z) (bigF + 2 * bigG) (7 / 16)
  have r := ((g.add g.flip).sub f).mono (B := bigF + 2 * bigG) (by linarith)
  --> r : An (fun t z => Gv t z + Gv (-t) z - Fv t z) (bigF + 2 * bigG) (7 / 16)
  have h : An (fun t z => De t z * combo m (Fv t z) (Gv t z) (Gv (-t) z)) (4 * (bigF + 2 * bigG) ^ 2) (3 / 8) := by
    unfold combo; split_ifs; /-> h✝ : m = 0  ⊢ An (fun t z => De t z * ((Gv t z + Gv (-t) z - Fv t z) * (Gv t z + Gv (-t) z - Fv t z))) (4 * (bigF + 2 * bigG) ^ 2) (3 / 8) -/ exacts [an_pair F r r, an_pair F r g', an_pair F u u]
  obtain ⟨v, h1, h2⟩ := h.total F
  --> v : ℝ
  --> h1 : HasInt volume (fun t => avg fun z => (1 - z ^ 2) * (De t z * combo m (Fv t z) (Gv t z) (Gv (-t) z))) (v / 2)
  --> h2 : Near v (∑ P ∈ Finset.range nPan, ∑ j ∈ Finset.range (rSize (pRule P 1)), zW P j * ∑ i ∈ Finset.range (rSize (pRule P 0)), tW P i * (De (tau P i) (zN P j) * combo m (Fv (tau P i) (zN P j)) (Gv (tau P i) (zN P j)) (Gv (-tau P i) (zN P j)) + De (-tau P i) (zN P j) * combo m (Fv (-tau P i) (zN P j)) (Gv (-tau P i) (zN P j)) (Gv (- -tau P i) (zN P j)))) (2 * (4 * (bigF + 2 * bigG) ^ 2) * quadErr)
  have tr {x a b r q : ℝ} (h : Near x a r) (k : Near a b q) : Near x b (r + q) := (abs_sub_le _ _ _).trans (add_le_add h k)
  have sb {x y a b r q : ℝ} (h : Near x a r) (k : Near y b q) : Near (x - y) (a - b) (r + q) := (h.add (k.csub 0)).cast (by ring) (by ring) rfl
  have cb {x y z f g h a b c : ℝ} (h1 : Near x f a) (h2 : Near y g b) (h3 : Near z h c) : Near (combo m x y z) (combo m f g h) (comboR m f g h a b c) := by
    have u := h2.add h3; have r := sb u h1
    --> u : Near (y + z) (g + h) (b + c);  r : Near (y + z - x) (g + h - f) (b + c + a)
    unfold combo comboR; split_ifs; /-> h✝ : m = 0  ⊢ Near ((y + z - x) * (y + z - x)) ((g + h - f) * (g + h - f)) (mr (g + h - f) (b + c + a) (g + h - f) (b + c + a)) -/ exacts [r.mul r, r.mul h2, u.mul u]
  refine ⟨v, h1, tr h2 (.sum _ fun P hP => .sum _ fun j hj => .amul (.sum _ fun i hi => .amul ?_ _) _)⟩
  --> P : ℕ;  hP : P ∈ Finset.range nPan;  j : ℕ;  hj : j ∈ Finset.range (rSize (pRule P 1));  i : ℕ
  --> hi : i ∈ Finset.range (rSize (pRule P 0))  ⊢ (long)
  rw [Finset.mem_range] at hP hj hi
  --> hP : P < nPan;  hj : j < rSize (pRule P 1);  hi : i < rSize (pRule P 0)  ⊢ (long)
  have a := near_vals F hP hi hj two_pos; have b := near_vals F hP hi hj one_lt_two
  --> a : Near (Fv ((-1) ^ 0 * tau P i) (zN P j)) (Ft i P j 0) (Fr i P 0) ∧ Near (Gv ((-1) ^ 0 * tau P i) (zN P j)) (Gt i P j 0) (Gr i P j 0)
  --> b : Near (Fv ((-1) ^ 1 * tau P i) (zN P j)) (Ft i P j 1) (Fr i P 1) ∧ Near (Gv ((-1) ^ 1 * tau P i) (zN P j)) (Gt i P j 1) (Gr i P j 1)
  --> ⊢ (long)
  have e (t z) : De (-t) z = De t z := by simp only [De, neg_neg, add_comm]
  exact (((cb a.1 a.2 b.2).add (cb b.1 b.2 a.2)).amul _).cast (by simp [e, mul_add]) rfl rfl
end
end

section
/-! ### The form at a fixed spectator momentum, in polar coordinates, and its spectral gap -/
open Numerics
def ce : E := cs • ev 0
def DD (p : E) : ℝ := Dk s0 (ev 0) p
def KK (p q : E) : ℝ := 1 / hk s0 (ev 0) p q / (2 * π ^ 2)
def ip (ψ φ : E → ℝ) : ℝ := ∫ p, DD p * (ψ p * φ p)
def Fib (l : ℝ) (ψ : E → ℝ) : ℝ := l * ip ψ ψ + 2 * kf KK ψ ψ
def nrm (t z : ℝ) : ℝ := √(exp t ^ 3 / √(yf t z))
def yy (ψ : E → ℝ) (δ : Γ) : ℝ := nrm δ.1 (dir δ.2 0) * ψ (pt δ)
def chn (i : ℕ) (c : Fin 3) (δ : Γ) : ℝ := Ph i δ.1 (dir δ.2 0) * (if c = 0 then 1 else dir δ.2 c) * √(Om δ.1 (dir δ.2 0))
def mom (ψ : E → ℝ) (i : ℕ) (c : Fin 3) : ℝ := ∫ δ, chn i c δ * yy ψ δ
def IsOdd (ψ : E → ℝ) : Prop := ∀ p, ψ (rot (refl (ev 1)) p) = -ψ p
/-- The exchange of the two fermions, for a scale-invariant 1+ amplitude. -/
def IsSym (ψ : E → ℝ) : Prop := ∀ t g, ψ (pt (-t, g)) = exp (7 / 2 * t) * ψ (pt (t, g))
lemma mp_flip : MeasurePreserving fun δ : Γ => (-δ.1, δ.2) := (Measure.measurePreserving_neg (volume : Measure ℝ)).prod (.id volume)
lemma mp_move (t : ℝ) (g : G) : MeasurePreserving fun δ : Γ => (δ.1 - t, g * δ.2) := (measurePreserving_sub_right volume t).prod (measurePreserving_mul_left volume g)
lemma HasInt.polar {f : E → ℝ} {v : ℝ} (h : HasInt volume f v) : HasInt volume (fun γ : Γ => exp γ.1 ^ 3 * f (pt γ)) (v / (4 * π)) :=
  (((STM.polar h.int.1).1 h).mul (4 * π)⁻¹).congr (fun _ => by field_simp) (by ring)
lemma DD_rot {g : G} (h : rot g (ev 0) = ev 0) (p : E) : DD (rot g p) = DD p := by
  conv_lhs => rw [DD, ← h]
  --> ⊢ Dk s0 ((rot g) (ev 0)) ((rot g) p) = DD p
  simp only [DD, Dk, ← map_add, LinearIsometryEquiv.norm_map]
lemma KK_rot {g : G} (h : rot g (ev 0) = ev 0) (p q : E) : KK (rot g p) (rot g q) = KK p q := by
  conv_lhs => rw [KK, ← h]
  --> ⊢ 1 / hk s0 ((rot g) (ev 0)) ((rot g) p) ((rot g) q) / (2 * π ^ 2) = KK p q
  simp only [KK, hk, ← map_add, LinearIsometryEquiv.norm_map]
section
variable (F : Facts) {ψ φ : E → ℝ}
include F
lemma DD_eq (p : E) : DD p = kin s0 gam (p + ce) := by
  have := s_pos F
  --> this : 0 < s0
  rw [kin, ← sqrt_mul (par F).d.le, DD, Dk]; congr 1; simp only [norm3]; simp [ce, gam, cs]; field_simp; /-> ⊢ (1 - s0) * (p.ofLp 0 ^ 2 + p.ofLp 1 ^ 2 + p.ofLp 2 ^ 2 + 1 + s0 * ((p.ofLp 0 + 1) ^ 2 + p.ofLp 1 ^ 2 + p.ofLp 2 ^ 2)) * (1 + s0) ^ 2 = (1 - s0 ^ 2) * ((p.ofLp 0 * (1 + s0) + s0) ^ 2 + p.ofLp 1 ^ 2 * (1 + s0) ^ 2 + p.ofLp 2 ^ 2 * (1 + s0) ^ 2 + ((1 + s0) ^ 2 - s0 ^ 2)) -/ ring
lemma KK_eq (p q : E) : KK p q = rem s0 gam 0 (p + ce) (q + ce) / (2 * π ^ 2) := by
  have := s_pos F
  --> this : 0 < s0
  rw [KK, rem, pow_zero]; congr 2; simp only [hk, den, norm3, inner3]; simp [ce, gam, cs]; field_simp; ring
lemma hk_pos (p q : E) : 0 < hk s0 (ev 0) p q := by have := s_pos F; have := sub_pos.2 (par F).s1; rw [hk, norm_ev]; /-> this✝ : 0 < s0;  this : 0 < 1 - s0  ⊢ 0 < (1 - s0) * (‖p‖ ^ 2 + ‖q‖ ^ 2 + 1 ^ 2) + s0 * ‖p + q + ev 0‖ ^ 2 -/ positivity
lemma KK_ker : Ker KK := by
  refine ⟨by unfold KK hk; fun_prop, fun p q => by simp only [KK, hk, add_comm p q, add_comm (‖p‖ ^ 2)], 1 / (1 - s0) / (2 * π ^ 2), fun p q => ?_⟩
  --> p q : E  ⊢ |KK p q| * (‖p‖ ^ 2 + ‖q‖ ^ 2) ≤ 1 / (1 - s0) / (2 * π ^ 2)
  have := hk_pos F p q; have := sub_pos.2 (par F).s1
  --> this✝ : 0 < hk s0 (ev 0) p q;  this : 0 < 1 - s0
  rw [KK, abs_of_pos (by positivity)]; field_simp; rw [hk, norm_ev]; /-> ⊢ (‖p‖ ^ 2 + ‖q‖ ^ 2) * (1 - s0) ≤ (1 - s0) * (‖p‖ ^ 2 + ‖q‖ ^ 2 + 1 ^ 2) + s0 * ‖p + q + ev 0‖ ^ 2 -/ linarith [mul_nonneg (s_pos F).le (sq_nonneg ‖p + q + ev 0‖)]
lemma ip_has (h : L2 ψ) (k : L2 φ) : HasInt volume (fun p => DD p * (ψ p * φ p)) (ip ψ φ) :=
  hasInt (h.mul k (by simpa only [← DD_eq F] using (par F).kin_lin.shift ce))
lemma kf_shift (h : L2 ψ) : kf (rem s0 gam 0) (fun x => ψ (x + -ce)) (fun x => ψ (x + -ce)) = 2 * π ^ 2 * kf KK ψ ψ :=
  ((((par F).ker 0).has (h.shift _) (h.shift _)).comp ((measurePreserving_add_right volume ce).prod (measurePreserving_add_right volume ce))).unique
    (((KK_ker F).has h h).mul _) fun x => by simp [KK_eq F]; /-> ⊢ rem s0 gam 0 (x.1 + ce) (x.2 + ce) * (ψ x.1 * ψ x.2) = 2 * π ^ 2 * (rem s0 gam 0 (x.1 + ce) (x.2 + ce) / (2 * π ^ 2) * (ψ x.1 * ψ x.2)) -/ field_simp
lemma lam_one : lam s0 1 ≤ 1 := by
  have h1 := tail_le F zero_le_one le_rfl
  --> h1 : lam s0 1 + 2 / (π * d0) * mu * ∑ n ∈ Finset.range 11, ∑ j ∈ Finset.range (n + 1), tc n j * (1 ^ (j + 2) * √((1 - 1 ^ 2) / gam) ^ (j + 1) * (1 - mu * ((1 - 1 ^ 2) / gam)) ^ (n - j)) ≤ pw 0 ((1 - 1 ^ 2) / gam)
  have n1 : Near 0 0 0.000004 := by norm_num [Near]
  have n2 : Near 1 1 0.000008 := by norm_num [Near]
  have h2 := F.2.2.2.2.2.2.1.2.trans (((near_pot F n1 n2).add (near_pot F n2 n1)).csub 1).bounds.1
  --> h2 : omLow ≤ 1 - (pot 0 1 + pot 1 0)
  have h3 : 0 ≤ pot 1 0 := by have := d0_pos F; have := pw_nonneg F (k := 0) (by omega) 1; unfold pot iv; /-> this✝ : 0 < d0;  this : 0 ≤ pw 0 1  ⊢ 0 ≤ pw 0 1 + √1 * (1 / max (pw 1 1 + pw 2 0) 1) / d0 -/ positivity
  have h4 : pot 0 1 = pw 0 0 := by simp [pot]
  simp at h1; /-> h1 : lam s0 1 ≤ pw 0 0 -/ linarith [om_pos F]
lemma odd_bd (h : L2 ψ) (ho : IsOdd ψ) : |kf KK ψ ψ| ≤ ip ψ ψ := by
  have S := (par F).super0 (s_pos F)
  --> S : Super (rem s0 gam 0) (fun x => x ^ 3) fun x => 2 * π ^ 2 * lam s0 1 * kin s0 gam x
  have h1 := S.odd (h.shift (-ce)) 1 fun x => by rw [← ho, map_add, refl_perp (x := -ce) (by simp [ce])]
  --> h1 : |kf (rem s0 gam 0) (fun x => ψ (x + -ce)) fun x => ψ (x + -ce)| ≤ ∫ (x : E), 2 * π ^ 2 * lam s0 1 * kin s0 gam x * ψ (x + -ce) ^ 2
  rw [kf_shift F h, ((hasInt ((h.shift (-ce)).sq S.lin)).comp (measurePreserving_add_right volume ce)).unique (((ip_has F h h).mul (lam s0 1)).mul (2 * π ^ 2))
    fun p => by simp [DD_eq F]; ring, abs_mul, abs_of_pos (by positivity)] at h1
  --> h1 : 2 * π ^ 2 * |kf KK ψ ψ| ≤ 2 * π ^ 2 * (lam s0 1 * ip ψ ψ)
  exact (le_of_mul_le_mul_left h1 (by positivity)).trans (mul_le_of_le_one_left (integral_nonneg fun _ => mul_nonneg (sqrt_nonneg _) (mul_self_nonneg _)) (lam_one F))
lemma rho_pt (δ : Γ) : rho gam (pt δ + ce) = yf δ.1 (dir δ.2 0) := by
  rw [yf_eq F _ (dir_le _), rho]; congr 1; simp [norm3, pt, ce, gam]
  --> ⊢ (rexp δ.1 * (dir δ.2).ofLp 0 + cs) ^ 2 + (rexp δ.1 * (dir δ.2).ofLp 1) ^ 2 + (rexp δ.1 * (dir δ.2).ofLp 2) ^ 2 + (1 - cs ^ 2) = 1 + rexp δ.1 * (rexp δ.1 + 2 * cs * (dir δ.2).ofLp 0)
  have := norm3 (dir δ.2); rw [norm_dir] at this; /-> this : 1 ^ 2 = (dir δ.2).ofLp 0 ^ 2 + (dir δ.2).ofLp 1 ^ 2 + (dir δ.2).ofLp 2 ^ 2 -/ linear_combination -exp δ.1 ^ 2 * this
lemma DD_pt (δ : Γ) : DD (pt δ) = d0 / √(yf δ.1 (dir δ.2 0)) := by rw [DD_eq F, ← rho_pt F]; /-> ⊢ kin s0 gam (pt δ + ce) = d0 / √(rho gam (pt δ + ce)) -/ simp [kin, rho, d0]
omit F in lemma nrm_sq (t z : ℝ) : nrm t z ^ 2 = exp t ^ 3 / √(yf t z) := sq_sqrt (by positivity)
lemma nrm_neg (t : ℝ) {z : ℝ} (hz : |z| ≤ 1) : nrm (-t) z * exp (7 / 2 * t) = nrm t z := by
  rw [← sq_eq_sq₀ (by unfold nrm; positivity) (by unfold nrm; positivity), mul_pow, nrm_sq, nrm_sq, yf_neg F t hz, sqrt_mul (sq_nonneg _), sqrt_sq (exp_pos t).le, exp_neg,
    show exp (7 / 2 * t) ^ 2 = exp t ^ 7 by rw [← exp_nat_mul, ← exp_nat_mul]; congr 1; push_cast; /-> ⊢ 2 * (7 / 2 * t) = 7 * t -/ ring]
  --> ⊢ (rexp t)⁻¹ ^ 3 / (rexp t * √(yf t z)) * rexp t ^ 7 = rexp t ^ 3 / √(yf t z)
  field_simp
lemma yy_has (h : L2 ψ) : HasInt volume (fun δ => yy ψ δ ^ 2) (ip ψ ψ / (4 * π * d0)) :=
  ((ip_has F h h).polar.mul d0⁻¹).congr (fun δ => by have := d0_pos F; rw [yy, mul_pow, nrm_sq, DD_pt F]; field_simp) (by ring)
lemma mom_has' (h : L2 ψ) {i : ℕ} {c : Fin 3} (hi : i / 3 = 0 ↔ c = 0) :
    HasInt volume (fun δ => chn i c δ * yy ψ δ) ((∫ x, ch i (if c = 1 then 1 else 0) (if c = 2 then 1 else 0) x * ψ (x + -ce)) / (4 * π)) := by
  refine ((hasInt (ch_int F (h.shift (-ce)) _ _ _)).comp (measurePreserving_add_right volume ce)).polar.congr (fun δ => ?_) rfl
  --> δ : Γ
  --> ⊢ rexp δ.1 ^ 3 * (ch i (if c = 1 then 1 else 0) (if c = 2 then 1 else 0) (pt δ + ce) * ψ (pt δ + ce + -ce)) = chn i c δ * yy ψ δ
  have h1 : exp δ.1 ^ 3 = pre δ.1 (dir δ.2 0) * √(Om δ.1 (dir δ.2 0)) * nrm δ.1 (dir δ.2 0) / yf δ.1 (dir δ.2 0) := by
    have o1 := Om_low F δ.1 (dir_le δ.2); have o2 := (om_pos F).trans_le o1; have y0 := yf_pos δ.1 (dir δ.2 0)
    --> o1 : omLow ≤ Om δ.1 ((dir δ.2).ofLp 0);  o2 : 0 < Om δ.1 ((dir δ.2).ofLp 0)
    --> y0 : 0 < yf δ.1 ((dir δ.2).ofLp 0)
    rw [pre, iv, max_eq_left o1, ← sq_eq_sq₀ (by positivity) (by unfold nrm; positivity), div_pow, mul_pow, mul_pow, mul_pow, nrm_sq, sq_sqrt (by positivity), sq_sqrt o2.le]; /-> ⊢ (rexp δ.1 ^ 3) ^ 2 = yf δ.1 ((dir δ.2).ofLp 0) ^ 2 * (rexp δ.1 ^ 3 * √(yf δ.1 ((dir δ.2).ofLp 0)) * (1 / Om δ.1 ((dir δ.2).ofLp 0))) * Om δ.1 ((dir δ.2).ofLp 0) * (rexp δ.1 ^ 3 / √(yf δ.1 ((dir δ.2).ofLp 0))) / yf δ.1 ((dir δ.2).ofLp 0) ^ 2 -/ field_simp
  have y0 := yf_pos δ.1 (dir δ.2 0)
  --> y0 : 0 < yf δ.1 ((dir δ.2).ofLp 0)
  simp only [ch, eta, mu_def, rho_pt F, chn, Ph, fac, hi, yy, add_neg_cancel_right]
  rw [h1, show yf δ.1 (dir δ.2 0) * (pt δ + ce) 0 = (cs + exp δ.1 * dir δ.2 0) * yf δ.1 (dir δ.2 0) by simp [pt, ce]; /-> ⊢ yf δ.1 ((dir δ.2).ofLp 0) * (rexp δ.1 * (dir δ.2).ofLp 0 + cs) = … -/ ring]
  generalize poly _ _ _ _ = P, ψ (pt δ) = a
  --> P a : ℝ  ⊢ (long)
  fin_cases c <;> simp [pt, ce] <;> field_simp
lemma mom_has (h : L2 ψ) {i : ℕ} {c : Fin 3} (hi : i / 3 = 0 ↔ c = 0) : HasInt volume (fun δ => chn i c δ * yy ψ δ) (mom ψ i c) := hasInt (mom_has' F h hi).int
theorem fiber_p (h : L2 ψ) : ∃ v, HasInt volume (fun δ => (1 - 2 * vf δ.1 (dir δ.2 0)) * yy ψ δ ^ 2) v ∧
    v - 2 * ∑ i ∈ .range 3, (mom ψ i 0 ^ 2 + mom ψ (i + 3) 1 ^ 2 + mom ψ (i + 3) 2 ^ 2) ≤ Fib 1 ψ / (4 * π * d0) := by
  have d := d0_pos F
  --> d : 0 < d0
  have h1 := fiber_x F (h.shift (-ce))
  --> h1 : 0 ≤ ((kf (rem s0 gam 0) (fun x => ψ (x + -ce)) fun x => ψ (x + -ce)) / (2 * π ^ 2) + ∫ (x : E), pot (rho gam x) (rho' x) * kin s0 gam x * ψ (x + -ce) ^ 2) + d0 / (4 * π) * ∑ i ∈ Finset.range 3, ((∫ (x : E), ch i 0 0 x * ψ (x + -ce)) ^ 2 + (∫ (x : E), ch (i + 3) 1 0 x * ψ (x + -ce)) ^ 2 + (∫ (x : E), ch (i + 3) 0 1 x * ψ (x + -ce)) ^ 2)
  have h2 := ((hasInt ((h.shift (-ce)).sq (pot_lin F))).comp (measurePreserving_add_right volume ce)).polar.mul (2 / d0)
  --> h2 : HasInt volume (fun x => 2 / d0 * (rexp x.1 ^ 3 * (pot (rho gam (pt x + ce)) (rho' (pt x + ce)) * kin s0 gam (pt x + ce) * ψ (pt x + ce + -ce) ^ 2))) (2 / d0 * ((∫ (x : E), pot (rho gam x) (rho' x) * kin s0 gam x * ψ (x + -ce) ^ 2) / (4 * π)))
  refine ⟨_, ((yy_has F h).sub h2).congr (fun δ => ?_) rfl, ?_⟩
  --> δ : Γ
  --> ⊢ yy ψ δ ^ 2 - 2 / d0 * (rexp δ.1 ^ 3 * (pot (rho gam (pt δ + ce)) (rho' (pt δ + ce)) * kin s0 gam (pt δ + ce) * ψ (pt δ + ce + -ce) ^ 2)) = …
  · rw [← DD_eq F, DD_pt F, rho', ← ce, add_sub_cancel_right, add_neg_cancel_right, norm_pt, rho_pt F, ← yf_neg F _ (dir_le _), ← vf, yy, mul_pow, nrm_sq]; /-> ⊢ rexp δ.1 ^ 3 / √(yf δ.1 ((dir δ.2).ofLp 0)) * ψ (pt δ) ^ 2 - 2 / d0 * (rexp δ.1 ^ 3 * (vf δ.1 ((dir δ.2).ofLp 0) * (d0 / √(yf δ.1 ((dir δ.2).ofLp 0))) * ψ (pt δ) ^ 2)) = (1 - 2 * vf δ.1 ((dir δ.2).ofLp 0)) * (rexp δ.1 ^ 3 / √(yf δ.1 ((dir δ.2).ofLp 0)) * ψ (pt δ) ^ 2) -/ field_simp
  --> ⊢ ip ψ ψ / (4 * π * d0) - 2 / d0 * ((∫ (x : E), pot (rho gam x) (rho' x) * kin s0 gam x * ψ (x + -ce) ^ 2) / (4 * π)) - … ≤ Fib 1 ψ / (4 * π * d0)
  rw [kf_shift F h, Finset.sum_congr rfl (g := fun i => (4 * π) ^ 2 * (mom ψ i 0 ^ 2 + mom ψ (i + 3) 1 ^ 2 + mom ψ (i + 3) 2 ^ 2)) fun i hi => by
    --> h1 : 0 ≤ (2 * π ^ 2 * kf KK ψ ψ / (2 * π ^ 2) + …) + …;  i : ℕ;  hi : i ∈ Finset.range 3
    --> ⊢ (∫ (x : E), ch i 0 0 x * ψ (x + -ce)) ^ 2 + (∫ (x : E), ch (i + 3) 1 0 x * ψ (x + -ce)) ^ 2 + (∫ (x : E), ch (i + 3) 0 1 x * ψ (x + -ce)) ^ 2 = (4 * π) ^ 2 * …
    rw [Finset.mem_range] at hi
    --> hi : i < 3
    rw [mom, mom, mom, (mom_has' F h (by simpa)).eq, (mom_has' F h (by simp)).eq, (mom_has' F h (by simp)).eq]
    --> ⊢ … = (4 * π) ^ 2 * (((∫ (x : E), ch i (if 0 = 1 then 1 else 0) (if 0 = 2 then 1 else 0) x * ψ (x + -ce)) / (4 * π)) ^ 2 + ((∫ (x : E), ch (i + 3) (if 1 = 1 then 1 else 0) (if 1 = 2 then 1 else 0) x * ψ (x + -ce)) / (4 * π)) ^ 2 + ((∫ (x : E), ch (i + 3) (if 2 = 1 then 1 else 0) (if 2 = 2 then 1 else 0) x * ψ (x + -ce)) / (4 * π)) ^ 2)
    simp only [Fin.reduceEq, if_true, if_false, div_pow, ← add_div]; exact (mul_div_cancel₀ _ (by positivity)).symm, ← Finset.mul_sum] at h1
  --> h1 : 0 ≤ (2 * π ^ 2 * kf KK ψ ψ / (2 * π ^ 2) + …) + d0 / (4 * π) * ((4 * π) ^ 2 * ∑ i ∈ Finset.range 3, (mom ψ i 0 ^ 2 + mom ψ (i + 3) 1 ^ 2 + mom ψ (i + 3) 2 ^ 2))
  generalize (∫ x, pot (rho gam x) (rho' x) * kin s0 gam x * ψ (x + -ce) ^ 2) = V at h1 ⊢
  --> V : ℝ;  h1 : 0 ≤ 2 * π ^ 2 * kf KK ψ ψ / (2 * π ^ 2) + V + …
  --> ⊢ ip ψ ψ / (4 * π * d0) - 2 / d0 * (V / (4 * π)) - … ≤ Fib 1 ψ / (4 * π * d0)
  exact sub_nonneg.1 ((div_nonneg h1 (b := 2 * π * d0) (by positivity)).trans_eq (by unfold Fib; field_simp; /-> ⊢ 4 * (kf KK ψ ψ + V + π * d0 * 4 * ∑ x ∈ Finset.range 3, (mom ψ x 0 ^ 2 + mom ψ (x + 3) 1 ^ 2 + mom ψ (x + 3) 2 ^ 2)) = 2 * (ip ψ ψ + 2 * kf KK ψ ψ - (ip ψ ψ - 2 * V - 2 * π * d0 * 4 * ∑ x ∈ Finset.range 3, (mom ψ x 0 ^ 2 + mom ψ (x + 3) 1 ^ 2 + mom ψ (x + 3) 2 ^ 2))) -/ ring))
theorem gap (h : L2 ψ) (ho : IsOdd ψ) (hs : IsSym ψ) (h0 : mom ψ 3 1 = 0) : ip ψ ψ / 1240 ≤ Fib 1 ψ := by
  obtain ⟨v, h1, h2⟩ := fiber_p F h
  --> v : ℝ;  h1 : HasInt volume (fun δ => (1 - 2 * vf δ.1 ((dir δ.2).ofLp 0)) * yy ψ δ ^ 2) v
  --> h2 : v - 2 * ∑ i ∈ Finset.range 3, (mom ψ i 0 ^ 2 + mom ψ (i + 3) 1 ^ 2 + mom ψ (i + 3) 2 ^ 2) ≤ Fib 1 ψ / (4 * π * d0)
  have h3 : HasInt volume (fun δ => Om δ.1 (dir δ.2 0) * yy ψ δ ^ 2) v := ((h1.add (h1.comp mp_flip)).mul 2⁻¹).congr (fun δ => by
    --> δ : Γ
    --> ⊢ 2⁻¹ * ((1 - 2 * vf δ.1 ((dir δ.2).ofLp 0)) * yy ψ δ ^ 2 + (1 - 2 * vf (-δ.1, δ.2).1 ((dir (-δ.1, δ.2).2).ofLp 0)) * yy ψ (-δ.1, δ.2) ^ 2) = Om δ.1 ((dir δ.2).ofLp 0) * yy ψ δ ^ 2
    simp only [yy, hs δ.1, ← mul_assoc (nrm _ _), nrm_neg F _ (dir_le _), Om]; ring) (by ring)
  have o (δ : Γ) := (om_bd F).trans (Om_low F δ.1 (dir_le δ.2))
  --> o : ∀ (δ : Γ), 14e-4 ≤ Om δ.1 ((dir δ.2).ofLp 0)
  have o0 (δ : Γ) : 0 ≤ Om δ.1 (dir δ.2 0) := by linarith [o δ]
  have v0 := h3.nonneg fun δ => mul_nonneg (o0 δ) (sq_nonneg _)
  --> v0 : 0 ≤ v
  have h4 := ((yy_has F h).mul 0.0014).le h3 fun δ => mul_le_mul_of_nonneg_right (o δ) (sq_nonneg _)
  --> h4 : 14e-4 * (ip ψ ψ / (4 * π * d0)) ≤ v
  have z (i) (c : Fin 3) (hi : i / 3 = 0 ↔ c = 0) (hc : c ≠ 1) : mom ψ i c = 0 := by
    have := ((mom_has F h hi).comp (mp_move 0 (refl (ev 1)))).unique ((mom_has F h hi).mul (-1)) fun δ => by
      --> δ : Γ
      --> ⊢ chn i c (δ.1 - 0, refl (ev 1) * δ.2) * yy ψ (δ.1 - 0, refl (ev 1) * δ.2) = -1 * (chn i c δ * yy ψ δ)
      simp only [chn, yy, pt, dir_mul, ← map_smul, ho _]; split_ifs <;> simp [refl_ev, hc]
    --> this : mom ψ i c = -1 * mom ψ i c
    linarith
  have b (i) (hi : i / 3 = 1) : mom ψ i 1 ^ 2 ≤ direct i i * v := by
    obtain ⟨w, w1, w2⟩ := direct_bnd F i (by omega) i (by omega) rfl
    --> w : ℝ
    --> w1 : HasInt volume (fun t => avg ((fun t z => sg (i / 3 + i / 3) z * (Ph i t z * Ph i t z)) t)) w
    --> w2 : |w| ≤ (1 + ↑(i / 3)) * direct i i
    have hc := cont_Ph F i
    --> hc : Continuous fun x => Ph i x.1 x.2
    have w3 := (w1.mul 2⁻¹).lift (ν := volume) (fun t g => Ph i t (dir g 0) * Ph i t (dir g 0) * dir g 1 ^ 2) (Continuous.measurable (by fun_prop)) (.of_forall fun t =>
      ⟨.of_forall fun g => mul_nonneg (mul_self_nonneg _) (sq_nonneg _), (zonal_sq (f := fun z => Ph i t z * Ph i t z) (by fun_prop)).1.congr (fun _ => rfl) (by simp [sg, hi]; /-> t : ℝ  ⊢ (avg fun z => (1 - z ^ 2) * (Ph i t z * Ph i t z)) / 2 = 2⁻¹ * avg fun z => (1 - z ^ 2) * (Ph i t z * Ph i t z) -/ ring)⟩)
    --> w3 : HasInt (volume.prod volume) (fun x => Ph i x.1 ((dir x.2).ofLp 0) * Ph i x.1 ((dir x.2).ofLp 0) * (dir x.2).ofLp 1 ^ 2) (2⁻¹ * w)
    have := discrim_le_zero (a := 2⁻¹ * w) (b := 2 * mom ψ i 1) (c := v) fun x =>
      ((((w3.mul (x * x)).add ((mom_has F h (i := i) (c := 1) (by simp [hi])).mul (2 * x))).add h3).nonneg fun δ => by
        --> x : ℝ;  δ : ℝ × G
        --> ⊢ 0 ≤ x * x * (Ph i δ.1 ((dir δ.2).ofLp 0) * Ph i δ.1 ((dir δ.2).ofLp 0) * (dir δ.2).ofLp 1 ^ 2) + 2 * x * (chn i 1 δ * yy ψ δ) + Om δ.1 ((dir δ.2).ofLp 0) * yy ψ δ ^ 2
        simp only [chn, Fin.reduceEq, if_false]
        --> ⊢ 0 ≤ … + 2 * x * (Ph i δ.1 ((dir δ.2).ofLp 0) * (dir δ.2).ofLp 1 * √(Om δ.1 ((dir δ.2).ofLp 0)) * yy ψ δ) + …
        linear_combination sq_nonneg (x * Ph i δ.1 (dir δ.2 0) * dir δ.2 1 + √(Om δ.1 (dir δ.2 0)) * yy ψ δ) + yy ψ δ ^ 2 * sq_sqrt (o0 δ)).trans_eq (by ring)
    --> this : discrim (2⁻¹ * w) (2 * mom ψ i 1) v ≤ 0
    rw [discrim] at this; rw [hi, Nat.cast_one] at w2; /-> w2 : |w| ≤ (1 + 1) * direct i i;  this : (2 * mom ψ i 1) ^ 2 - 4 * (2⁻¹ * w) * v ≤ 0 -/ linarith [mul_le_mul_of_nonneg_right (abs_le.1 w2).2 v0]
  norm_num [Finset.sum_range_succ, h0, z 0 0, z 1 0, z 2 0, z 3 2 (by decide) (by decide), z 4 2 (by decide) (by decide), z 5 2 (by decide) (by decide)] at h2
  --> h2 : v ≤ Fib 1 ψ / (4 * π * d0) + 2 * (mom ψ 4 1 ^ 2 + mom ψ 5 1 ^ 2)
  have := d0_pos F
  --> this : 0 < d0
  rw [← div_le_div_iff_of_pos_right (c := 4 * π * d0) (by positivity), div_right_comm]
  --> ⊢ ip ψ ψ / (4 * π * d0) / 1240 ≤ Fib 1 ψ / (4 * π * d0)
  linarith [b 4 rfl, b 5 rfl, mul_le_mul_of_nonneg_right F.2.2.2.2.2.2.2.1.2 v0, (yy_has F h).nonneg fun _ => sq_nonneg _]
end
end

section
/-! ### Temple's inequality in the 1+ sector -/
open Numerics
lemma temple {V : Type*} [AddCommGroup V] [Module ℝ V] (I K : V →ₗ[ℝ] V →ₗ[ℝ] ℝ) (Is : ∀ v w, I v w = I w v) (Ks : ∀ v w, K v w = K w v)
    (hK : ∀ v, |K v v| ≤ I v v) (S : V → Prop) (l : V → ℝ) (f g u : V) (hS : ∀ v (t : ℝ), S v → S (v + t • u) ∧ l (v + t • u) = l v + t * l u) (Su : S u)
    (gap : ∀ v, S v → l v = 0 → I v v / 1240 ≤ 1 * I v v + 2 * K v v) (hf : ∀ v, K v f = -1 * I v g) (hu : ∀ v, S v → I v u = 2 * I v g)
    {ε : ℝ} (e0 : 0 < ε) (e1 : ε ≤ 0.00000006) (h : 200 * |I (u - f) g| + 5053 * I (u - f) (u - f) < ε * I u u) :
    (∀ v, S v → 0 ≤ (1 + ε) * I v v + 2 * K v v) ∧ (1 - ε / 100) * I u u + 2 * K u u < 0 := by
  have I0 (v) := (abs_nonneg _).trans (hK v)
  --> I0 : ∀ (v : V), 0 ≤ (I v) v
  have h1 (v) : K v u = K v (u - f) - I v g := by rw [map_sub, hf]; /-> ⊢ (K v) u = (K v) u - -1 * (I v) g - (I v) g -/ ring
  generalize u - f = r at *
  --> r : V;  h : 200 * |(I r) g| + 5053 * (I r) r < ε * (I u) u
  --> h1 : ∀ (v : V), (K v) u = (K v) r - (I v) g
  have E : I u u + 2 * K u u = 2 * K r r - 2 * I r g := by linarith [h1 u, h1 r, Ks u r, hu u Su]
  have a1 := abs_le.1 (hK r); have a2 := abs_le.1 (le_refl |I r g|)
  --> a1 : -(I r) r ≤ (K r) r ∧ (K r) r ≤ (I r) r;  a2 : -|(I r) g| ≤ (I r) g ∧ (I r) g ≤ |(I r) g|
  refine ⟨fun v Sv => ?_, by linarith [a1.2, a2.1, a2.2, I0 r]⟩
  --> v : V;  Sv : S v  ⊢ 0 ≤ (1 + ε) * (I v) v + 2 * (K v) v
  have l0 : l u ≠ 0 := fun l0 => by linarith [gap u Su l0, a1.2, a2.1, a2.2, I0 r, I0 u, mul_le_mul_of_nonneg_right e1 (I0 u)]
  have g1 := gap _ (hS v (-l v / l u) Sv).1 (by rw [(hS v _ Sv).2]; field_simp; /-> ⊢ l v * (1 + -1) = 0 -/ ring)
  --> g1 : (I (v + (-l v / l u) • u)) (v + (-l v / l u) • u) / 1240 ≤ 1 * (I (v + (-l v / l u) • u)) (v + (-l v / l u) • u) + 2 * (K (v + (-l v / l u) • u)) (v + (-l v / l u) • u)
  have Sw := (hS v (-l v / l u) Sv).1
  --> Sw : S (v + (-l v / l u) • u)
  generalize -l v / l u = t at *
  --> t : ℝ
  --> g1 : (I (v + t • u)) (v + t • u) / 1240 ≤ 1 * (I (v + t • u)) (v + t • u) + 2 * (K (v + t • u)) (v + t • u)
  --> Sw : S (v + t • u)
  obtain ⟨w, rfl⟩ : ∃ w, w - t • u = v := ⟨v + t • u, by simp⟩
  --> ⊢ 0 ≤ (1 + ε) * (I (w - t • u)) (w - t • u) + 2 * (K (w - t • u)) (w - t • u)
  rw [sub_add_cancel] at g1 Sw
  --> g1 : (I w) w / 1240 ≤ 1 * (I w) w + 2 * (K w) w;  Sw : S w
  have b1 := (abs_le.1 (hK (w + (2500 * t) • r))).2; have b2 := (abs_le.1 (hK (w - (2500 * t) • r))).1
  --> b1 : (K (w + (2500 * t) • r)) (w + (2500 * t) • r) ≤ (I (w + (2500 * t) • r)) (w + (2500 * t) • r)
  --> b2 : -(I (w - (2500 * t) • r)) (w - (2500 * t) • r) ≤ (K (w - (2500 * t) • r)) (w - (2500 * t) • r)
  have b3 := mul_nonneg e0.le (I0 ((101 : ℝ) • w - t • u))
  --> b3 : 0 ≤ ε * (I (101 • w - t • u)) (101 • w - t • u)
  have b4 := mul_nonneg (sq_nonneg t) (show 0 ≤ I u u + 2 * K u u + ε * I u u * (100 / 101) - 5000 * I r r by linarith [a1.1, a2.1, a2.2, I0 r])
  --> b4 : 0 ≤ t ^ 2 * ((I u) u + 2 * (K u) u + ε * (I u) u * (100 / 101) - 5000 * (I r) r)
  have b5 : t * (I w u + 2 * K w u - 2 * K w r) = 0 := by rw [hu w Sw, h1 w]; /-> ⊢ t * (2 * (I w) g + 2 * ((K w) r - (I w) g) - 2 * (K w) r) = 0 -/ ring
  simp only [map_add, map_sub, map_smul, LinearMap.add_apply, LinearMap.sub_apply, LinearMap.smul_apply, smul_eq_mul, Is u w, Ks u w, Ks r w] at b1 b2 b3 ⊢
  --> b1 : (K w) w + 2500 * t * (K w) r + 2500 * t * ((K w) r + 2500 * t * (K r) r) ≤ (I w) w + 2500 * t * (I r) w + 2500 * t * ((I w) r + 2500 * t * (I r) r)
  --> b2 : -((I w) w - 2500 * t * (I r) w - 2500 * t * ((I w) r - 2500 * t * (I r) r)) ≤ (K w) w - 2500 * t * (K w) r - 2500 * t * ((K w) r - 2500 * t * (K r) r)
  --> b3 : 0 ≤ ε * (101 * (101 * (I w) w - t * (I w) u) - t * (101 * (I w) u - t * (I u) u))
  --> ⊢ 0 ≤ (1 + ε) * ((I w) w - t * (I w) u - t * ((I w) u - t * (I u) u)) + 2 * ((K w) w - t * (K w) u - t * ((K w) u - t * (K u) u))
  linarith [mul_le_mul_of_nonneg_right e1 (I0 w), I0 w]

def up (f : ℝ → ℝ → ℝ) (p : E) : ℝ := p 1 * exp (-(11 / 4 * log ‖p‖)) * f (log ‖p‖) (cl (p 0 / ‖p‖))
lemma up_pt (f : ℝ → ℝ → ℝ) (δ : Γ) : up f (pt δ) = exp δ.1 * dir δ.2 1 * exp (-(11 / 4 * δ.1)) * f δ.1 (dir δ.2 0) := by
  rw [up, norm_pt]; /-> ⊢ (pt δ).ofLp 1 * rexp (-(11 / 4 * log (rexp δ.1))) * f (log (rexp δ.1)) (cl ((pt δ).ofLp 0 / rexp δ.1)) = … -/ simp [pt, cl_eq (dir_le _)]
lemma up_pt' (f : ℝ → ℝ → ℝ) (δ : Γ) : up f (pt δ) = dir δ.2 1 * f δ.1 (dir δ.2 0) / exp (7 / 4 * δ.1) := by
  rw [up_pt, show 11 / 4 * δ.1 = δ.1 + 7 / 4 * δ.1 by ring, exp_neg, exp_add]; /-> ⊢ rexp δ.1 * (dir δ.2).ofLp 1 * (rexp δ.1 * rexp (7 / 4 * δ.1))⁻¹ * f δ.1 ((dir δ.2).ofLp 0) = … -/ field_simp
lemma up_odd (f : ℝ → ℝ → ℝ) : IsOdd (up f) := fun p => by simp [up, refl_ev]
lemma exists_pt {p : E} (h : 0 < ‖p‖) : ∃ δ, pt δ = p := by
  obtain ⟨g, hg⟩ := exists_dir p; /-> g : G;  hg : ‖p‖ • dir g = p -/ exact ⟨(log ‖p‖, g), by rwa [pt, exp_log h]⟩
def Odds : Submodule ℝ (E → ℝ) where
  carrier := {ψ | L2 ψ ∧ IsOdd ψ}
  add_mem' h k := ⟨h.1.add k.1, fun p => by simp only [Pi.add_apply, h.2 p, k.2 p]; /-> ⊢ -a✝ p + -b✝ p = -(a✝ p + b✝ p) -/ ring⟩
  zero_mem' := ⟨⟨measurable_const, by simp⟩, fun p => by simp⟩
  smul_mem' c _ h := ⟨h.1.smul c, fun p => by simp [h.2 p]⟩
def Uv (t z : ℝ) : ℝ := Gv t z + Gv (-t) z
lemma exp72 (t : ℝ) : exp (7 / 2 * t) = exp (7 / 4 * t) ^ 2 := by rw [pow_two, ← exp_add]; congr 1; /-> ⊢ 7 / 2 * t = 7 / 4 * t + 7 / 4 * t -/ ring
section
variable (F : Facts) {f g : ℝ → ℝ → ℝ} {A B : ℝ} {ψ : E → ℝ}
include F
lemma DD_De (δ : Γ) : DD (pt δ) = exp (δ.1 / 2) * De δ.1 (dir δ.2 0) := by
  rw [DD_pt F, yf_eq F _ (dir_le _), exp_half, De, ← sqrt_mul (exp_pos _).le, d0, ← sqrt_div (par F).d.le, exp_neg, one_div, div_inv_eq_mul]
  --> ⊢ √((1 - s0 ^ 2) * (1 + rexp δ.1 * (rexp δ.1 + 2 * cs * (dir δ.2).ofLp 0))) = √(rexp δ.1 * ((1 - s0 ^ 2) * (rexp δ.1 + (rexp δ.1)⁻¹ + 2 * cs * (dir δ.2).ofLp 0)))
  congr 1; field_simp; /-> ⊢ (1 - s0 ^ 2) * … = (1 - s0 ^ 2) * (rexp δ.1 ^ 2 + 1 + rexp δ.1 * 2 * cs * (dir δ.2).ofLp 0) -/ ring
lemma DD_De' (δ : Γ) : exp δ.1 ^ 3 * DD (pt δ) = exp (7 / 4 * δ.1) ^ 2 * De δ.1 (dir δ.2 0) := by
  rw [DD_De F, ← mul_assoc, ← exp72, ← exp_nat_mul, ← exp_add]; congr 2; push_cast; /-> ⊢ 3 * δ.1 + δ.1 / 2 = 7 / 2 * δ.1 -/ ring
lemma up_has (hf : An f A (7 / 16)) (hg : An g B (7 / 16)) :
    HasInt volume (fun p => DD p * (up f p * up g p)) (2 * π * ∫ t, avg fun z => (1 - z ^ 2) * (De t z * (f t z * g t z))) ∧ Measurable (up f) := by
  have m {f A} (h : An f A (7 / 16)) : Measurable (up f) :=
    Measurable.mul (by fun_prop) (h.cont.measurable.comp (f := fun p : E => (log ‖p‖, p 0 / ‖p‖)) (by fun_prop))
  refine ⟨(polar (f := fun p => DD p * (up f p * up g p)) (Measurable.mul (by unfold DD Dk; fun_prop) ((m hf).mul (m hg))).aestronglyMeasurable).2 ?_, m hf⟩
  --> ⊢ HasInt volume (fun γ => 4 * π * rexp γ.1 ^ 3 * (DD (pt γ) * (up f (pt γ) * up g (pt γ)))) …
  have h := (an_De F).mul (hf.mul hg)
  --> h : An (fun t z => De t z * (f t z * g t z)) (4 * (A * B)) (-1 / 2 + (7 / 16 + 7 / 16))
  obtain ⟨w, hw⟩ : ∃ w : ℝ → ℝ → ℝ, ∀ t z, De t z * (f t z * g t z) = w t z := ⟨_, fun _ _ => rfl⟩
  simp only [hw] at h ⊢
  --> h : An (fun t z => w t z) (4 * (A * B)) (-1 / 2 + (7 / 16 + 7 / 16))
  --> ⊢ HasInt volume … (2 * π * ∫ (t : ℝ), avg fun z => (1 - z ^ 2) * w t z)
  have i0 := (tails_int (g := fun t => 4 * (A * B) * exp (-(-1 / 2 + (7 / 16 + 7 / 16)) * |t|)) (by fun_prop) (l := -1 / 2 + (7 / 16 + 7 / 16)) (by norm_num) le_rfl
    fun t _ => (abs_of_nonneg (mul_nonneg h.nonneg (exp_pos _).le)).le).1
  --> i0 : Integrable (fun t => 4 * (A * B) * rexp (-(-1 / 2 + (7 / 16 + 7 / 16)) * |t|)) volume
  have i1 : Integrable fun δ : Γ => w δ.1 (cl (dir δ.2 0)) * dir δ.2 1 ^ 2 := ((hasInt i0).prod (hasG fun g => dir g 1 ^ 2)).int.mono'
    (Continuous.mul (h.cont.comp (f := fun δ : Γ => (δ.1, dir δ.2 0)) (by fun_prop)) (by fun_prop)).aestronglyMeasurable
    (.of_forall fun δ => by rw [norm_mul, norm_of_nonneg (sq_nonneg _)]; /-> δ : ℝ × G  ⊢ ‖w δ.1 (cl ((dir δ.2).ofLp 0))‖ * (dir δ.2).ofLp 1 ^ 2 ≤ 4 * (A * B) * rexp (-(-1 / 2 + (7 / 16 + 7 / 16)) * |δ.1|) * (dir δ.2).ofLp 1 ^ 2 -/ exact mul_le_mul_of_nonneg_right (h.bd _ (cl_le _)) (sq_nonneg _))
  refine (((hasInt i1).mul 2).mul (2 * π)).congr (fun δ => ?_) (congrArg _ (((hasInt i1).fubini.mul 2).congr (fun t => ?_) rfl).eq.symm)
  --> δ : Γ
  --> ⊢ 2 * π * (2 * (w δ.1 (cl ((dir δ.2).ofLp 0)) * (dir δ.2).ofLp 1 ^ 2)) = 4 * π * rexp δ.1 ^ 3 * (DD (pt δ) * (up f (pt δ) * up g (pt δ)))
  · rw [mul_assoc (4 * π), ← mul_assoc _ (DD _), DD_De' F, up_pt', up_pt', cl_eq (dir_le _), ← hw]; field_simp; /-> ⊢ 2 ^ 2 * De δ.1 ((dir δ.2).ofLp 0) * f δ.1 ((dir δ.2).ofLp 0) * g δ.1 ((dir δ.2).ofLp 0) * (dir δ.2).ofLp 1 ^ 2 = De δ.1 ((dir δ.2).ofLp 0) * f δ.1 ((dir δ.2).ofLp 0) * g δ.1 ((dir δ.2).ofLp 0) * (dir δ.2).ofLp 1 ^ 2 * 4 -/ ring
  --> t : ℝ
  --> ⊢ 2 * ∫ (y : G), w (t, y).1 (cl ((dir (t, y).2).ofLp 0)) * (dir (t, y).2).ofLp 1 ^ 2 = avg fun z => (1 - z ^ 2) * w t z
  · rw [(zonal_sq (f := fun z => w t (cl z)) (h.cont.comp (Continuous.prodMk_right t))).1.eq, mul_div_cancel₀ _ two_ne_zero]
    --> ⊢ (avg fun z => (1 - z ^ 2) * w t (cl z)) = avg fun z => (1 - z ^ 2) * w t z
    exact avg_congr fun z hz => by rw [cl_eq hz]
lemma up_mem (hf : An f A (7 / 16)) : up f ∈ Odds := by
  refine ⟨.of_le (up_has F hf hf).2 ((up_has F hf hf).1.mul 6).int fun p => ?_, up_odd f⟩
  --> p : E  ⊢ (1 + ‖p‖) * up f p ^ 2 ≤ 6 * (DD p * (up f p * up f p))
  have : (1 + ‖p‖) / 6 ≤ DD p := le_sqrt_of_sq_le (by
    --> ⊢ ((1 + ‖p‖) / 6) ^ 2 ≤ (1 - s0) * (‖p‖ ^ 2 + ‖ev 0‖ ^ 2 + s0 * ‖p + ev 0‖ ^ 2)
    rw [norm_ev]; linarith [mul_nonneg (mul_nonneg (s_pos F).le (sub_pos.2 (par F).s1).le) (sq_nonneg ‖p + ev 0‖), sq_nonneg (‖p‖ - 1), sq_nonneg ‖p‖,
      mul_le_mul_of_nonneg_right F.1.2.le (sq_nonneg ‖p‖), F.1.2])
  linarith [mul_le_mul_of_nonneg_right this (sq_nonneg (up f p))]
lemma K_trial (δ : Γ) : HasInt volume (fun q => KK (pt δ) q * up Fv q) (-DD (pt δ) * up Gv (pt δ)) := by
  have D0 : 0 < DD (pt δ) := by rw [DD_eq F]; /-> ⊢ 0 < kin s0 gam (pt δ + ce) -/ exact (par F).kin_pos _
  have D2 : DD (pt δ) ^ 2 = _ := sq_sqrt (sqrt_pos.1 D0).le
  --> D2 : DD (pt δ) ^ 2 = (1 - s0) * (‖pt δ‖ ^ 2 + ‖ev 0‖ ^ 2 + s0 * ‖pt δ + ev 0‖ ^ 2)
  have n (δ : Γ) (a b : ℝ) : ‖a • pt δ + b • ev 0‖ ^ 2 = a ^ 2 * exp δ.1 ^ 2 + 2 * a * b * exp δ.1 * dir δ.2 0 + b ^ 2 := by
    rw [← norm_pt δ]; simp only [norm3]; rw [norm_pt]; simp [pt]; /-> ⊢ (a * (rexp δ.1 * (dir δ.2).ofLp 0) + b) ^ 2 + (a * (rexp δ.1 * (dir δ.2).ofLp 1)) ^ 2 + (a * (rexp δ.1 * (dir δ.2).ofLp 2)) ^ 2 = a ^ 2 * ((rexp δ.1 * (dir δ.2).ofLp 0) ^ 2 + (rexp δ.1 * (dir δ.2).ofLp 1) ^ 2 + (rexp δ.1 * (dir δ.2).ofLp 2) ^ 2) + … + b ^ 2 -/ ring
  refine (HasInt.sum (.range nSrc) fun j hj => ((dipole (ev 1) (s0 • pt δ + (s0 - sa j) • ev 0) D0 (src_facts F hj).1).comp
    (measurePreserving_add_right volume (sa j • ev 0))).mul (scb j / (2 * π ^ 2))).ae (ae_ne.mono fun q hq => ?_) ?_
  --> q : E;  hq : 0 < ‖q‖
  --> ⊢ ∑ i ∈ Finset.range nSrc, scb i / (2 * π ^ 2) * (⟪ev 1, q + sa i • ev 0⟫ * (1 / ((‖q + sa i • ev 0 + (s0 • pt δ + (s0 - sa i) • ev 0)‖ ^ 2 + DD (pt δ) ^ 2) * (‖q + sa i • ev 0‖ ^ 2 + sb i ^ 2) ^ 3))) = KK (pt δ) q * up Fv q
  · have h1 (a : ℝ) : ‖q + a • ev 0 + (s0 • pt δ + (s0 - a) • ev 0)‖ ^ 2 + DD (pt δ) ^ 2 = hk s0 (ev 0) (pt δ) q := by
      rw [D2, hk]; simp only [norm3]; simp; ring
    obtain ⟨γ, rfl⟩ := exists_pt hq
    --> γ : Γ;  hq : 0 < ‖pt γ‖
    --> h1 : ∀ (a : ℝ), ‖pt γ + a • ev 0 + (s0 • pt δ + (s0 - a) • ev 0)‖ ^ 2 + DD (pt δ) ^ 2 = hk s0 (ev 0) (pt δ) (pt γ)
    --> ⊢ ∑ i ∈ Finset.range nSrc, scb i / (2 * π ^ 2) * (⟪ev 1, pt γ + sa i • ev 0⟫ * (1 / ((‖pt γ + sa i • ev 0 + (s0 • pt δ + (s0 - sa i) • ev 0)‖ ^ 2 + DD (pt δ) ^ 2) * (‖pt γ + sa i • ev 0‖ ^ 2 + sb i ^ 2) ^ 3))) = KK (pt δ) (pt γ) * up Fv (pt γ)
    have h2 (j) : ‖pt γ + sa j • ev 0‖ ^ 2 + sb j ^ 2 = exp γ.1 ^ 2 + sB j + sa j * (2 * exp γ.1 * dir γ.2 0) := by rw [← one_smul ℝ (pt γ), n, sB]; /-> ⊢ 1 ^ 2 * rexp γ.1 ^ 2 + 2 * 1 * sa j * rexp γ.1 * (dir γ.2).ofLp 0 + sa j ^ 2 + sb j ^ 2 = rexp γ.1 ^ 2 + (sa j ^ 2 + sb j ^ 2) + … -/ ring
    simp only [h1, h2, up_pt, Fv, Finset.mul_sum, KK, exp_neg]
    --> ⊢ ∑ x ∈ Finset.range nSrc, scb x / (2 * π ^ 2) * (⟪ev 1, pt γ + sa x • ev 0⟫ * (1 / (hk s0 (ev 0) (pt δ) (pt γ) * (rexp γ.1 ^ 2 + sB x + sa x * (2 * rexp γ.1 * (dir γ.2).ofLp 0)) ^ 3))) = ∑ i ∈ Finset.range nSrc, 1 / hk s0 (ev 0) (pt δ) (pt γ) / (2 * π ^ 2) * (rexp γ.1 * (dir γ.2).ofLp 1 * (rexp (11 / 4 * γ.1))⁻¹ * (rexp (11 / 4 * γ.1) * (scb i / (rexp γ.1 ^ 2 + sB i + sa i * (2 * rexp γ.1 * (dir γ.2).ofLp 0)) ^ 3)))
    refine Finset.sum_congr rfl fun j _ => ?_
    --> j : ℕ;  x✝ : j ∈ Finset.range nSrc
    --> ⊢ scb j / (2 * π ^ 2) * (⟪ev 1, pt γ + sa j • ev 0⟫ * (1 / (hk s0 (ev 0) (pt δ) (pt γ) * (rexp γ.1 ^ 2 + sB j + sa j * (2 * rexp γ.1 * (dir γ.2).ofLp 0)) ^ 3))) = … * (… * (rexp (11 / 4 * γ.1) * (scb j / (rexp γ.1 ^ 2 + sB j + sa j * (2 * rexp γ.1 * (dir γ.2).ofLp 0)) ^ 3)))
    generalize hk s0 _ _ _ = x, exp γ.1 ^ 2 + sB j + _ = y
    --> x y : ℝ
    --> ⊢ scb j / (2 * π ^ 2) * (⟪ev 1, pt γ + sa j • ev 0⟫ * (1 / (x * y ^ 3))) = 1 / x / (2 * π ^ 2) * (… * (rexp (11 / 4 * γ.1) * (scb j / y ^ 3)))
    simp [pt]; /-> ⊢ scb j / (2 * π ^ 2) * (rexp γ.1 * (dir γ.2).ofLp 1 * ((y ^ 3)⁻¹ * x⁻¹)) = x⁻¹ / (2 * π ^ 2) * … -/ field_simp
  --> ⊢ ∑ i ∈ Finset.range nSrc, scb i / (2 * π ^ 2) * (-⟪ev 1, s0 • pt δ + (s0 - sa i) • ev 0⟫ * π ^ 2 / (2 * sb i * (‖s0 • pt δ + (s0 - sa i) • ev 0‖ ^ 2 + (DD (pt δ) + sb i) ^ 2) ^ 2)) = -DD (pt δ) * up Gv (pt δ)
  · have h2 (j) : ‖s0 • pt δ + (s0 - sa j) • ev 0‖ ^ 2 + (DD (pt δ) + sb j) ^ 2 = exp δ.1 ^ 2 + 1 + 2 * s0 * exp δ.1 * dir δ.2 0 + sB j -
        sa j * (2 * s0 * (exp δ.1 * dir δ.2 0 + 1)) + sb j * (2 * exp (δ.1 / 2) * De δ.1 (dir δ.2 0)) := by
      have := n δ 1 1; rw [one_smul, one_smul] at this
      --> this : ‖pt δ + ev 0‖ ^ 2 = 1 ^ 2 * rexp δ.1 ^ 2 + 2 * 1 * 1 * rexp δ.1 * (dir δ.2).ofLp 0 + 1 ^ 2
      rw [n, add_sq, D2, this, norm_pt, norm_ev, DD_De F, sB]; /-> ⊢ s0 ^ 2 * rexp δ.1 ^ 2 + 2 * s0 * (s0 - sa j) * rexp δ.1 * (dir δ.2).ofLp 0 + (s0 - sa j) ^ 2 + ((1 - s0) * (rexp δ.1 ^ 2 + 1 ^ 2 + s0 * (1 ^ 2 * rexp δ.1 ^ 2 + 2 * 1 * 1 * rexp δ.1 * (dir δ.2).ofLp 0 + 1 ^ 2)) + 2 * (rexp (δ.1 / 2) * De δ.1 ((dir δ.2).ofLp 0)) * sb j + sb j ^ 2) = … + (sa j ^ 2 + sb j ^ 2) - … + … -/ ring
    simp only [h2, up_pt, Gv, Finset.mul_sum, exp_neg]
    refine Finset.sum_congr rfl fun j hj => ?_
    --> j : ℕ;  hj : j ∈ Finset.range nSrc  ⊢ (long)
    have := (src_facts F hj).1; have : 0 < De δ.1 (dir δ.2 0) := sqrt_pos.2 (De_sq F _ (dir_le _))
    generalize _ + sb j * (2 * exp (δ.1 / 2) * De δ.1 (dir δ.2 0)) = y
    --> y : ℝ
    --> ⊢ scb j / (2 * π ^ 2) * (-⟪ev 1, s0 • pt δ + (s0 - sa j) • ev 0⟫ * π ^ 2 / (2 * sb j * y ^ 2)) = -DD (pt δ) * (rexp δ.1 * (dir δ.2).ofLp 1 * (rexp (11 / 4 * δ.1))⁻¹ * (rexp (9 / 4 * δ.1) * s0 / 4 / De δ.1 ((dir δ.2).ofLp 0) * (sc j / y ^ 2)))
    rw [DD_De F, scb, show 11 / 4 * δ.1 = δ.1 / 2 + 9 / 4 * δ.1 by ring, exp_add]; simp [pt]; field_simp; /-> ⊢ -(sc j * s0 * (dir δ.2).ofLp 1 * 4 / y ^ 2) = -(sc j * 2 ^ 2 * s0 * (dir δ.2).ofLp 1 / y ^ 2) -/ ring
lemma ip_flip (h : L2 ψ) (hs : IsSym ψ) : ip ψ (up Uv) = 2 * ip ψ (up Gv) := by
  have g := an_G F
  --> g : An Gv bigG (7 / 16)
  have h1 := (ip_has F h (up_mem F g).1).polar
  --> h1 : HasInt volume (fun γ => rexp γ.1 ^ 3 * (DD (pt γ) * (ψ (pt γ) * up Gv (pt γ)))) (ip ψ (up Gv) / (4 * π))
  have h2 := (ip_has F h (up_mem F (f := Uv) (g.add g.flip)).1).polar.unique (h1.add (h1.comp mp_flip)) fun δ => by
    --> δ : Γ
    --> ⊢ rexp δ.1 ^ 3 * (DD (pt δ) * (ψ (pt δ) * up Uv (pt δ))) = rexp δ.1 ^ 3 * (DD (pt δ) * (ψ (pt δ) * up Gv (pt δ))) + rexp (-δ.1, δ.2).1 ^ 3 * (DD (pt (-δ.1, δ.2)) * (ψ (pt (-δ.1, δ.2)) * up Gv (pt (-δ.1, δ.2))))
    have e (t z) : De (-t) z = De t z := by simp only [De, neg_neg, add_comm]
    simp only [← mul_assoc _ (DD _), DD_De' F δ, DD_De' F (-δ.1, δ.2), up_pt', hs δ.1, Uv, exp72, e]
    rw [mul_neg, exp_neg]; field_simp
  --> h2 : ip ψ (up Uv) / (4 * π) = ip ψ (up Gv) / (4 * π) + ip ψ (up Gv) / (4 * π)
  field_simp at h2; /-> h2 : ip ψ (up Uv) = ip ψ (up Gv) * (1 + 1) -/ linarith
theorem one_plus : (∀ ψ, L2 ψ → IsOdd ψ → IsSym ψ → 0 ≤ Fib (1 + eps) ψ) ∧ Fib (1 - eps / 100) (up Uv) < 0 := by
  have i (v w : Odds) := ip_has F v.2.1 w.2.1
  --> i : ∀ (v w : ↥Odds), HasInt volume (fun p => DD p * (↑v p * ↑w p)) (ip ↑v ↑w)
  have k (v w : Odds) := (KK_ker F).has v.2.1 w.2.1
  --> k : ∀ (v w : ↥Odds), HasInt volume (fun x => KK x.1 x.2 * (↑v x.1 * ↑w x.2)) (kf KK ↑v ↑w)
  let I := LinearMap.mk₂ ℝ (fun v w : Odds => ip v w) (fun a b c => (i _ _).unique ((i a c).add (i b c)) fun _ => by simp; /-> a b c : ↥Odds;  x✝ : E  ⊢ DD x✝ * ((↑a x✝ + ↑b x✝) * ↑c x✝) = DD x✝ * (↑a x✝ * ↑c x✝) + DD x✝ * (↑b x✝ * ↑c x✝) -/ ring)
    (fun a b c => (i _ _).unique ((i b c).mul a) fun _ => by simp; ring) (fun a b c => (i _ _).unique ((i a b).add (i a c)) fun _ => by simp; /-> a b c : ↥Odds;  x✝ : E  ⊢ DD x✝ * (↑a x✝ * (↑b x✝ + ↑c x✝)) = DD x✝ * (↑a x✝ * ↑b x✝) + DD x✝ * (↑a x✝ * ↑c x✝) -/ ring)
    (fun a b c => (i _ _).unique ((i b c).mul a) fun _ => by simp; /-> a : ℝ;  b c : ↥Odds;  x✝ : E  ⊢ DD x✝ * (↑b x✝ * (a * ↑c x✝)) = a * (DD x✝ * (↑b x✝ * ↑c x✝)) -/ ring)
  let K := LinearMap.mk₂ ℝ (fun v w : Odds => kf KK v w) (fun a b c => (k _ _).unique ((k a c).add (k b c)) fun _ => by simp; /-> a b c : ↥Odds;  x✝ : E × E  ⊢ KK x✝.1 x✝.2 * ((↑a x✝.1 + ↑b x✝.1) * ↑c x✝.2) = KK x✝.1 x✝.2 * (↑a x✝.1 * ↑c x✝.2) + KK x✝.1 x✝.2 * (↑b x✝.1 * ↑c x✝.2) -/ ring)
    (fun a b c => (k _ _).unique ((k b c).mul a) fun _ => by simp; ring) (fun a b c => (k _ _).unique ((k a b).add (k a c)) fun _ => by simp; /-> a b c : ↥Odds;  x✝ : E × E  ⊢ KK x✝.1 x✝.2 * (↑a x✝.1 * (↑b x✝.2 + ↑c x✝.2)) = KK x✝.1 x✝.2 * (↑a x✝.1 * ↑b x✝.2) + KK x✝.1 x✝.2 * (↑a x✝.1 * ↑c x✝.2) -/ ring)
    (fun a b c => (k _ _).unique ((k b c).mul a) fun _ => by simp; /-> a : ℝ;  b c : ↥Odds;  x✝ : E × E  ⊢ KK x✝.1 x✝.2 * (↑b x✝.1 * (a * ↑c x✝.2)) = a * (KK x✝.1 x✝.2 * (↑b x✝.1 * ↑c x✝.2)) -/ ring)
  have af := an_F F; have ag := an_G F; have au : An Uv _ _ := ag.add ag.flip; have ar := au.sub af
  --> af : An Fv bigF (7 / 16);  ag : An Gv bigG (7 / 16);  au : An Uv (bigG + bigG) (7 / 16)
  --> ar : An (fun t z => Uv t z - Fv t z) (bigG + bigG + bigF) (7 / 16)
  have Su : IsSym (up Uv) := fun t g => by simp only [up_pt', Uv, neg_neg, exp72]; rw [mul_neg, exp_neg]; field_simp; /-> t : ℝ;  g : G  ⊢ (dir g).ofLp 1 * (Gv (-t) ((dir g).ofLp 0) + Gv t ((dir g).ofLp 0)) = (dir g).ofLp 1 * (Gv t ((dir g).ofLp 0) + Gv (-t) ((dir g).ofLp 0)) -/ ring
  have ⟨_, _, _, _, _, _, _, _, _, _, _, _, ⟨e0, e1, e2⟩, _⟩ := F
  --> left✝¹¹ : 0.93 < s0 ∧ s0 < 0.931;  left✝¹⁰ : (∀ k < 3, ∀ n < pCount k, 0 ≤ pCoef k n) ∧ 1 < pw 2 2
  --> left✝⁹ : 0 < nTs ∧ ∀ k < nTs, tailUp ((↑k + 1 / 2) / ↑nTs) (1 / 2 / ↑nTs) ≤ pw 0 ((1 - (↑k / ↑nTs) ^ 2) / gam)
  --> left✝⁸ : ∀ i < 11, ∀ a < 11, ∀ b < 11, ∀ c < 11, 10 < i + a + b + c ∨ index i a b c < nMom ∧ expo (index i a b c) 0 = i ∧ expo (index i a b c) 1 = a ∧ expo (index i a b c) 2 = b ∧ expo (index i a b c) 3 = c
  --> left✝⁷ : psd nMom fun i j => (2 * Xm i j - ∑ k ∈ Finset.range nMom, Xm i k * GramX j k + if i = j then mu / (2 * π ^ 2) * kDiag i else 0) + d0 / (4 * π) * ∑ r ∈ Finset.range 9, chanV r i * chanV r j
  --> left✝⁶ : 0 < nZs ∧ 14e-4 ≤ omLow ∧ cut 0 = -14 ∧ (∀ a < nCut + 1, cut (nCut - a) = -cut a) ∧ ∀ a < nCut, cut a < cut (a + 1) ∧ ↑(knot a) ≤ 4 * cut a + 100 ∧ 4 * cut (a + 1) + 99 ≤ ↑(knot a)
  --> left✝⁵ : (∀ a < nCut, ∀ b < nZs, omLow ≤ oM a b - oR a b) ∧ omLow ≤ 1 - (pot 0 1 + pot 1 0) - (potRad 0 4e-6 1 8e-6 + potRad 1 8e-6 0 4e-6)
  --> left✝⁴ : (∀ i < 6, 0 ≤ allow i ∧ 0 < weight i ∧ ∑ j ∈ Finset.range 6, (direct i j + excess i j + (direct j i + excess j i)) / 2 * weight j / weight i + allow i ≤ 1) ∧ direct 4 4 + direct 5 5 ≤ 0.21
  --> left✝³ : ∀ b < 17, b = 1 ∨ psd 480 fun i j => (∑ d ∈ Finset.range 35, if j / 6 + 17 = i / 6 + d then blk b (i % 6) (j % 6) d else 0) + if i = j then hNorm b (i % 6 / 3) * allow (i % 6) / 20 else 0
  --> left✝² : ∀ j < nSrc, 0 < sb j ∧ 0 < sC j ∧ (0 ≤ sa j ∧ sa j ≤ 0.931 * min 1 (sB j)) ∧ 0 ≤ s0 * (1 - sa j) ∧ s0 * (1 - sa j) ≤ 0.931 * min 1 (sC j)
  --> left✝¹ : ∀ r < nRule, (∀ i < rSize r, |node r i| ≤ 1) ∧ ∑ i ∈ Finset.range (rSize r), |wgt r i| ≤ 3
  --> e0 : 0 < eps;  e1 : eps ≤ 6e-8
  --> e2 : 200 * (|quad 1| + err 1) + 5053 * (quad 0 + err 0) < eps * (quad 2 - err 2)
  --> right✝ : (0 < Numerics.lower ∧ 0 < Numerics.upper ∧ Numerics.lower / (Numerics.lower + 1) ≤ (1 - eps / 2.2) * s0 ∧ s0 ≤ (1 - eps / 220) * (Numerics.upper / (Numerics.upper + 1))) ∧ True
  have := temple I K (fun v w => (i v w).unique (i w v) fun _ => by ring) (fun v w => (k v w).unique (k w v).swap fun x => by rw [(KK_ker F).symm]; /-> v w : ↥Odds;  x : E × E  ⊢ KK x.2 x.1 * (↑v x.1 * ↑w x.2) = KK (x.2, x.1).1 (x.2, x.1).2 * (↑w (x.2, x.1).1 * ↑v (x.2, x.1).2) -/ ring)
    (fun v => odd_bd F v.2.1 v.2.2) (fun v => IsSym v) (fun v => mom v 3 1) ⟨_, up_mem F af⟩ ⟨_, up_mem F ag⟩ ⟨_, up_mem F au⟩
    (fun v t Sv => ⟨fun a g => by simp [Sv a g, Su a g]; /-> v : ↥Odds;  t : ℝ;  Sv : IsSym ↑v;  a : ℝ;  g : G  ⊢ rexp (7 / 2 * a) * ↑v (pt (a, g)) + t * (rexp (7 / 2 * a) * up Uv (pt (a, g))) = rexp (7 / 2 * a) * (↑v (pt (a, g)) + t * up Uv (pt (a, g))) -/ ring,
      (((mom_has F v.2.1 (by decide)).add ((mom_has F (up_mem F au).1 (by decide)).mul t)).congr (fun δ => by simp [yy]; ring) rfl).eq⟩) Su
    (fun v => gap F v.2.1 v.2.2)
    (fun v => ((k v _).fubini.ae (ae_ne.mono fun p hp => by
      --> v : ↥Odds;  p : E;  hp : 0 < ‖p‖
      --> ⊢ ∫ (y : E), KK (p, y).1 (p, y).2 * (↑v (p, y).1 * ↑⟨up Fv, ⋯⟩ (p, y).2) = -1 * (DD p * (↑v p * ↑⟨up Gv, ⋯⟩ p))
      obtain ⟨δ, rfl⟩ := exists_pt hp
      --> δ : Γ;  hp : 0 < ‖pt δ‖
      --> ⊢ ∫ (y : E), KK (pt δ, y).1 (pt δ, y).2 * (↑v (pt δ, y).1 * ↑⟨up Fv, ⋯⟩ (pt δ, y).2) = -1 * (DD (pt δ) * (↑v (pt δ) * ↑⟨up Gv, ⋯⟩ (pt δ)))
      exact (((K_trial F δ).mul (v.1 (pt δ))).congr (fun _ => by dsimp only; ring) (by dsimp only; ring)).eq) rfl).unique ((i v ⟨_, up_mem F ag⟩).mul (-1)) fun _ => rfl)
    (fun v => ip_flip F v.2.1) e0 e1 (by
      --> ⊢ 200 * |(I (⟨up Uv, ⋯⟩ - ⟨up Fv, ⋯⟩)) ⟨up Gv, ⋯⟩| + 5053 * (I (⟨up Uv, ⋯⟩ - ⟨up Fv, ⋯⟩)) (⟨up Uv, ⋯⟩ - ⟨up Fv, ⋯⟩) < eps * (I ⟨up Uv, ⋯⟩) ⟨up Uv, ⋯⟩
      have hr : up Uv - up Fv = up fun t z => Uv t z - Fv t z := by ext p; simp [up]; /-> p : E  ⊢ p.ofLp 1 * rexp (-(11 / 4 * log ‖p‖)) * Uv (log ‖p‖) (cl (p.ofLp 0 / ‖p‖)) - p.ofLp 1 * rexp (-(11 / 4 * log ‖p‖)) * Fv (log ‖p‖) (cl (p.ofLp 0 / ‖p‖)) = p.ofLp 1 * rexp (-(11 / 4 * log ‖p‖)) * (Uv (log ‖p‖) (cl (p.ofLp 0 / ‖p‖)) - Fv (log ‖p‖) (cl (p.ofLp 0 / ‖p‖))) -/ ring
      show 200 * |ip (up Uv - up Fv) (up Gv)| + 5053 * ip (up Uv - up Fv) (up Uv - up Fv) < eps * ip (up Uv) (up Uv)
      obtain ⟨a, a1, a2⟩ := quad_near F 0; obtain ⟨b, b1, b2⟩ := quad_near F 1; obtain ⟨c, c1, c2⟩ := quad_near F 2
      --> a : ℝ
      --> a1 : HasInt volume (fun t => avg fun z => (1 - z ^ 2) * (De t z * combo 0 (Fv t z) (Gv t z) (Gv (-t) z))) (a / 2)
      --> a2 : Near a (quad 0) (err 0);  b : ℝ
      --> b1 : HasInt volume (fun t => avg fun z => (1 - z ^ 2) * (De t z * combo 1 (Fv t z) (Gv t z) (Gv (-t) z))) (b / 2)
      --> b2 : Near b (quad 1) (err 1);  c : ℝ
      --> c1 : HasInt volume (fun t => avg fun z => (1 - z ^ 2) * (De t z * combo 2 (Fv t z) (Gv t z) (Gv (-t) z))) (c / 2)
      --> c2 : Near c (quad 2) (err 2)
      rw [hr, ip, ip, ip, (up_has F ar ag).1.eq, (up_has F ar ar).1.eq, (up_has F au au).1.eq]
      --> ⊢ 200 * |2 * π * ∫ (t : ℝ), avg fun z => (1 - z ^ 2) * (De t z * ((Uv t z - Fv t z) * Gv t z))| + 5053 * (2 * π * ∫ (t : ℝ), avg fun z => (1 - z ^ 2) * (De t z * ((Uv t z - Fv t z) * (Uv t z - Fv t z)))) < eps * (2 * π * ∫ (t : ℝ), avg fun z => (1 - z ^ 2) * (De t z * (Uv t z * Uv t z)))
      simp only [combo, Nat.reduceEqDiff, if_true, if_false] at a1 b1 c1
      --> a1 : HasInt volume (fun t => avg fun z => (1 - z ^ 2) * (De t z * ((Gv t z + Gv (-t) z - Fv t z) * (Gv t z + Gv (-t) z - Fv t z)))) (a / 2)
      --> b1 : HasInt volume (fun t => avg fun z => (1 - z ^ 2) * (De t z * ((Gv t z + Gv (-t) z - Fv t z) * Gv t z))) (b / 2)
      --> c1 : HasInt volume (fun t => avg fun z => (1 - z ^ 2) * (De t z * ((Gv t z + Gv (-t) z) * (Gv t z + Gv (-t) z)))) (c / 2)
      simp only [Uv, a1.eq, b1.eq, c1.eq, show ∀ x, 2 * π * (x / 2) = π * x by intro; ring, abs_mul, abs_of_pos pi_pos]
      --> ⊢ 200 * (π * |b|) + 5053 * (π * a) < eps * (π * c)
      have : 200 * |b| + 5053 * a < eps * c := by linarith [b2.abs_le', a2.bounds.2, mul_le_mul_of_nonneg_left c2.bounds.1 e0.le]
      linarith [mul_lt_mul_of_pos_left this pi_pos])
  --> this : (∀ (v : ↥Odds), IsSym ↑v → 0 ≤ (1 + eps) * (I v) v + 2 * (K v) v) ∧ (1 - eps / 100) * (I ⟨up Uv, ⋯⟩) ⟨up Uv, ⋯⟩ + 2 * (K ⟨up Uv, ⋯⟩) ⟨up Uv, ⋯⟩ < 0
  exact ⟨fun ψ h ho hs => this.1 ⟨ψ, h, ho⟩ hs, this.2⟩
end
end

section
/-! ### From the fibres to the whole form: the sectors other than 1+ -/
open Numerics
def XX (ξ : E → E → ℝ) (γ : Γ) (p : E) : ℝ := exp (7 / 2 * γ.1) * ξ (pt γ) (exp γ.1 • rot γ.2 p)
@[fun_prop] lemma cont_nrm {X : Type*} [TopologicalSpace X] {a b : X → ℝ} (ha : Continuous a) (hb : Continuous b) : Continuous fun x => nrm (a x) (b x) :=
  (Continuous.div₀ (by fun_prop) (by fun_prop) fun _ => (sqrt_pos.2 (yf_pos _ _)).ne').sqrt
lemma rot_coord (g : G) (x : E) (i : Fin 3) : rot g x i = x 0 * rot g (ev 0) i + x 1 * rot g (ev 1) i + x 2 * rot g (ev 2) i := by
  have : x = x 0 • ev 0 + x 1 • ev 1 + x 2 • ev 2 := by ext j; /-> j : Fin 3  ⊢ x.ofLp j = (x.ofLp 0 • ev 0 + x.ofLp 1 • ev 1 + x.ofLp 2 • ev 2).ofLp j -/ fin_cases j <;> simp
  conv_lhs => rw [this]
  --> ⊢ ((rot g) (x.ofLp 0 • ev 0 + x.ofLp 1 • ev 1 + x.ofLp 2 • ev 2)).ofLp i = …
  simp
structure Cc {T : Type*} [TopologicalSpace T] (X : T → E → ℝ) : Prop where
  cont : Continuous fun x : T × E => X x.1 x.2
  supp : ∃ K R, IsCompact K ∧ ∀ t p, X t p ≠ 0 → t ∈ K ∧ p ∈ Metric.closedBall 0 R
lemma Cc.l2 {T : Type*} [TopologicalSpace T] {X : T → E → ℝ} (h : Cc X) (t : T) : L2 (X t) := by
  obtain ⟨hc, K, R, -, hR⟩ := h
  --> hc : Continuous[instTopologicalSpaceProd, _] fun x => X x.1 x.2;  K : Set T;  R : ℝ
  --> hR : ∀ (t : T) (p : E), X t p ≠ 0 → t ∈ K ∧ p ∈ Metric.closedBall 0 R
  exact .of_cont (by fun_prop) (.of_support_subset_isCompact (isCompact_closedBall 0 R) fun p hp => (hR t p hp).2)
section
variable {ξ : E → E → ℝ} {L : ℝ}
lemma Nice.zero (h : Nice L ξ) {γ : Γ} (hγ : γ.1 ∉ Icc (-L) L) (p : E) : ξ (pt γ) p = 0 := h.supp _ _ (by simpa using hγ)
lemma Nice.cc (h : Nice L ξ) : Cc (XX ξ) := by
  have := h.cont
  --> this : Continuous fun x => ξ x.1 x.2
  refine ⟨by unfold XX; fun_prop, Icc (-L) L ×ˢ univ, exp L / exp (-L), isCompact_Icc.prod isCompact_univ, fun γ p hp => ?_⟩
  --> γ : Γ;  p : E;  hp : XX ξ γ p ≠ 0
  --> ⊢ γ ∈ Icc (-L) L ×ˢ univ ∧ p ∈ Metric.closedBall 0 (rexp L / rexp (-L))
  replace hp := right_ne_zero_of_mul hp
  --> hp : ξ (pt γ) (rexp γ.1 • (rot γ.2) p) ≠ 0
  have h1 : γ.1 ∈ Icc (-L) L := by_contra fun k => hp (h.zero k _)
  have h2 : ‖exp γ.1 • rot γ.2 p‖ ∈ Icc (exp (-L)) (exp L) := by_contra fun k => hp (by rw [h.anti, h.supp _ _ k, neg_zero])
  refine ⟨⟨h1, trivial⟩, ?_⟩
  --> ⊢ p ∈ Metric.closedBall 0 (rexp L / rexp (-L))
  rw [mem_closedBall_zero_iff, le_div_iff₀' (exp_pos _)]; refine le_trans ?_ h2.2
  --> ⊢ rexp (-L) * ‖p‖ ≤ ‖rexp γ.1 • (rot γ.2) p‖
  simp [norm_smul]; gcongr; /-> ⊢ -L ≤ γ.1 -/ exact h1.1
lemma Q_has (F : Facts) (h : Test ξ) (l : ℝ) : HasInt volume (fun γ => Fib l (XX ξ γ)) ((l * QD s0 ξ + QK s0 ξ / π ^ 2) / (4 * π)) := by
  refine (((h.hasD s0).fubini.mul l).add ((h.hasK (par F).s0 (par F).s1).fubini.mul (π ^ 2)⁻¹)).polar.congr (fun ⟨t, g⟩ => ?_) (by ring)
  --> x✝ : Γ;  t : ℝ;  g : G
  --> ⊢ rexp (t, g).1 ^ 3 * ((l * ∫ (y : E), Dk s0 (pt (t, g), y).1 (pt (t, g), y).2 * ξ (pt (t, g), y).1 (pt (t, g), y).2 ^ 2) + (π ^ 2)⁻¹ * ∫ (y : E × E), ξ (pt (t, g), y).1 (pt (t, g), y).2.1 * ξ (pt (t, g), y).1 (pt (t, g), y).2.2 / hk s0 (pt (t, g), y).1 (pt (t, g), y).2.1 (pt (t, g), y).2.2) = Fib l (XX ξ (t, g))
  have e : exp (7 / 2 * t) * exp (7 / 2 * t) = exp t ^ 7 := by rw [← exp_nat_mul, ← exp_add]; congr 1; push_cast; /-> ⊢ 7 / 2 * t + 7 / 2 * t = 7 * t -/ ring
  have a (f : E → ℝ) : ∫ p, f p = exp t ^ 3 * ∫ p, f (exp t • rot g p) := by
    rw [integral_comp (rot g) fun p => f (exp t • p), Measure.integral_comp_smul]; /-> ⊢ ∫ (p : E), f p = rexp t ^ 3 * |(rexp t ^ Module.finrank ℝ E)⁻¹| • ∫ (x : E), f x -/ simp
  have b (f : E × E → ℝ) : ∫ p, f p = exp t ^ 6 * ∫ p : E × E, f (exp t • rot g p.1, exp t • rot g p.2) := by
    have : (volume : Measure (E × E)).IsAddHaarMeasure := Measure.prod.instIsAddHaarMeasure _ _
    erw [(mp_rot g g).integral_comp ((rot g).toHomeomorph.prodCongr (rot g).toHomeomorph).measurableEmbedding fun p => f (exp t • p), Measure.integral_comp_smul]; /-> ⊢ ∫ (p : E × E), f p = rexp t ^ 6 * |(rexp t ^ Module.finrank ℝ (E × E))⁻¹| • ∫ (x : E × E), f x ∂volume -/ simp
  dsimp only; rw [a, b, Fib, ip, kf, mul_add]
  simp only [← integral_const_mul, XX, mul_mul_mul_comm (exp (7 / 2 * t)), e]
  congr 1 <;> refine int_congr fun p => ?_
  --> p : E
  --> ⊢ rexp t ^ 3 * (l * (rexp t ^ 3 * (Dk s0 (pt (t, g)) (rexp t • (rot g) p) * ξ (pt (t, g)) (rexp t • (rot g) p) ^ 2))) = l * (DD p * (rexp t ^ 7 * (ξ (pt (t, g)) (rexp t • (rot g) p) * ξ (pt (t, g)) (rexp t • (rot g) p))))
  · have : Dk s0 (pt (t, g)) (exp t • rot g p) = √(exp t ^ 2) * DD p := by
      rw [DD, Dk, Dk, ← sqrt_mul (sq_nonneg _)]; congr 1
      --> ⊢ (1 - s0) * (‖rexp t • (rot g) p‖ ^ 2 + ‖pt (t, g)‖ ^ 2 + s0 * ‖rexp t • (rot g) p + pt (t, g)‖ ^ 2) = rexp t ^ 2 * ((1 - s0) * (‖p‖ ^ 2 + ‖ev 0‖ ^ 2 + s0 * ‖p + ev 0‖ ^ 2))
      simp only [pt, dir, ← smul_add, ← map_add, norm_smul, LinearIsometryEquiv.norm_map, norm_eq_abs, abs_exp]; /-> ⊢ (1 - s0) * ((rexp t * ‖p‖) ^ 2 + (rexp t * ‖ev 0‖) ^ 2 + s0 * (rexp t * ‖p + ev 0‖) ^ 2) = … -/ ring
    rw [this, sqrt_sq (exp_pos t).le]; /-> ⊢ rexp t ^ 3 * (l * (rexp t ^ 3 * (rexp t * DD p * …))) = … -/ ring
  --> p : E × E
  --> ⊢ rexp t ^ 3 * ((π ^ 2)⁻¹ * (rexp t ^ 6 * (ξ (pt (t, g)) (rexp t • (rot g) p.1) * ξ (pt (t, g)) (rexp t • (rot g) p.2) / hk s0 (pt (t, g)) (rexp t • (rot g) p.1) (rexp t • (rot g) p.2)))) = 2 * (KK p.1 p.2 * (rexp t ^ 7 * (ξ (pt (t, g)) (rexp t • (rot g) p.1) * ξ (pt (t, g)) (rexp t • (rot g) p.2))))
  · have : hk s0 (pt (t, g)) (exp t • rot g p.1) (exp t • rot g p.2) = exp t ^ 2 * hk s0 (ev 0) p.1 p.2 := by
      simp only [hk, pt, dir, ← smul_add, ← map_add, norm_smul, LinearIsometryEquiv.norm_map, norm_eq_abs, abs_exp]; /-> ⊢ (1 - s0) * ((rexp t * ‖p.1‖) ^ 2 + (rexp t * ‖p.2‖) ^ 2 + (rexp t * ‖ev 0‖) ^ 2) + s0 * (rexp t * ‖p.1 + p.2 + ev 0‖) ^ 2 = rexp t ^ 2 * ((1 - s0) * (‖p.1‖ ^ 2 + ‖p.2‖ ^ 2 + ‖ev 0‖ ^ 2) + s0 * ‖p.1 + p.2 + ev 0‖ ^ 2) -/ ring
    rw [this, KK]; /-> ⊢ rexp t ^ 3 * ((π ^ 2)⁻¹ * (rexp t ^ 6 * (… / (rexp t ^ 2 * hk s0 (ev 0) p.1 p.2)))) = 2 * (1 / hk s0 (ev 0) p.1 p.2 / (2 * π ^ 2) * …) -/ field_simp
lemma HasInt.box {f : Γ → ℝ} {v : ℝ} (h : HasInt volume f v) (h0 : ∀ γ : Γ, γ.1 ∉ Icc (-L) L → f γ = 0) : HasInt volume (fun x : Sh L => f (tt x.1, x.2)) v := by
  refine HasInt.comp (f := f) ?_ (mp_tt.prod (.id volume))
  --> ⊢ HasInt ((volume.restrict (Icc (-L) L)).prod volume) f v
  rw [Measure.restrict_prod_eq_prod_univ]
  --> ⊢ HasInt ((volume.prod volume).restrict (Icc (-L) L ×ˢ univ)) f v
  exact ⟨h.int.restrict, (setIntegral_eq_integral_of_forall_compl_eq_zero (s := Icc (-L) L ×ˢ univ) fun γ hγ => h0 γ fun k => hγ ⟨k, trivial⟩).trans h.eq⟩

theorem other_sectors (F : Facts) (h : Nice L ξ) (h0 : ∀ k p w, ∫ g, ⟪cross (rot g p) (rot g k), w⟫ * ξ (rot g k) (rot g p) = 0) : 0 ≤ 1 * QD s0 ξ + QK s0 ξ / π ^ 2 := by
  have hc := h.cont; have hP := cont_Ph F
  --> hc : Continuous fun x => ξ x.1 x.2;  hP : ∀ (i : ℕ), Continuous fun x => Ph i x.1 x.2
  let W := fun t t' z => √(Om (t' - t) z) * nrm (t' - t) z * exp (7 / 2 * t)
  let Y := fun x : Sh L × Sh L => W (tt x.1.1) (tt x.2.1) ⟪dir x.1.2, dir x.2.2⟫ * ξ (pt (tt x.1.1, x.1.2)) (pt (tt x.2.1, x.2.2))
  have hY : Continuous Y := by unfold Y W; /-> ⊢ Continuous fun x => √(Om (tt x.2.1 - tt x.1.1) ⟪dir x.1.2, dir x.2.2⟫) * nrm (tt x.2.1 - tt x.1.1) ⟪dir x.1.2, dir x.2.2⟫ * rexp (7 / 2 * tt x.1.1) * ξ (pt (tt x.1.1, x.1.2)) (pt (tt x.2.1, x.2.2)) -/ fun_prop
  have ns (t t' : ℝ) (g g' : G) : nrm (t - t') ⟪dir g', dir g⟫ * exp (7 / 2 * t') = nrm (t' - t) ⟪dir g, dir g'⟫ * exp (7 / 2 * t) := by
    rw [← nrm_neg F (t' - t) (unit_inner (norm_dir _) (norm_dir _)), neg_sub, real_inner_comm, mul_assoc, ← exp_add]; congr 2; /-> ⊢ 7 / 2 * t' = 7 / 2 * (t' - t) + 7 / 2 * t -/ ring
  let u := fun (i : ℕ) (x : Sh L) => ∫ y : Sh L, (Ph i (tt y.1 - tt x.1) ⟪dir x.2, dir y.2⟫ * Y (x, y)) • av (i / 3) (dir x.2) (dir y.2)
  have hu (i) : Continuous (u i) := by clear_value Y; exact cont_int (by fun_prop)
  have ui (i x w) : ⟪u i x, w⟫ = ∫ y : Sh L, Ph i (tt y.1 - tt x.1) ⟪dir x.2, dir y.2⟫ * Y (x, y) * ⟪av (i / 3) (dir x.2) (dir y.2), w⟫ := by
    clear_value Y
    rw [real_inner_comm, ← integral_inner (intC (by fun_prop))]; /-> ⊢ ∫ (x_1 : Sh L), ⟪w, (Ph i (tt x_1.1 - tt x.1) ⟪dir x.2, dir x_1.2⟫ * Y (x, x_1)) • av (i / 3) (dir x.2) (dir x_1.2)⟫ = … -/ simp only [inner_smul_right, real_inner_comm w]
  have key := exchange F ⟨hP, direct_bnd F, excess_bnd F⟩ hu (fun i t w => by
    --> i : ℕ;  t : Box L;  w : E  ⊢ ∫ (g : G), ⟪cross (u i (t, g)) (dir g), w⟫ = 0
    have c (a b : E) : ⟪cross a b, w⟫ = ⟪a, cross b w⟫ := by simp [cross, inner3]; /-> ⊢ (a.ofLp 1 * b.ofLp 2 - a.ofLp 2 * b.ofLp 1) * w.ofLp 0 + (a.ofLp 2 * b.ofLp 0 - a.ofLp 0 * b.ofLp 2) * w.ofLp 1 + (a.ofLp 0 * b.ofLp 1 - a.ofLp 1 * b.ofLp 0) * w.ofLp 2 = a.ofLp 0 * (b.ofLp 1 * w.ofLp 2 - b.ofLp 2 * w.ofLp 1) + a.ofLp 1 * (b.ofLp 2 * w.ofLp 0 - b.ofLp 0 * w.ofLp 2) + a.ofLp 2 * (b.ofLp 0 * w.ofLp 1 - b.ofLp 1 * w.ofLp 0) -/ ring
    have c' (n k p) : ⟪av n k p, cross k w⟫ = (if n = 0 then 0 else 1) * ⟪cross p k, w⟫ := by unfold av; /-> ⊢ ⟪if n = 0 then k else tang k p, cross k w⟫ = (if n = 0 then 0 else 1) * ⟪cross p k, w⟫ -/ split_ifs <;> simp [cross, tang, inner3] <;> ring
    have e (g) : ⟪cross (u i (t, g)) (dir g), w⟫ = ∫ y : Sh L, Ph i (tt y.1 - tt t) (dir y.2 0) * W (tt t) (tt y.1) (dir y.2 0) * (if i / 3 = 0 then 0 else 1) * exp (-tt t) * exp (-tt y.1) *
        (⟪cross (rot g (pt (tt y.1, y.2))) (rot g (pt (tt t, 1))), w⟫ * ξ (rot g (pt (tt t, 1))) (rot g (pt (tt y.1, y.2)))) := by
      rw [c, ui]
      --> ⊢ ∫ (y : Sh L), Ph i (tt y.1 - tt (t, g).1) ⟪dir (t, g).2, dir y.2⟫ * Y ((t, g), y) * ⟪av (i / 3) (dir (t, g).2) (dir y.2), cross (dir g) w⟫ = …
      refine (((hasC _ (by clear_value Y; fun_prop)).comp ((MeasurePreserving.id volume).prod (measurePreserving_mul_left volume g))).congr (fun y => ?_) rfl).eq.symm
      --> y : Sh L
      --> ⊢ Ph i (tt (Prod.map id (fun x => g * x) y).1 - tt (t, g).1) ⟪dir (t, g).2, dir (Prod.map id (fun x => g * x) y).2⟫ * Y ((t, g), Prod.map id (fun x => g * x) y) * ⟪av (i / 3) (dir (t, g).2) (dir (Prod.map id (fun x => g * x) y).2), cross (dir g) w⟫ = …
      have s (a b : ℝ) (k p : E) : ⟪cross (a • p) (b • k), w⟫ = a * b * ⟪cross p k, w⟫ := by simp [cross, inner3]; /-> ⊢ (a * p.ofLp 1 * (b * k.ofLp 2) - a * p.ofLp 2 * (b * k.ofLp 1)) * w.ofLp 0 + (a * p.ofLp 2 * (b * k.ofLp 0) - a * p.ofLp 0 * (b * k.ofLp 2)) * w.ofLp 1 + (a * p.ofLp 0 * (b * k.ofLp 1) - a * p.ofLp 1 * (b * k.ofLp 0)) * w.ofLp 2 = a * b * ((p.ofLp 1 * k.ofLp 2 - p.ofLp 2 * k.ofLp 1) * w.ofLp 0 + (p.ofLp 2 * k.ofLp 0 - p.ofLp 0 * k.ofLp 2) * w.ofLp 1 + (p.ofLp 0 * k.ofLp 1 - p.ofLp 1 * k.ofLp 0) * w.ofLp 2) -/ ring
      simp only [Y, c', Prod.map, id, dir_mul, dir_rot, pt, map_smul, s, exp_neg, show rot g (dir 1) = dir g from rfl]; field_simp
    simp only [e]; rw [integral_integral_swap (intC (X := G × Sh L) (by unfold Function.uncurry W; /-> ⊢ Continuous fun a => (fun g y => (Ph i (tt y.1 - tt t) ((dir y.2).ofLp 0) * (√(Om (tt y.1 - tt t) ((dir y.2).ofLp 0)) * nrm (tt y.1 - tt t) ((dir y.2).ofLp 0) * rexp (7 / 2 * tt t)) * if i / 3 = 0 then 0 else 1) * rexp (-tt t) * rexp (-tt y.1) * (⟪cross ((rot g) (pt (tt y.1, y.2))) ((rot g) (pt (tt t, 1))), w⟫ * ξ ((rot g) (pt (tt t, 1))) ((rot g) (pt (tt y.1, y.2))))) a.1 a.2 -/ fun_prop))]
    --> ⊢ ∫ (y : Sh L) (x : G), (Ph i (tt y.1 - tt t) ((dir y.2).ofLp 0) * W (tt t) (tt y.1) ((dir y.2).ofLp 0) * if i / 3 = 0 then 0 else 1) * rexp (-tt t) * rexp (-tt y.1) * (⟪cross ((rot x) (pt (tt y.1, y.2))) ((rot x) (pt (tt t, 1))), w⟫ * ξ ((rot x) (pt (tt t, 1))) ((rot x) (pt (tt y.1, y.2)))) = 0
    simp only [integral_const_mul, h0, mul_zero, integral_zero]) hY (fun x y => by
      --> x y : Sh L  ⊢ Y (y, x) = -Y (x, y)
      simp only [Y, W]; rw [mul_assoc (√_), ns, h.anti, ← Om_neg, neg_sub, real_inner_comm (dir x.2)]; /-> ⊢ √(Om (tt y.1 - tt x.1) ⟪dir x.2, dir y.2⟫) * (nrm (tt y.1 - tt x.1) ⟪dir x.2, dir y.2⟫ * rexp (7 / 2 * tt x.1)) * -ξ (pt (tt x.1, x.2)) (pt (tt y.1, y.2)) = -(√(Om (tt y.1 - tt x.1) ⟪dir x.2, dir y.2⟫) * nrm (tt y.1 - tt x.1) ⟪dir x.2, dir y.2⟫ * rexp (7 / 2 * tt x.1) * ξ (pt (tt x.1, x.2)) (pt (tt y.1, y.2))) -/ ring)
    fun i x => (ui i x _).symm.trans (real_inner_self_eq_norm_sq _)
  --> key : 2 * ∑ i ∈ Finset.range 6, ∫ (x : Sh L), ‖u i x‖ ^ 2 ≤ ∫ (x : Sh L × Sh L), Y x ^ 2
  have mv (x : Sh L) {f : Γ → ℝ} {v} (hf : HasInt volume (fun δ => f δ * yy (XX ξ (tt x.1, x.2)) δ) v) :=
    (hf.comp (mp_move (tt x.1) x.2⁻¹)).box (L := L) fun γ hγ => by
      --> x : Sh L;  f : Γ → ℝ;  v : ℝ;  hf : HasInt volume (fun δ => f δ * yy (XX ξ (tt x.1, x.2)) δ) v;  γ : Γ
      --> hγ : γ.1 ∉ Icc (-L) L
      --> ⊢ f (γ.1 - tt x.1, x.2⁻¹ * γ.2) * yy (XX ξ (tt x.1, x.2)) (γ.1 - tt x.1, x.2⁻¹ * γ.2) = 0
      have : exp (tt x.1) • rot x.2 (pt (γ.1 - tt x.1, x.2⁻¹ * γ.2)) = pt γ := by simp only [pt, map_smul, ← dir_mul, smul_smul, ← exp_add, mul_inv_cancel_left, add_sub_cancel]
      simp only [yy, XX, this, h.anti (pt γ), h.zero hγ, neg_zero, mul_zero]
  --> mv : ∀ (x : Sh L) {f : Γ → ℝ} {v : ℝ}, HasInt volume (fun δ => f δ * yy (XX ξ (tt x.1, x.2)) δ) v → HasInt volume (fun x_1 => f ((tt x_1.1, x_1.2).1 - tt x.1, x.2⁻¹ * (tt x_1.1, x_1.2).2) * yy (XX ξ (tt x.1, x.2)) ((tt x_1.1, x_1.2).1 - tt x.1, x.2⁻¹ * (tt x_1.1, x_1.2).2)) v
  have dz (g g' : G) : dir (g⁻¹ * g') 0 = ⟪dir g, dir g'⟫ := by rw [← dir_rot g, ← dir_mul, mul_inv_cancel_left]
  let Z := fun x : Sh L × Sh L => nrm (tt x.2.1 - tt x.1.1) ⟪dir x.1.2, dir x.2.2⟫ * exp (7 / 2 * tt x.1.1) * ξ (pt (tt x.1.1, x.1.2)) (pt (tt x.2.1, x.2.2))
  have yz (x y : Sh L) : yy (XX ξ (tt x.1, x.2)) (tt y.1 - tt x.1, x.2⁻¹ * y.2) = Z (x, y) := by
    simp only [yy, XX, dz, Z, pt, map_smul, ← dir_mul, smul_smul, ← exp_add, mul_inv_cancel_left, add_sub_cancel, mul_assoc]
  have um (x : Sh L) (i : ℕ) (c : Fin 3) (hi : i / 3 = 0 ↔ c = 0) : mom (XX ξ (tt x.1, x.2)) i c = ⟪u i x, rot x.2 (ev c)⟫ := by
    rw [ui]; refine ((mv x (mom_has F (h.cc.l2 _) hi)).congr (fun y => ?_) rfl).eq.symm
    --> y : Sh L
    --> ⊢ chn i c ((tt y.1, y.2).1 - tt x.1, x.2⁻¹ * (tt y.1, y.2).2) * yy (XX ξ (tt x.1, x.2)) ((tt y.1, y.2).1 - tt x.1, x.2⁻¹ * (tt y.1, y.2).2) = Ph i (tt y.1 - tt x.1) ⟪dir x.2, dir y.2⟫ * Y (x, y) * ⟪av (i / 3) (dir x.2) (dir y.2), (rot x.2) (ev c)⟫
    have a := av_rot (i / 3) x.2 (dir (x.2⁻¹ * y.2)) (ev c)
    --> a : ⟪av (i / 3) (dir x.2) ((rot x.2) (dir (x.2⁻¹ * y.2))), (rot x.2) (ev c)⟫ = if i / 3 = 0 then (ev c).ofLp 0 else (dir (x.2⁻¹ * y.2)).ofLp 1 * (ev c).ofLp 1 + (dir (x.2⁻¹ * y.2)).ofLp 2 * (ev c).ofLp 2
    rw [← dir_mul, mul_inv_cancel_left] at a
    --> a : ⟪av (i / 3) (dir x.2) (dir y.2), (rot x.2) (ev c)⟫ = …
    simp only [yz, chn, dz, a, hi, Y, W, Z]
    fin_cases c <;> simp <;> ring
  have k1 := hasC (fun x : Sh L × Sh L => (1 - 2 * vf (tt x.2.1 - tt x.1.1) ⟪dir x.1.2, dir x.2.2⟫) * Z x ^ 2) (by unfold Z; /-> ⊢ Continuous fun x => (1 - 2 * vf (tt x.2.1 - tt x.1.1) ⟪dir x.1.2, dir x.2.2⟫) * (nrm (tt x.2.1 - tt x.1.1) ⟪dir x.1.2, dir x.2.2⟫ * rexp (7 / 2 * tt x.1.1) * ξ (pt (tt x.1.1, x.1.2)) (pt (tt x.2.1, x.2.2))) ^ 2 -/ fun_prop)
  --> k1 : HasInt volume (fun x => (1 - 2 * vf (tt x.2.1 - tt x.1.1) ⟪dir x.1.2, dir x.2.2⟫) * Z x ^ 2) (∫ (g : Sh L × Sh L), (1 - 2 * vf (tt g.2.1 - tt g.1.1) ⟪dir g.1.2, dir g.2.2⟫) * Z g ^ 2)
  have k2 := (k1.add k1.swap).unique ((hasC _ (hY.fun_pow 2)).mul 2) fun ⟨x, y⟩ => by
    --> x✝ : Sh L × Sh L;  x y : Sh L
    --> ⊢ (1 - 2 * vf (tt (x, y).2.1 - tt (x, y).1.1) ⟪dir (x, y).1.2, dir (x, y).2.2⟫) * Z (x, y) ^ 2 + (1 - 2 * vf (tt ((x, y).2, (x, y).1).2.1 - tt ((x, y).2, (x, y).1).1.1) ⟪dir ((x, y).2, (x, y).1).1.2, dir ((x, y).2, (x, y).1).2.2⟫) * Z ((x, y).2, (x, y).1) ^ 2 = 2 * Y (x, y) ^ 2
    simp only [Z, Y, W]; rw [ns (tt x.1) (tt y.1), h.anti (pt (tt x.1, x.2)), real_inner_comm (dir x.2) (dir y.2)]
    simp only [mul_pow]; rw [sq_sqrt ((om_pos F).le.trans (Om_low F _ (unit_inner (norm_dir _) (norm_dir _)))), Om, neg_sub]; ring
  --> k2 : (∫ (g : Sh L × Sh L), (1 - 2 * vf (tt g.2.1 - tt g.1.1) ⟪dir g.1.2, dir g.2.2⟫) * Z g ^ 2) + ∫ (g : Sh L × Sh L), (1 - 2 * vf (tt g.2.1 - tt g.1.1) ⟪dir g.1.2, dir g.2.2⟫) * Z g ^ 2 = 2 * ∫ (g : Sh L × Sh L), Y g ^ 2
  have k3 := (k1.fubini.sub ((HasInt.sum (.range 6) fun i _ => hasC _ ((hu i).norm.fun_pow 2)).mul 2)).le
    (((Q_has F h.test 1).box (L := L) fun γ hγ => by simp [Fib, ip, kf, XX, h.zero hγ]).mul (4 * π * d0)⁻¹) fun x => by
      --> x : Sh L
      --> ⊢ (∫ (y : Sh L), (1 - 2 * vf (tt (x, y).2.1 - tt (x, y).1.1) ⟪dir (x, y).1.2, dir (x, y).2.2⟫) * Z (x, y) ^ 2) - 2 * ∑ i ∈ Finset.range 6, ‖u i x‖ ^ 2 ≤ (4 * π * d0)⁻¹ * Fib 1 (XX ξ (tt x.1, x.2))
      obtain ⟨v, v1, v2⟩ := fiber_p F (h.cc.l2 (tt x.1, x.2))
      --> v : ℝ
      --> v1 : HasInt volume (fun δ => (1 - 2 * vf δ.1 ((dir δ.2).ofLp 0)) * yy (XX ξ (tt x.1, x.2)) δ ^ 2) v
      --> v2 : v - 2 * ∑ i ∈ Finset.range 3, (mom (XX ξ (tt x.1, x.2)) i 0 ^ 2 + mom (XX ξ (tt x.1, x.2)) (i + 3) 1 ^ 2 + mom (XX ξ (tt x.1, x.2)) (i + 3) 2 ^ 2) ≤ Fib 1 (XX ξ (tt x.1, x.2)) / (4 * π * d0)
      rw [inv_mul_eq_div]; refine le_trans (sub_le_sub (le_of_eq ?_) (mul_le_mul_of_nonneg_left ?_ zero_le_two)) v2
      --> ⊢ ∫ (y : Sh L), (1 - 2 * vf (tt (x, y).2.1 - tt (x, y).1.1) ⟪dir (x, y).1.2, dir (x, y).2.2⟫) * Z (x, y) ^ 2 = v
      · simp only [pow_two, ← mul_assoc] at v1
        --> v1 : HasInt volume (fun δ => (1 - 2 * vf δ.1 ((dir δ.2).ofLp 0)) * yy (XX ξ (tt x.1, x.2)) δ * yy (XX ξ (tt x.1, x.2)) δ) v
        exact ((mv x v1).congr (fun y => by simp only [yz, dz]; ring) rfl).eq
      --> ⊢ ∑ i ∈ Finset.range 3, (mom (XX ξ (tt x.1, x.2)) i 0 ^ 2 + mom (XX ξ (tt x.1, x.2)) (i + 3) 1 ^ 2 + mom (XX ξ (tt x.1, x.2)) (i + 3) 2 ^ 2) ≤ ∑ i ∈ Finset.range 6, ‖u i x‖ ^ 2
      rw [Finset.sum_range_add _ 3 3, ← Finset.sum_add_distrib]; refine Finset.sum_le_sum fun i hi => ?_
      --> i : ℕ;  hi : i ∈ Finset.range 3  ⊢ … + … ≤ ‖u i x‖ ^ 2 + ‖u (3 + i) x‖ ^ 2
      rw [um x _ _ (by simpa using hi), um x _ _ (by simp), um x _ _ (by simp), add_comm 3]
      --> ⊢ ⟪u i x, (rot x.2) (ev 0)⟫ ^ 2 + ⟪u (i + 3) x, (rot x.2) (ev 1)⟫ ^ 2 + ⟪u (i + 3) x, (rot x.2) (ev 2)⟫ ^ 2 ≤ ‖u i x‖ ^ 2 + ‖u (i + 3) x‖ ^ 2
      obtain ⟨a, ha⟩ := (rot x.2).surjective (u i x); obtain ⟨b, hb⟩ := (rot x.2).surjective (u (i + 3) x)
      --> a : E;  ha : (rot x.2) a = u i x;  b : E;  hb : (rot x.2) b = u (i + 3) x
      rw [← ha, ← hb]; simp only [LinearIsometryEquiv.inner_map_map, LinearIsometryEquiv.norm_map, inner_ev]
      --> ⊢ a.ofLp 0 ^ 2 + b.ofLp 1 ^ 2 + b.ofLp 2 ^ 2 ≤ ‖a‖ ^ 2 + ‖b‖ ^ 2
      linarith [norm3 a, norm3 b, sq_nonneg (a 1), sq_nonneg (a 2), sq_nonneg (b 0)]
  --> k3 : (∫ (g : Sh L × Sh L), (1 - 2 * vf (tt g.2.1 - tt g.1.1) ⟪dir g.1.2, dir g.2.2⟫) * Z g ^ 2) - 2 * ∑ i ∈ Finset.range 6, ∫ (g : Sh L), ‖u i g‖ ^ 2 ≤ (4 * π * d0)⁻¹ * ((1 * QD s0 ξ + QK s0 ξ / π ^ 2) / (4 * π))
  have := d0_pos F
  --> this : 0 < d0
  have k4 : 0 ≤ (4 * π * d0)⁻¹ * ((1 * QD s0 ξ + QK s0 ξ / π ^ 2) / (4 * π)) := by linarith
  exact nonneg_of_mul_nonneg_left (nonneg_of_mul_nonneg_right k4 (by positivity)) (b := (4 * π)⁻¹) (by positivity)
end
end

section
/-! ### Splitting off the 1+ sector, and the two bounds -/
open Numerics
def dt (g : G) : ℝ := ⟪cross (rot g (ev 0)) (rot g (ev 1)), rot g (ev 2)⟫
@[fun_prop] lemma cont_dt : Continuous dt := by unfold dt; /-> ⊢ Continuous fun g => ⟪cross ((rot g) (ev 0)) ((rot g) (ev 1)), (rot g) (ev 2)⟫ -/ fun_prop
lemma triple (g : G) (a b c : E) : ⟪cross (rot g a) (rot g b), rot g c⟫ = dt g * ⟪cross a b, c⟫ := by
  simp [dt, inner3, cross, rot_coord g a, rot_coord g b, rot_coord g c]; ring
lemma dt_mul (g h : G) : dt (g * h) = dt g * dt h := triple g _ _ _
lemma dt_sq (g : G) : dt g * dt g = 1 := by
  have k (a b c : E) : ⟪cross a b, c⟫ * ⟪cross a b, c⟫ = ⟪a, a⟫ * ⟪b, b⟫ * ⟪c, c⟫ + 2 * ⟪a, b⟫ * ⟪b, c⟫ * ⟪a, c⟫ - ⟪a, a⟫ * ⟪b, c⟫ ^ 2 - ⟪b, b⟫ * ⟪a, c⟫ ^ 2 - ⟪c, c⟫ * ⟪a, b⟫ ^ 2 := by
    simp only [inner3]; simp [cross]; ring
  rw [dt, k]; simp
lemma dt_refl {n : E} (h : n ≠ 0) : dt (refl n) = -1 := by
  have h1 : ‖n‖ ^ 2 ≠ 0 := by positivity
  rw [dt, inner3]; simp [rot_refl, cross]; rw [norm3] at h1 ⊢; field_simp; /-> h1 : n.ofLp 0 ^ 2 + n.ofLp 1 ^ 2 + n.ofLp 2 ^ 2 ≠ 0  ⊢ (long) -/ ring
/-- The matrix entries of the representation 1+. -/
def rep (i : Fin 3 × Fin 3) (g : G) : ℝ := dt g * rot g (ev i.2) i.1
@[fun_prop] lemma cont_rep (i) : Continuous (rep i) := by unfold rep; /-> ⊢ Continuous fun g => dt g * ((rot g) (ev i.2)).ofLp i.1 -/ fun_prop
lemma rep_orth (i j) : HasInt volume (fun g => rep i g * rep j g) (if i = j then 1 / 3 else 0) := by
  simp only [rep, mul_mul_mul_comm (dt _), dt_sq, one_mul]
  --> ⊢ HasInt volume (fun g => ((rot g) (ev i.2)).ofLp i.1 * ((rot g) (ev j.2)).ofLp j.1) (if i = j then 1 / 3 else 0)
  split_ifs with h
  --> h : i = j
  --> ⊢ HasInt volume (fun g => ((rot g) (ev i.2)).ofLp i.1 * ((rot g) (ev j.2)).ofLp j.1) (1 / 3)
  · obtain ⟨a, ha⟩ := dir_surj (norm_ev i.2)
    --> a : G;  ha : dir a = ev i.2
    exact ((zonal (continuous_pow 2) (norm_ev i.1)).comp (measurePreserving_mul_right volume a)).congr (fun g => by simp [← h, ha, pow_two]) (by norm_num [avg])
  --> h : ¬i = j  ⊢ HasInt volume (fun g => ((rot g) (ev i.2)).ofLp i.1 * ((rot g) (ev j.2)).ofLp j.1) 0
  rcases not_and_or.1 (mt Prod.ext_iff.2 h) with h | h
  --> h : ¬i.1 = j.1
  · exact hasG_odd _ (by fun_prop) (refl (ev j.1)) fun g => by simp [refl_ev, h]
  --> h : ¬i.2 = j.2
  have k := hasG fun g => rot g (ev i.2) i.1 * rot g (ev j.2) j.1
  --> k : HasInt volume (fun g => ((rot g) (ev i.2)).ofLp i.1 * ((rot g) (ev j.2)).ofLp j.1) (∫ (g : G), ((rot g) (ev i.2)).ofLp i.1 * ((rot g) (ev j.2)).ofLp j.1)
  have := (k.comp (measurePreserving_mul_right volume (refl (ev j.2)))).unique (k.mul (-1)) fun g => by
    --> g : G
    --> ⊢ ((rot (g * refl (ev j.2))) (ev i.2)).ofLp i.1 * ((rot (g * refl (ev j.2))) (ev j.2)).ofLp j.1 = -1 * (((rot g) (ev i.2)).ofLp i.1 * ((rot g) (ev j.2)).ofLp j.1)
    simp [refl_self, refl_perp (n := ev j.2) (x := ev i.2) (by simp [h, Ne.symm h])]
  --> this : ∫ (g : G), ((rot g) (ev i.2)).ofLp i.1 * ((rot g) (ev j.2)).ofLp j.1 = -1 * ∫ (g : G), ((rot g) (ev i.2)).ofLp i.1 * ((rot g) (ev j.2)).ofLp j.1
  exact k.congr (fun _ => rfl) (by linarith)
def part (ξ : E → E → ℝ) (c : Fin 3) (v k p : E) : ℝ := ∫ g, dt g * rot g v c * ξ (rot g k) (rot g p)
/-- The form's value on a two-point function. -/
def Two (l : ℝ) (C : E → E → ℝ) (v : ℝ) : Prop :=
  ∃ a b, HasInt volume (fun p => DD p * C p p) a ∧ HasInt volume (fun x : E × E => KK x.1 x.2 * C x.1 x.2) b ∧ v = l * a + 2 * b
lemma Fib_rot {g : G} (h : rot g (ev 0) = ev 0) (l c : ℝ) (ψ : E → ℝ) : Fib l (fun p => c * ψ (rot g p)) = c ^ 2 * Fib l ψ := by
  have a : ip (fun p => c * ψ (rot g p)) (fun p => c * ψ (rot g p)) = c ^ 2 * ip ψ ψ := by
    symm; rw [ip, ← integral_const_mul, ← integral_comp (rot g)]; /-> ⊢ ∫ (x : E), c ^ 2 * (DD ((rot g) x) * (ψ ((rot g) x) * ψ ((rot g) x))) = ip (fun p => c * ψ ((rot g) p)) fun p => c * ψ ((rot g) p) -/ exact int_congr fun p => by rw [DD_rot h]; /-> p : E  ⊢ c ^ 2 * (DD p * (ψ ((rot g) p) * ψ ((rot g) p))) = DD p * ((fun p => c * ψ ((rot g) p)) p * (fun p => c * ψ ((rot g) p)) p) -/ ring
  have b : kf KK (fun p => c * ψ (rot g p)) (fun p => c * ψ (rot g p)) = c ^ 2 * kf KK ψ ψ := by
    symm; rw [kf, ← integral_const_mul, ← (mp_rot g g).integral_comp ((rot g).toHomeomorph.prodCongr (rot g).toHomeomorph).measurableEmbedding]
    --> ⊢ ∫ (x : E × E), c ^ 2 * (KK ((rot g) x.1, (rot g) x.2).1 ((rot g) x.1, (rot g) x.2).2 * (ψ ((rot g) x.1, (rot g) x.2).1 * ψ ((rot g) x.1, (rot g) x.2).2)) ∂volume = kf KK (fun p => c * ψ ((rot g) p)) fun p => c * ψ ((rot g) p)
    exact int_congr fun p => by rw [KK_rot h]; /-> p : E × E  ⊢ c ^ 2 * (KK p.1 p.2 * (ψ ((rot g) p.1, (rot g) p.2).1 * ψ ((rot g) p.1, (rot g) p.2).2)) = KK p.1 p.2 * ((fun p => c * ψ ((rot g) p)) p.1 * (fun p => c * ψ ((rot g) p)) p.2) -/ ring
  rw [Fib, a, b, Fib]; /-> ⊢ l * (c ^ 2 * ip ψ ψ) + 2 * (c ^ 2 * kf KK ψ ψ) = c ^ 2 * (l * ip ψ ψ + 2 * kf KK ψ ψ) -/ ring
section
variable {T : Type*} [MetricSpace T] [MeasureSpace T] [BorelSpace T] [SecondCountableTopology T] [SFinite (volume : Measure T)]
  [IsFiniteMeasureOnCompacts (volume : Measure T)] {X : T → E → ℝ}
lemma Cc.diag (h : Cc X) {w : E → ℝ} (hw : Continuous w) : Integrable (fun x : T × E => w x.2 * (X x.1 x.2 * X x.1 x.2)) (volume.prod volume) := by
  obtain ⟨hc, K, R, hK, hR⟩ := h
  --> hc : Continuous[instTopologicalSpaceProd, _] fun x => X x.1 x.2;  K : Set T;  R : ℝ;  hK : IsCompact K
  --> hR : ∀ (t : T) (p : E), X t p ≠ 0 → t ∈ K ∧ p ∈ Metric.closedBall 0 R
  exact Continuous.integrable_of_hasCompactSupport (by fun_prop) (.of_support_subset_isCompact (hK.prod (isCompact_closedBall 0 R))
    fun x hx => hR _ _ (right_ne_zero_of_mul (right_ne_zero_of_mul hx)))
lemma Cc.two (F : Facts) (h : Cc X) (l : ℝ) : Two l (fun p q => ∫ t, X t p * X t q) (∫ t, Fib l (X t)) := by
  have a := hasInt (h.diag (w := DD) (by unfold DD Dk; /-> ⊢ Continuous fun p => √((1 - s0) * (‖p‖ ^ 2 + ‖ev 0‖ ^ 2 + s0 * ‖p + ev 0‖ ^ 2)) -/ fun_prop))
  --> a : HasInt (volume.prod volume) (fun x => DD x.2 * (X x.1 x.2 * X x.1 x.2)) (∫ (x : T × E), DD x.2 * (X x.1 x.2 * X x.1 x.2) ∂volume.prod volume)
  obtain ⟨hc, K, R, hK, hR⟩ := h
  --> hc : Continuous[instTopologicalSpaceProd, _] fun x => X x.1 x.2;  K : Set T;  R : ℝ;  hK : IsCompact K
  --> hR : ∀ (t : T) (p : E), X t p ≠ 0 → t ∈ K ∧ p ∈ Metric.closedBall 0 R
  have kc : Continuous fun x : E × E => KK x.1 x.2 := (continuous_const.div (by unfold hk; fun_prop) fun x => (hk_pos F _ _).ne').div_const _
  have b := hasInt (μ := volume.prod (volume.prod volume)) (f := fun x : T × E × E => KK x.2.1 x.2.2 * (X x.1 x.2.1 * X x.1 x.2.2))
    (Continuous.integrable_of_hasCompactSupport (by fun_prop) (.of_support_subset_isCompact (hK.prod ((isCompact_closedBall 0 R).prod (isCompact_closedBall 0 R))) fun x hx =>
      have k := mul_ne_zero_iff.1 (right_ne_zero_of_mul hx); ⟨(hR _ _ k.1).1, (hR _ _ k.1).2, (hR _ _ k.2).2⟩))
  --> b : HasInt (volume.prod (volume.prod volume)) (fun x => KK x.2.1 x.2.2 * (X x.1 x.2.1 * X x.1 x.2.2)) (∫ (x : T × E × E), KK x.2.1 x.2.2 * (X x.1 x.2.1 * X x.1 x.2.2) ∂volume.prod (volume.prod volume))
  exact ⟨_, _, a.swap.fubini.congr (fun p => integral_const_mul (DD p) _) rfl, b.swap.fubini.congr (fun x => integral_const_mul (KK x.1 x.2) _) rfl, ((a.fubini.mul l).add (b.fubini.mul 2)).eq⟩
lemma Cc.pair (h : Cc X) (p q : E) : HasInt volume (fun t => X t p * X t q) (∫ t, X t p * X t q) := by
  obtain ⟨hc, K, R, hK, hR⟩ := h
  --> hc : Continuous[instTopologicalSpaceProd, _] fun x => X x.1 x.2;  K : Set T;  R : ℝ;  hK : IsCompact K
  --> hR : ∀ (t : T) (p : E), X t p ≠ 0 → t ∈ K ∧ p ∈ Metric.closedBall 0 R
  exact hasInt (Continuous.integrable_of_hasCompactSupport (by fun_prop) (.of_support_subset_isCompact hK fun x hx => (hR _ _ (right_ne_zero_of_mul hx)).1))
end
/-- The kernel has one sign on odd functions, so the scale-invariant amplitudes are the lowest. -/
lemma scale_reduce (F : Facts) {A : ℝ → E → ℝ} (h : Cc A) (ho : ∀ t, IsOdd (A t)) (hs : ∀ t τ g, A (t + τ) (pt (-τ, g)) = exp (7 / 2 * τ) * A t (pt (τ, g))) :
    0 ≤ ∫ t, Fib (1 + eps) (A t) := by
  obtain ⟨a, b, ha, hb, hv⟩ := h.two F (1 + eps)
  --> a b : ℝ;  ha : HasInt volume (fun p => DD p * (fun p q => ∫ (t : ℝ), A t p * A t q) p p) a
  --> hb : HasInt volume (fun x => KK x.1 x.2 * (fun p q => ∫ (t : ℝ), A t p * A t q) x.1 x.2) b
  --> hv : ∫ (t : ℝ), Fib (1 + eps) (A t) = (1 + eps) * a + 2 * b
  let r := fun p => √(∫ t, A t p * A t p)
  let φ := fun p : E => p 1 / |p 1| * r p
  have r2 (p) : r p * r p = ∫ t, A t p * A t p := mul_self_sqrt (integral_nonneg fun _ => mul_self_nonneg _)
  have φ2 (p) : φ p * φ p = p 1 * p 1 / (p 1 * p 1) * (r p * r p) := by simp only [φ]; /-> ⊢ p.ofLp 1 / |p.ofLp 1| * r p * (p.ofLp 1 / |p.ofLp 1| * r p) = … -/ rw [mul_mul_mul_comm, div_mul_div_comm, abs_mul_abs_self]
  have hφ : L2 φ := .of_le (Measurable.mul (by fun_prop) (h.cont.mul h.cont).stronglyMeasurable.integral_prod_left'.measurable.sqrt)
    (h.diag (w := fun p => 1 + ‖p‖) (by fun_prop)).integral_prod_right fun p => by
      --> p : E
      --> ⊢ (1 + ‖p‖) * φ p ^ 2 ≤ ∫ (x : ℝ), (1 + ‖(x, p).2‖) * (A (x, p).1 (x, p).2 * A (x, p).1 (x, p).2)
      dsimp only; rw [integral_const_mul, pow_two, φ2, ← r2]; /-> ⊢ (1 + ‖p‖) * (p.ofLp 1 * p.ofLp 1 / (p.ofLp 1 * p.ofLp 1) * (r p * r p)) ≤ (1 + ‖p‖) * (r p * r p) -/ exact mul_le_mul_of_nonneg_left (mul_le_of_le_one_left (mul_self_nonneg _) (div_self_le_one _)) (by positivity)
  have φo : IsOdd φ := fun p => by simp [φ, r, ho _ p, refl_ev, neg_div]
  refine ((one_plus F).1 φ hφ φo fun τ g => ?_).trans ?_
  --> τ : ℝ;  g : G  ⊢ φ (pt (-τ, g)) = rexp (7 / 2 * τ) * φ (pt (τ, g))
  · have : r (pt (-τ, g)) = exp (7 / 2 * τ) * r (pt (τ, g)) := by
      simp only [r]; rw [← integral_add_right_eq_self _ τ]
      --> ⊢ √(∫ (x : ℝ), A (x + τ) (pt (-τ, g)) * A (x + τ) (pt (-τ, g)) ∂volume) = rexp (7 / 2 * τ) * √(∫ (t : ℝ), A t (pt (τ, g)) * A t (pt (τ, g)))
      simp only [hs, mul_mul_mul_comm (exp _), integral_const_mul]; /-> ⊢ √(rexp (7 / 2 * τ) * rexp (7 / 2 * τ) * ∫ (a : ℝ), A a (pt (τ, g)) * A a (pt (τ, g)) ∂volume) = … -/ rw [sqrt_mul (mul_self_nonneg _), sqrt_mul_self (exp_pos _).le]
    simp only [φ, this]; simp [pt, mul_div_mul_left]; /-> ⊢ (dir g).ofLp 1 / |(dir g).ofLp 1| * (rexp (7 / 2 * τ) * r (rexp τ • dir g)) = rexp (7 / 2 * τ) * ((dir g).ofLp 1 / |(dir g).ofLp 1| * r (rexp τ • dir g)) -/ ring
  --> ⊢ Fib (1 + eps) φ ≤ ∫ (t : ℝ), Fib (1 + eps) (A t)
  have h1 : ip φ φ = a := (ha.ae ((ae_coord 1).mono fun p hp => by rw [φ2, r2, div_self (by positivity), one_mul]) rfl).eq
  have k := hb.sub ((KK_ker F).has hφ hφ)
  --> k : HasInt volume (fun x => KK x.1 x.2 * (fun p q => ∫ (t : ℝ), A t p * A t q) x.1 x.2 - KK x.1 x.2 * (φ x.1 * φ x.2)) (b - kf KK φ φ)
  have h2 := (k.mul 0).le_ae (k.add (k.comp (mp_rot 1 (refl (ev 1))))) ((ae_both (ae_coord 1)).mono (by
    rintro ⟨p, q⟩ ⟨hp, hq⟩
    --> p q : E;  hp : (p, q).1.ofLp 1 ≠ 0;  hq : (p, q).2.ofLp 1 ≠ 0  ⊢ (long)
    have c : |∫ t, A t p * A t q| ≤ r p * r q := abs_le_of_sq_le_sq (by
      --> ⊢ (∫ (t : ℝ), A t p * A t q) ^ 2 ≤ (r p * r q) ^ 2
      have := discrim_le_zero (a := r p * r p) (b := 2 * ∫ t, A t p * A t q) (c := r q * r q) fun x =>
        (((((h.pair p p).mul (x * x)).add ((h.pair p q).mul (2 * x))).add (h.pair q q)).nonneg fun t => by linarith [sq_nonneg (x * A t p + A t q)]).trans_eq (by rw [r2, r2]; /-> x : ℝ  ⊢ ((x * x * ∫ (t : ℝ), A t p * A t p) + 2 * x * ∫ (t : ℝ), A t p * A t q) + ∫ (t : ℝ), A t q * A t q = (∫ (t : ℝ), A t p * A t p) * (x * x) + (2 * ∫ (t : ℝ), A t p * A t q) * x + ∫ (t : ℝ), A t q * A t q -/ ring)
      --> this : discrim (r p * r p) (2 * ∫ (t : ℝ), A t p * A t q) (r q * r q) ≤ 0
      rw [discrim] at this; linarith) (by positivity)
    have d : hk s0 (ev 0) p q = hk s0 (ev 0) p (rot (refl (ev 1)) q) + 4 * (s0 * (p 1 * q 1)) := by simp only [hk, norm3]; simp [refl_ev]; ring
    have e : φ p * φ q = p 1 * q 1 / |p 1 * q 1| * (r p * r q) := by simp only [φ, abs_mul]; /-> ⊢ p.ofLp 1 / |p.ofLp 1| * r p * (q.ofLp 1 / |q.ofLp 1| * r q) = p.ofLp 1 * q.ofLp 1 / (|p.ofLp 1| * |q.ofLp 1|) * (r p * r q) -/ ring
    have := hk_pos F p q; have := hk_pos F p (rot (refl (ev 1)) q)
    --> this✝ : 0 < hk s0 (ev 0) p q;  this : 0 < hk s0 (ev 0) p ((rot (refl (ev 1))) q)  ⊢ (long)
    simp only [rot_one, φo q, ho _ q, mul_neg, integral_neg, e]
    --> ⊢ 0 * ((KK p q * ∫ (t : ℝ), A t p * A t q) - KK p q * (p.ofLp 1 * q.ofLp 1 / |p.ofLp 1 * q.ofLp 1| * (r p * r q))) ≤ (KK p q * ∫ (t : ℝ), A t p * A t q) - KK p q * (p.ofLp 1 * q.ofLp 1 / |p.ofLp 1 * q.ofLp 1| * (r p * r q)) + (-(KK p ((rot (refl (ev 1))) q) * ∫ (a : ℝ), A a p * A a q) - -(KK p ((rot (refl (ev 1))) q) * (p.ofLp 1 * q.ofLp 1 / |p.ofLp 1 * q.ofLp 1| * (r p * r q))))
    rcases (mul_ne_zero hp hq).lt_or_gt with s | s
    --> s : (p, q).1.ofLp 1 * (p, q).2.ofLp 1 < 0
    · have m : KK p (rot (refl (ev 1)) q) ≤ KK p q := by unfold KK; gcongr 2; /-> ⊢ hk s0 (ev 0) p q ≤ hk s0 (ev 0) p ((rot (refl (ev 1))) q) -/ linarith [mul_neg_of_pos_of_neg (s_pos F) s]
      rw [abs_of_neg s, div_neg, div_self s.ne]; /-> ⊢ 0 * ((KK p q * ∫ (t : ℝ), A t p * A t q) - KK p q * (-1 * (r p * r q))) ≤ (KK p q * ∫ (t : ℝ), A t p * A t q) - KK p q * (-1 * (r p * r q)) + (… - -(KK p ((rot (refl (ev 1))) q) * (-1 * (r p * r q)))) -/ nlinarith [(abs_le.1 c).1]
    --> s : 0 < (p, q).1.ofLp 1 * (p, q).2.ofLp 1
    · have m : KK p q ≤ KK p (rot (refl (ev 1)) q) := by unfold KK; gcongr 2; /-> ⊢ hk s0 (ev 0) p ((rot (refl (ev 1))) q) ≤ hk s0 (ev 0) p q -/ linarith [mul_pos (s_pos F) s]
      rw [abs_of_pos s, div_self s.ne']; /-> ⊢ 0 * ((KK p q * ∫ (t : ℝ), A t p * A t q) - KK p q * (1 * (r p * r q))) ≤ (KK p q * ∫ (t : ℝ), A t p * A t q) - KK p q * (1 * (r p * r q)) + (… - -(KK p ((rot (refl (ev 1))) q) * (1 * (r p * r q)))) -/ nlinarith [(abs_le.1 c).2]))
  --> h2 : 0 * (b - kf KK φ φ) ≤ b - kf KK φ φ + (b - kf KK φ φ)
  rw [hv, Fib, h1]; /-> ⊢ (1 + eps) * a + 2 * kf KK φ φ ≤ (1 + eps) * a + 2 * b -/ linarith

lemma exists_perp (a b : E) : ∃ m : E, m ≠ 0 ∧ ⟪m, a⟫ = 0 ∧ ⟪m, b⟫ = 0 := by
  obtain ⟨m, h, h0⟩ := Submodule.exists_mem_ne_zero_of_ne_bot (LinearMap.ker_ne_bot_of_finrank_lt (f := (innerₗ E a).prod (innerₗ E b)) (by simp))
  --> m : E;  h : m ∈ (((innerₗ E) a).prod ((innerₗ E) b)).ker;  h0 : m ≠ 0
  exact ⟨m, h0, by simpa [real_inner_comm m] using h⟩
section
variable {ξ : E → E → ℝ} {L : ℝ}
lemma part_refl {n : E} (hn : n ≠ 0) (c : Fin 3) (v k p : E) : part ξ c v (rot (refl n) k) (rot (refl n) p) = -part ξ c (rot (refl n) v) k p := by
  rw [part, ← integral_mul_right_eq_self _ (refl n), part, ← integral_neg]; /-> ⊢ ∫ (x : G), dt (x * refl n) * ((rot (x * refl n)) v).ofLp c * ξ ((rot (x * refl n)) ((rot (refl n)) k)) ((rot (x * refl n)) ((rot (refl n)) p)) ∂volume = ∫ (a : G), -(dt a * ((rot a) ((rot (refl n)) v)).ofLp c * ξ ((rot a) k) ((rot a) p)) -/ exact int_congr fun g => by simp [dt_mul, dt_refl hn]
lemma Nice.part_has (h : Nice L ξ) (c v k p) : HasInt volume (fun g => dt g * rot g v c * ξ (rot g k) (rot g p)) (part ξ c v k p) := by have := h.cont; /-> this : Continuous fun x => ξ x.1 x.2 -/ exact hasG _
lemma Nice.part_nice (h : Nice L ξ) (c v) : Nice L (part ξ c v) := by
  have := h.cont
  --> this : Continuous fun x => ξ x.1 x.2
  exact ⟨cont_int (by fun_prop), fun k p => by simp [part, h.anti (rot _ k), integral_neg], fun k p hk => by simp [part, fun g p => h.supp (rot g k) p (by rwa [LinearIsometryEquiv.norm_map])]⟩
lemma Nice.part_swap (h : Nice L ξ) (c v) (a b : ℝ) {k p : E} (hk : ‖k‖ = ‖p‖) : part ξ c v (a • p) (b • k) = -part ξ c v (a • k) (b • p) := by
  obtain ⟨n, hn, n1, n2, n3⟩ : ∃ n : E, n ≠ 0 ∧ rot (refl n) k = p ∧ rot (refl n) p = k ∧ ∀ m, ⟪m, n⟫ = 0 → ⟪m, k⟫ = 0 → ⟪m, p⟫ = 0 := by
    rcases eq_or_ne k p with rfl | hp
    --> hk : ‖k‖ = ‖k‖
    --> ⊢ ∃ n, n ≠ 0 ∧ (rot (refl n)) k = k ∧ (rot (refl n)) k = k ∧ ∀ (m : E), ⟪m, n⟫ = 0 → ⟪m, k⟫ = 0 → ⟪m, k⟫ = 0
    · obtain ⟨n, hn, n1, -⟩ := exists_perp k k; /-> n : E;  hn : n ≠ 0;  n1 : ⟪n, k⟫ = 0 -/ exact ⟨n, hn, refl_perp n1, refl_perp n1, fun _ _ h => h⟩
    --> hp : k ≠ p
    · exact ⟨k - p, sub_ne_zero.2 hp, refl_sub hk, (congrArg _ (refl_sub hk)).symm.trans (refl_refl _ _), fun m h1 h2 => (by rw [inner_sub_right] at h1; /-> m : E;  h1 : ⟪m, k⟫ - ⟪m, p⟫ = 0;  h2 : ⟪m, k⟫ = 0 -/ linarith)⟩
  obtain ⟨m, hm, m1, m2⟩ := exists_perp n k
  --> m : E;  hm : m ≠ 0;  m1 : ⟪m, n⟫ = 0;  m2 : ⟪m, k⟫ = 0
  have h1 := part_refl (ξ := ξ) hm c n (a • k) (b • p)
  --> h1 : part ξ c n ((rot (refl m)) (a • k)) ((rot (refl m)) (b • p)) = -part ξ c ((rot (refl m)) n) (a • k) (b • p)
  have h2 := part_refl (ξ := ξ) hn c v (a • k) (b • p)
  --> h2 : part ξ c v ((rot (refl n)) (a • k)) ((rot (refl n)) (b • p)) = -part ξ c ((rot (refl n)) v) (a • k) (b • p)
  simp only [map_smul, n1, n2, refl_perp m1, refl_perp m2, refl_perp (n3 m m1 m2)] at h1 h2
  --> h1 : part ξ c n (a • k) (b • p) = -part ξ c n (a • k) (b • p)
  --> h2 : part ξ c v (a • p) (b • k) = -part ξ c ((rot (refl n)) v) (a • k) (b • p)
  rw [h2, (h.part_has c _ _ _).unique ((h.part_has c v (a • k) (b • p)).sub ((h.part_has c n (a • k) (b • p)).mul (2 * ⟪n, v⟫ / ‖n‖ ^ 2))) fun g => by rw [rot_refl]; simp; /-> g : G  ⊢ dt g * (((rot g) v).ofLp c - 2 * ⟪n, v⟫ / ‖n‖ ^ 2 * ((rot g) n).ofLp c) * ξ (a • (rot g) k) (b • (rot g) p) = dt g * ((rot g) v).ofLp c * ξ (a • (rot g) k) (b • (rot g) p) - 2 * ⟪n, v⟫ / ‖n‖ ^ 2 * (dt g * ((rot g) n).ofLp c * ξ (a • (rot g) k) (b • (rot g) p)) -/ ring,
    show part ξ c n (a • k) (b • p) = 0 by linarith]; /-> ⊢ -(part ξ c v (a • k) (b • p) - 2 * ⟪n, v⟫ / ‖n‖ ^ 2 * 0) = -part ξ c v (a • k) (b • p) -/ ring
lemma part_nonneg (F : Facts) (h : Nice L ξ) (c d : Fin 3) : Cc (fun t => XX (part ξ c (ev d)) (t, 1)) ∧ 0 ≤ ∫ t, Fib (1 + eps) (XX (part ξ c (ev d)) (t, 1)) := by
  have cc (d) : Cc fun t => XX (part ξ c (ev d)) (t, 1) := by
    obtain ⟨hc, K, R, hK, hR⟩ := (h.part_nice c (ev d)).cc
    --> hc : Continuous fun x => XX (part ξ c (ev d)) x.1 x.2;  K : Set Γ;  R : ℝ;  hK : IsCompact K
    --> hR : ∀ (t : Γ) (p : E), XX (part ξ c (ev d)) t p ≠ 0 → t ∈ K ∧ p ∈ Metric.closedBall 0 R
    exact ⟨by fun_prop, Prod.fst '' K, R, hK.image continuous_fst, fun t p hp => ⟨⟨_, (hR _ _ hp).1, rfl⟩, (hR _ _ hp).2⟩⟩
  have e (v t p) : XX (part ξ c v) (t, 1) p = exp (7 / 2 * t) * part ξ c v (exp t • ev 0) (exp t • p) := rfl
  have r {n : E} (hn : n ≠ 0) (h0 : n 0 = 0) (v t p) : XX (part ξ c v) (t, 1) (rot (refl n) p) = -XX (part ξ c (rot (refl n) v)) (t, 1) p := by
    rw [e, e, ← mul_neg, ← part_refl hn, map_smul, map_smul, refl_perp (x := ev 0) (by simpa)]
  have key (d : Fin 3) (hd : d ≠ 1) := scale_reduce F (cc d) (fun t p => by
    --> hd : d ≠ 1;  t : ℝ;  p : E
    --> ⊢ XX (part ξ c (ev d)) (t, 1) ((rot (refl (ev 1))) p) = -XX (part ξ c (ev d)) (t, 1) p
    rw [r (norm_pos_iff.1 (by simp)) (by simp), refl_perp (by simp [hd, hd.symm])]) fun t τ g => by
      --> hd : d ≠ 1;  t τ : ℝ;  g : G
      --> ⊢ XX (part ξ c (ev d)) (t + τ, 1) (pt (-τ, g)) = rexp (7 / 2 * τ) * XX (part ξ c (ev d)) (t, 1) (pt (τ, g))
      simp only [e, pt, smul_smul, ← exp_add, add_neg_cancel_right]
      --> ⊢ rexp (7 / 2 * (t + τ)) * part ξ c (ev d) (rexp (t + τ) • ev 0) (rexp t • dir g) = rexp (7 / 2 * τ) * (rexp (7 / 2 * t) * part ξ c (ev d) (rexp t • ev 0) (rexp (t + τ) • dir g))
      rw [(h.part_nice c _).anti, h.part_swap c _ _ _ (by simp), mul_add, exp_add]; /-> ⊢ rexp (7 / 2 * t) * rexp (7 / 2 * τ) * - -… = rexp (7 / 2 * τ) * (rexp (7 / 2 * t) * part ξ c (ev d) (rexp t • ev 0) (rexp (t + τ) • dir g)) -/ ring
  --> key : ∀ (d : Fin 3), d ≠ 1 → 0 ≤ ∫ (t : ℝ), Fib (1 + eps) (XX (part ξ c (ev d)) (t, 1))
  refine ⟨cc d, ?_⟩
  --> ⊢ 0 ≤ ∫ (t : ℝ), Fib (1 + eps) (XX (part ξ c (ev d)) (t, 1))
  rcases ne_or_eq d 1 with hd | rfl
  --> hd : d ≠ 1
  · exact key d hd
  --> ⊢ 0 ≤ ∫ (t : ℝ), Fib (1 + eps) (XX (part ξ c (ev 1)) (t, 1))
  refine (key 2 (by decide)).trans_eq (int_congr fun t => ?_)
  --> t : ℝ  ⊢ Fib (1 + eps) (XX (part ξ c (ev 2)) (t, 1)) = Fib (1 + eps) (XX (part ξ c (ev 1)) (t, 1))
  have := Fib_rot (g := swapG) (refl_perp (by simp)) (1 + eps) (-1) (XX (part ξ c (ev 1)) (t, 1))
  --> this : (Fib (1 + eps) fun p => -1 * XX (part ξ c (ev 1)) (t, 1) ((rot swapG) p)) = (-1) ^ 2 * Fib (1 + eps) (XX (part ξ c (ev 1)) (t, 1))
  simpa [swapG, r (n := ev 1 - ev 2) (norm_pos_iff.1 (norm_pos_of (i := 1) (by simp))) (by simp), refl_sub (u := ev 1) (v := ev 2) (by simp)] using this
instance : IsFiniteMeasureOnCompacts (volume : Measure Γ) := Measure.prod.instIsFiniteMeasureOnCompacts _ _
theorem lower_form (F : Facts) (h : Nice L ξ) : 0 ≤ (1 + eps) * QD s0 ξ + QK s0 ξ / π ^ 2 := by
  let a := fun i : Fin 3 × Fin 3 => part ξ i.1 (ev i.2)
  have ha (i k p) : HasInt volume (fun g => rep i g * ξ (rot g k) (rot g p)) (a i k p) := h.part_has _ _ _ _
  have na (i) : Nice L (a i) := h.part_nice _ _
  let η := fun k p => ξ k p - 3 * ∑ c, a (c, c) k p
  have hη : Nice L η := ⟨h.cont.sub (continuous_const.mul (continuous_finset_sum _ fun c _ => (na _).cont)),
    fun k p => by simp only [η, h.anti k p, (na _).anti k p, Finset.sum_neg_distrib]; ring, fun k p hk => by simp [η, h.supp k p hk, (na _).supp k p hk]⟩
  have e (g k p) : η (rot g k) (rot g p) = ξ (rot g k) (rot g p) - 3 * ∑ i, a i k p * rep i g := by
    simp only [η, mul_comm (a _ k p)]; congr 2
    --> ⊢ ∑ c, a (c, c) ((rot g) k) ((rot g) p) = ∑ x, rep x g * a x k p
    refine (HasInt.sum _ fun c _ => ha _ _ _).unique ((HasInt.sum _ fun i _ => (ha i k p).mul _).comp (measurePreserving_mul_right volume g)) fun f => ?_
    --> f : G
    --> ⊢ ∑ i, rep (i, i) f * ξ ((rot f) ((rot g) k)) ((rot f) ((rot g) p)) = ∑ i, rep i g * (rep i (f * g) * ξ ((rot (f * g)) k) ((rot (f * g)) p))
    rw [Fintype.sum_prod_type]; refine Finset.sum_congr rfl fun c _ => ?_
    --> c : Fin 3;  x✝ : c ∈ Finset.univ  ⊢ rep (c, c) f * … = ∑ y, rep (c, y) g * (rep (c, y) (f * g) * …)
    obtain ⟨v, hv⟩ := (rot g).surjective (ev c)
    --> v : E;  hv : (rot g) v = ev c
    have h1 (d) : rot g (ev d) c = v d := by rw [← inner_ev c, ← hv]; /-> ⊢ ⟪(rot g) (ev d), (rot g) v⟫ = v.ofLp d -/ simp
    have h2 := rot_coord (f * g) v c
    --> h2 : ((rot (f * g)) v).ofLp c = v.ofLp 0 * ((rot (f * g)) (ev 0)).ofLp c + v.ofLp 1 * ((rot (f * g)) (ev 1)).ofLp c + v.ofLp 2 * ((rot (f * g)) (ev 2)).ofLp c
    simp only [rot_mul, hv] at h2
    --> h2 : ((rot f) (ev c)).ofLp c = v.ofLp 0 * ((rot f) ((rot g) (ev 0))).ofLp c + v.ofLp 1 * ((rot f) ((rot g) (ev 1))).ofLp c + v.ofLp 2 * ((rot f) ((rot g) (ev 2))).ofLp c
    simp only [rep, Fin.sum_univ_three, rot_mul, dt_mul, h1]
    --> ⊢ dt f * ((rot f) (ev c)).ofLp c * … = dt g * v.ofLp 0 * (dt f * dt g * ((rot f) ((rot g) (ev 0))).ofLp c * ξ ((rot f) ((rot g) k)) ((rot f) ((rot g) p))) + dt g * v.ofLp 1 * (dt f * dt g * ((rot f) ((rot g) (ev 1))).ofLp c * ξ ((rot f) ((rot g) k)) ((rot f) ((rot g) p))) + dt g * v.ofLp 2 * (dt f * dt g * ((rot f) ((rot g) (ev 2))).ofLp c * ξ ((rot f) ((rot g) k)) ((rot f) ((rot g) p)))
    rw [← one_mul (dt f * _ * _), ← dt_sq g, h2]; /-> ⊢ dt g * dt g * (dt f * (v.ofLp 0 * ((rot f) ((rot g) (ev 0))).ofLp c + v.ofLp 1 * ((rot f) ((rot g) (ev 1))).ofLp c + v.ofLp 2 * ((rot f) ((rot g) (ev 2))).ofLp c) * …) = … -/ ring
  have o (i k p) : HasInt volume (fun g => rep i g * η (rot g k) (rot g p)) 0 :=
    ((ha i k p).sub ((HasInt.sum .univ fun j _ => (rep_orth j i).mul (a j k p)).mul 3)).congr (fun g => by simp only [e, ← mul_assoc, ← Finset.sum_mul]; ring) (by simp; /-> i : Fin 3 × Fin 3;  k p : E  ⊢ a i k p - 3 * (a i k p * 3⁻¹) = 0 -/ ring)
  have p2 (p q) : ∫ γ, XX ξ γ p * XX ξ γ q = (∫ γ, XX η γ p * XX η γ q) + 3 * ∑ i, ∫ t, XX (a i) (t, 1) p * XX (a i) (t, 1) q := by
    refine (h.cc.pair p q).fubini.unique ((hη.cc.pair p q).fubini.add ((HasInt.sum _ fun i _ => (part_nonneg F h i.1 i.2).1.pair p q).mul 3)) fun t => ?_
    --> t : ℝ
    --> ⊢ ∫ (y : G), XX ξ (t, y) p * XX ξ (t, y) q = (∫ (y : G), XX η (t, y) p * XX η (t, y) q) + 3 * ∑ i, XX (part ξ i.1 (ev i.2)) (t, 1) p * XX (part ξ i.1 (ev i.2)) (t, 1) q
    have x (ξ g) : XX ξ (t, g) p * XX ξ (t, g) q = exp (7 / 2 * t) ^ 2 * (ξ (rot g (exp t • ev 0)) (rot g (exp t • p)) * ξ (rot g (exp t • ev 0)) (rot g (exp t • q))) := by
      simp [XX, pt, dir]; /-> ⊢ rexp (7 / 2 * t) * ξ (rexp t • (rot g) (ev 0)) (rexp t • (rot g) p) * (rexp (7 / 2 * t) * ξ (rexp t • (rot g) (ev 0)) (rexp t • (rot g) q)) = rexp (7 / 2 * t) ^ 2 * (ξ (rexp t • (rot g) (ev 0)) (rexp t • (rot g) p) * ξ (rexp t • (rot g) (ev 0)) (rexp t • (rot g) q)) -/ ring
    simp only [x, rot_one, integral_const_mul, ← Finset.mul_sum]
    --> ⊢ rexp (7 / 2 * t) ^ 2 * ∫ (a : G), ξ ((rot a) (rexp t • ev 0)) ((rot a) (rexp t • p)) * ξ ((rot a) (rexp t • ev 0)) ((rot a) (rexp t • q)) = (rexp (7 / 2 * t) ^ 2 * ∫ (a : G), η ((rot a) (rexp t • ev 0)) ((rot a) (rexp t • p)) * η ((rot a) (rexp t • ev 0)) ((rot a) (rexp t • q))) + 3 * (rexp (7 / 2 * t) ^ 2 * ∑ i, part ξ i.1 (ev i.2) (rexp t • ev 0) (rexp t • p) * part ξ i.1 (ev i.2) (rexp t • ev 0) (rexp t • q))
    generalize exp t • ev 0 = k, exp t • p = p, exp t • q = q
    --> x : ∀ (ξ : E → E → ℝ) (g : G), XX ξ (t, g) p✝ * XX ξ (t, g) q✝ = rexp (7 / 2 * t) ^ 2 * (ξ ((rot g) (rexp t • ev 0)) ((rot g) (rexp t • p✝)) * ξ ((rot g) (rexp t • ev 0)) ((rot g) (rexp t • q✝)))
    --> k : E
    --> ⊢ rexp (7 / 2 * t) ^ 2 * ∫ (a : G), ξ ((rot a) k) ((rot a) p) * ξ ((rot a) k) ((rot a) q) = (rexp (7 / 2 * t) ^ 2 * ∫ (a : G), η ((rot a) k) ((rot a) p) * η ((rot a) k) ((rot a) q)) + 3 * (rexp (7 / 2 * t) ^ 2 * ∑ i, part ξ i.1 (ev i.2) k p * part ξ i.1 (ev i.2) k q)
    have c := hη.cont
    --> c : Continuous fun x => η x.1 x.2
    rw [(((hasG (fun g => η (rot g k) (rot g p) * η (rot g k) (rot g q)) (by clear_value η; fun_prop)).add (((HasInt.sum .univ fun i _ => (ha i k q).mul (a i k p)).add
      (HasInt.sum .univ fun i _ => (o i k p).mul (a i k q))).mul 3)).congr (g := fun g => ξ (rot g k) (rot g p) * ξ (rot g k) (rot g q))
      (fun g => by simp only [e, ← mul_assoc, ← Finset.sum_mul]; ring) rfl).eq]
    --> ⊢ rexp (7 / 2 * t) ^ 2 * ((∫ (g : G), η ((rot g) k) ((rot g) p) * η ((rot g) k) ((rot g) q)) + 3 * (∑ i, a i k p * a i k q + ∑ i, a i k q * 0)) = …
    simp only [mul_zero, Finset.sum_const_zero, a]; /-> ⊢ rexp (7 / 2 * t) ^ 2 * (… + 3 * (∑ x, part ξ x.1 (ev x.2) k p * part ξ x.1 (ev x.2) k q + 0)) = (rexp (7 / 2 * t) ^ 2 * ∫ (g : G), η ((rot g) k) ((rot g) p) * η ((rot g) k) ((rot g) q)) + 3 * (rexp (7 / 2 * t) ^ 2 * ∑ x, part ξ x.1 (ev x.2) k p * part ξ x.1 (ev x.2) k q) -/ ring
  have h1 := other_sectors F hη fun k p w =>
    ((HasInt.sum .univ fun i _ => (o i k p).mul (w i.1 * cross p k i.2)).congr (fun g => by
      --> k p w : E;  g : G
      --> ⊢ ∑ i, w.ofLp i.1 * (cross p k).ofLp i.2 * (rep i g * η ((rot g) k) ((rot g) p)) = ⟪cross ((rot g) p) ((rot g) k), w⟫ * η ((rot g) k) ((rot g) p)
      have : ⟪cross (rot g p) (rot g k), w⟫ = dt g * ⟪rot g (cross p k), w⟫ := by obtain ⟨w, rfl⟩ := (rot g).surjective w; rw [triple]; /-> ⊢ dt g * ⟪cross p k, w⟫ = dt g * ⟪(rot g) (cross p k), (rot g) w⟫ -/ simp
      simp only [this]; simp only [inner3, rot_coord g (cross p k), Fintype.sum_prod_type, Fin.sum_univ_three, rep]; ring) (by simp)).eq
  --> h1 : 0 ≤ 1 * QD s0 η + QK s0 η / π ^ 2
  obtain ⟨x, y, x1, y1, v1⟩ := h.cc.two F (1 + eps)
  --> x y : ℝ;  x1 : HasInt volume (fun p => DD p * (fun p q => ∫ (t : Γ), XX ξ t p * XX ξ t q) p p) x
  --> y1 : HasInt volume (fun x => KK x.1 x.2 * (fun p q => ∫ (t : Γ), XX ξ t p * XX ξ t q) x.1 x.2) y
  --> v1 : ∫ (t : Γ), Fib (1 + eps) (XX ξ t) = (1 + eps) * x + 2 * y
  obtain ⟨x', y', x2, y2, v2⟩ := hη.cc.two F (1 + eps)
  --> x' y' : ℝ;  x2 : HasInt volume (fun p => DD p * (fun p q => ∫ (t : Γ), XX η t p * XX η t q) p p) x'
  --> y2 : HasInt volume (fun x => KK x.1 x.2 * (fun p q => ∫ (t : Γ), XX η t p * XX η t q) x.1 x.2) y'
  --> v2 : ∫ (t : Γ), Fib (1 + eps) (XX η t) = (1 + eps) * x' + 2 * y'
  choose xs ys x3 y3 v3 using fun i : Fin 3 × Fin 3 => (part_nonneg F h i.1 i.2).1.two F (1 + eps)
  --> xs ys : Fin 3 × Fin 3 → ℝ
  --> x3 : ∀ (i : Fin 3 × Fin 3), HasInt volume (fun p => DD p * (fun p q => ∫ (t : ℝ), XX (part ξ i.1 (ev i.2)) (t, 1) p * XX (part ξ i.1 (ev i.2)) (t, 1) q) p p) (xs i)
  --> y3 : ∀ (i : Fin 3 × Fin 3), HasInt volume (fun x => KK x.1 x.2 * (fun p q => ∫ (t : ℝ), XX (part ξ i.1 (ev i.2)) (t, 1) p * XX (part ξ i.1 (ev i.2)) (t, 1) q) x.1 x.2) (ys i)
  --> v3 : ∀ (i : Fin 3 × Fin 3), ∫ (t : ℝ), Fib (1 + eps) (XX (part ξ i.1 (ev i.2)) (t, 1)) = (1 + eps) * xs i + 2 * ys i
  have hx := x1.unique (x2.add ((HasInt.sum .univ fun i _ => x3 i).mul 3)) fun p => by simp only [p2, ← Finset.mul_sum, a]; /-> p : E  ⊢ DD p * ((∫ (γ : Γ), XX η γ p * XX η γ p) + 3 * ∑ x, ∫ (t : ℝ), XX (part ξ x.1 (ev x.2)) (t, 1) p * XX (part ξ x.1 (ev x.2)) (t, 1) p) = (DD p * ∫ (γ : Γ), XX η γ p * XX η γ p) + 3 * (DD p * ∑ x, ∫ (t : ℝ), XX (part ξ x.1 (ev x.2)) (t, 1) p * XX (part ξ x.1 (ev x.2)) (t, 1) p) -/ ring
  --> hx : x = x' + 3 * ∑ i, xs i
  have hy := y1.unique (y2.add ((HasInt.sum .univ fun i _ => y3 i).mul 3)) fun p => by simp only [p2, ← Finset.mul_sum, a]; /-> p : E × E  ⊢ KK p.1 p.2 * ((∫ (γ : Γ), XX η γ p.1 * XX η γ p.2) + 3 * ∑ x, ∫ (t : ℝ), XX (part ξ x.1 (ev x.2)) (t, 1) p.1 * XX (part ξ x.1 (ev x.2)) (t, 1) p.2) = (KK p.1 p.2 * ∫ (γ : Γ), XX η γ p.1 * XX η γ p.2) + 3 * (KK p.1 p.2 * ∑ x, ∫ (t : ℝ), XX (part ξ x.1 (ev x.2)) (t, 1) p.1 * XX (part ξ x.1 (ev x.2)) (t, 1) p.2) -/ ring
  --> hy : y = y' + 3 * ∑ i, ys i
  have h2 := Finset.sum_nonneg (s := .univ) fun (i : Fin 3 × Fin 3) _ => (part_nonneg F h i.1 i.2).2.trans_eq (v3 i)
  --> h2 : 0 ≤ ∑ i, ((1 + eps) * xs i + 2 * ys i)
  rw [Finset.sum_add_distrib, ← Finset.mul_sum, ← Finset.mul_sum] at h2
  --> h2 : 0 ≤ (1 + eps) * ∑ i, xs i + 2 * ∑ i, ys i
  rw [(Q_has F h.test _).eq, hx, hy] at v1; rw [(Q_has F hη.test _).eq] at v2
  --> v2 : ((1 + eps) * QD s0 η + QK s0 η / π ^ 2) / (4 * π) = (1 + eps) * x' + 2 * y'
  --> v1 : ((1 + eps) * QD s0 ξ + QK s0 ξ / π ^ 2) / (4 * π) = (1 + eps) * (x' + 3 * ∑ i, xs i) + 2 * (y' + 3 * ∑ i, ys i)
  have ⟨_, _, _, _, _, _, _, _, _, _, _, _, ⟨e0, _⟩, _⟩ := F
  --> left✝¹¹ : 0.93 < s0 ∧ s0 < 0.931;  left✝¹⁰ : (∀ k < 3, ∀ n < pCount k, 0 ≤ pCoef k n) ∧ 1 < pw 2 2
  --> left✝⁹ : 0 < nTs ∧ ∀ k < nTs, tailUp ((↑k + 1 / 2) / ↑nTs) (1 / 2 / ↑nTs) ≤ pw 0 ((1 - (↑k / ↑nTs) ^ 2) / gam)
  --> left✝⁸ : ∀ i < 11, ∀ a < 11, ∀ b < 11, ∀ c < 11, 10 < i + a + b + c ∨ index i a b c < nMom ∧ expo (index i a b c) 0 = i ∧ expo (index i a b c) 1 = a ∧ expo (index i a b c) 2 = b ∧ expo (index i a b c) 3 = c
  --> left✝⁷ : psd nMom fun i j => (2 * Xm i j - ∑ k ∈ Finset.range nMom, Xm i k * GramX j k + if i = j then mu / (2 * π ^ 2) * kDiag i else 0) + d0 / (4 * π) * ∑ r ∈ Finset.range 9, chanV r i * chanV r j
  --> left✝⁶ : 0 < nZs ∧ 14e-4 ≤ omLow ∧ cut 0 = -14 ∧ (∀ a < nCut + 1, cut (nCut - a) = -cut a) ∧ ∀ a < nCut, cut a < cut (a + 1) ∧ ↑(knot a) ≤ 4 * cut a + 100 ∧ 4 * cut (a + 1) + 99 ≤ ↑(knot a)
  --> left✝⁵ : (∀ a < nCut, ∀ b < nZs, omLow ≤ oM a b - oR a b) ∧ omLow ≤ 1 - (pot 0 1 + pot 1 0) - (potRad 0 4e-6 1 8e-6 + potRad 1 8e-6 0 4e-6)
  --> left✝⁴ : (∀ i < 6, 0 ≤ allow i ∧ 0 < weight i ∧ ∑ j ∈ Finset.range 6, (direct i j + excess i j + (direct j i + excess j i)) / 2 * weight j / weight i + allow i ≤ 1) ∧ direct 4 4 + direct 5 5 ≤ 0.21
  --> left✝³ : ∀ b < 17, b = 1 ∨ psd 480 fun i j => (∑ d ∈ Finset.range 35, if j / 6 + 17 = i / 6 + d then blk b (i % 6) (j % 6) d else 0) + if i = j then hNorm b (i % 6 / 3) * allow (i % 6) / 20 else 0
  --> left✝² : ∀ j < nSrc, 0 < sb j ∧ 0 < sC j ∧ (0 ≤ sa j ∧ sa j ≤ 0.931 * min 1 (sB j)) ∧ 0 ≤ s0 * (1 - sa j) ∧ s0 * (1 - sa j) ≤ 0.931 * min 1 (sC j)
  --> left✝¹ : ∀ r < nRule, (∀ i < rSize r, |node r i| ≤ 1) ∧ ∑ i ∈ Finset.range (rSize r), |wgt r i| ≤ 3
  --> e0 : 0 < eps
  --> right✝¹ : eps ≤ 6e-8 ∧ 200 * (|quad 1| + err 1) + 5053 * (quad 0 + err 0) < eps * (quad 2 - err 2)
  --> right✝ : (0 < Numerics.lower ∧ 0 < Numerics.upper ∧ Numerics.lower / (Numerics.lower + 1) ≤ (1 - eps / 2.2) * s0 ∧ s0 ≤ (1 - eps / 220) * (Numerics.upper / (Numerics.upper + 1))) ∧ True
  have h3 : 0 ≤ ((1 + eps) * QD s0 η + QK s0 η / π ^ 2) / (4 * π) := div_nonneg (by linarith only [h1, mul_nonneg e0.le (QD_nonneg (s := s0) (ξ := η))]) (by positivity)
  exact nonneg_of_mul_nonneg_left (b := (4 * π)⁻¹) (by rw [← div_eq_mul_inv]; linarith only [h2, h3, v1, v2]) (by positivity)
end

theorem upper_form (F : Facts) : ∃ L ξ, Nice L ξ ∧ (1 - eps / 100) * QD s0 ξ + QK s0 ξ / π ^ 2 < 0 := by
  have au : An Uv _ _ := (an_G F).add (an_G F).flip
  --> au : An Uv (bigG + bigG) (7 / 16)
  have hu := (up_mem F au).1
  --> hu : L2 (up Uv)
  have neg := (one_plus F).2
  --> neg : Fib (1 - eps / 100) (up Uv) < 0
  generalize 1 - eps / 100 = l at *
  --> l : ℝ;  neg : Fib l (up Uv) < 0  ⊢ ∃ L ξ, Nice L ξ ∧ l * QD s0 ξ + QK s0 ξ / π ^ 2 < 0
  let ψ := fun (x : ℝ × ℝ) (p : E) => hat (x.2 + x.1 * log ‖p‖) * up Uv p
  have hb (x p) : ‖ψ x p‖ ≤ ‖up Uv p‖ := by
    rw [norm_mul]; /-> ⊢ ‖hat (x.2 + x.1 * log ‖p‖)‖ * ‖up Uv p‖ ≤ ‖up Uv p‖ -/ exact mul_le_of_le_one_left (norm_nonneg _) (by rw [hat, norm_of_nonneg (le_max_right _ _)]; /-> ⊢ max (1 - |x.2 + x.1 * log ‖p‖|) 0 ≤ 1 -/ simp)
  have hψ (x) : L2 (ψ x) := .of_le ((cont_hat.measurable.comp (by fun_prop)).mul hu.meas) hu.int fun p => mul_le_mul_of_nonneg_left (sq_le_sq.2 (hb x p)) (by positivity)
  have c1 : Continuous fun x => Fib l (ψ x) := (continuous_const.mul (continuous_of_dominated (fun x => (ip_has F (hψ x) (hψ x)).int.1)
    (fun x => .of_forall fun p => by rw [norm_mul, norm_mul (ψ _ _), norm_mul (DD _), norm_mul (up _ _)]; gcongr <;> apply hb) (ip_has F hu hu).int.norm (.of_forall fun p => by fun_prop))).add
    (continuous_const.mul (continuous_of_dominated (fun x => ((KK_ker F).has (hψ x) (hψ x)).int.1)
    (fun x => .of_forall fun p => by rw [norm_mul, norm_mul (ψ _ _), norm_mul (KK _ _), norm_mul (up _ _)]; gcongr <;> apply hb) ((KK_ker F).has hu hu).int.norm (.of_forall fun p => by fun_prop)))
  have h0 {x : ℝ} (h : 1 < |x|) : hat x = 0 := max_eq_right (by linarith)
  have h0' {x : ℝ} (h : x ∉ Metric.closedBall 0 1) : hat x = 0 := h0 (by simpa using h)
  have c2 : Continuous fun ε => ∫ T, hat T ^ 2 * Fib l (ψ (ε, T)) := continuousOn_univ.1 <|
    continuousOn_integral_of_compact_support (isCompact_closedBall 0 1) (Continuous.mul (f := fun x : ℝ × ℝ => hat x.2 ^ 2) (by fun_prop) c1).continuousOn fun _ T _ hT => by simp [h0' hT]
  have c3 : ∫ T, hat T ^ 2 * Fib l (ψ (0, T)) < 0 := by
    have e (T) : Fib l (ψ (0, T)) = hat T ^ 2 * Fib l (up Uv) := by simpa [ψ] using Fib_rot (g := 1) rfl l (hat T) (up Uv)
    simp only [e, ← mul_assoc, integral_mul_const]
    --> ⊢ (∫ (a : ℝ), hat a ^ 2 * hat a ^ 2) * Fib l (up Uv) < 0
    exact mul_neg_of_pos_of_neg (Continuous.integral_pos_of_hasCompactSupport_nonneg_nonzero (x := 0) (by fun_prop)
      (.intro (isCompact_closedBall 0 1) fun T hT => by simp [h0' hT]) (fun _ => mul_self_nonneg _) (by simp [hat])) neg
  obtain ⟨ε, e0, hε⟩ := (c2.continuousAt.eventually_lt continuousAt_const c3).exists_gt
  --> ε : ℝ;  e0 : 0 < ε;  hε : ∫ (T : ℝ), hat T ^ 2 * Fib l (ψ (ε, T)) < 0
  let w := fun t => hat (ε * t) * exp (-(11 / 4 * t))
  let ξ := fun k p : E => cross k p 2 * w (log ‖k‖) * w (log ‖p‖) * Uv (log ‖p‖ - log ‖k‖) (cl (⟪k, p⟫ / (‖k‖ * ‖p‖)))
  have anti (k p) : ξ p k = -ξ k p := by simp [ξ, cross, Uv, real_inner_comm k, mul_comm ‖k‖]; /-> ⊢ (p.ofLp 0 * k.ofLp 1 - p.ofLp 1 * k.ofLp 0) * w (log ‖p‖) * w (log ‖k‖) * (Gv (log ‖k‖ - log ‖p‖) (cl (⟪k, p⟫ / (‖p‖ * ‖k‖))) + Gv (log ‖p‖ - log ‖k‖) (cl (⟪k, p⟫ / (‖p‖ * ‖k‖)))) = -((k.ofLp 0 * p.ofLp 1 - k.ofLp 1 * p.ofLp 0) * w (log ‖k‖) * w (log ‖p‖) * (Gv (log ‖p‖ - log ‖k‖) (cl (⟪k, p⟫ / (‖p‖ * ‖k‖))) + Gv (log ‖k‖ - log ‖p‖) (cl (⟪k, p⟫ / (‖p‖ * ‖k‖))))) -/ ring
  have supp (k p) (hk : ‖k‖ ∉ Icc (exp (-ε⁻¹)) (exp ε⁻¹)) : ξ k p = 0 := by
    rcases eq_or_ne k 0 with rfl | k0
    --> hk : ‖0‖ ∉ Icc (rexp (-ε⁻¹)) (rexp ε⁻¹)  ⊢ ξ 0 p = 0
    · simp [ξ, cross]
    --> k0 : k ≠ 0
    rw [← exp_log (norm_pos_iff.2 k0), mem_Icc, exp_le_exp, exp_le_exp, ← abs_le, not_le, inv_lt_iff_one_lt_mul₀' e0] at hk
    --> hk : 1 < ε * |log ‖k‖|
    simp [ξ, w, h0 (x := ε * log ‖k‖) (by rwa [abs_mul, abs_of_pos e0])]
  have nice : Nice ε⁻¹ ξ := by
    refine ⟨continuous_iff_continuousAt.2 fun x => ?_, anti, supp⟩
    --> x : E × E  ⊢ ContinuousAt (fun x => ξ x.1 x.2) x
    rcases lt_or_ge ‖x.1‖ (exp (-ε⁻¹)) with h | h
    --> h : ‖x.1‖ < rexp (-ε⁻¹)
    · exact (continuousAt_const (y := 0)).congr ((continuous_fst.norm.continuousAt.eventually_lt continuousAt_const h).mono fun y hy => (supp _ _ fun k => hy.not_ge k.1).symm)
    --> h : rexp (-ε⁻¹) ≤ ‖x.1‖
    rcases lt_or_ge ‖x.2‖ (exp (-ε⁻¹)) with h' | h'
    --> h' : ‖x.2‖ < rexp (-ε⁻¹)
    · exact (continuousAt_const (y := 0)).congr ((continuous_snd.norm.continuousAt.eventually_lt continuousAt_const h').mono fun y hy => by
        --> y : E × E;  hy : ‖y.2‖ < rexp (-ε⁻¹)  ⊢ (fun x => 0) y = (fun x => ξ x.1 x.2) y
        dsimp only; /-> ⊢ 0 = ξ y.1 y.2 -/ rw [anti, supp _ _ fun k => hy.not_ge k.1, neg_zero])
    --> h' : rexp (-ε⁻¹) ≤ ‖x.2‖
    have a := ((exp_pos _).trans_le h).ne'; have b := ((exp_pos _).trans_le h').ne'; have c := mul_ne_zero a b
    --> a : ‖x.1‖ ≠ 0;  b : ‖x.2‖ ≠ 0;  c : ‖x.1‖ * ‖x.2‖ ≠ 0
    exact .mul (by fun_prop (disch := assumption)) (au.cont.continuousAt.comp (f := fun x : E × E => (log ‖x.2‖ - log ‖x.1‖, ⟪x.1, x.2⟫ / (‖x.1‖ * ‖x.2‖))) (by fun_prop (disch := assumption)))
  refine ⟨_, ξ, nice, neg_of_div_neg_left (b := 4 * π) ?_ (by positivity)⟩
  --> ⊢ (l * QD s0 ξ + QK s0 ξ / π ^ 2) / (4 * π) < 0
  let v := fun g : G => (!₂[0, cross (dir g) (rot g (ev 1)) 2, cross (dir g) (rot g (ev 2)) 2] : E)
  have e (γ : Γ) : Fib l (XX ξ γ) = hat (ε * γ.1) ^ 2 * Fib l (ψ (ε, ε * γ.1)) * ‖v γ.2‖ ^ 2 := by
    obtain ⟨t, g⟩ := γ
    --> t : ℝ;  g : G
    --> ⊢ Fib l (XX ξ (t, g)) = hat (ε * (t, g).1) ^ 2 * Fib l (ψ (ε, ε * (t, g).1)) * ‖v (t, g).2‖ ^ 2
    obtain ⟨f, f0, f1⟩ : ∃ f, rot f (ev 0) = ev 0 ∧ rot f (v g) = ‖v g‖ • ev 1 := ⟨refl (v g - ‖v g‖ • ev 1), refl_perp (by simp [v]), refl_sub (by simp [norm_smul])⟩
    rw [mul_right_comm, ← mul_pow, ← Fib_rot f0]; congr 1; ext p
    --> p : E  ⊢ XX ξ (t, g) p = hat (ε * (t, g).1) * ‖v (t, g).2‖ * ψ (ε, ε * (t, g).1) ((rot f) p)
    rcases eq_or_ne p 0 with rfl | p0
    --> ⊢ XX ξ (t, g) 0 = hat (ε * (t, g).1) * ‖v (t, g).2‖ * ψ (ε, ε * (t, g).1) ((rot f) 0)
    · simp [XX, ξ, ψ, up, cross]
    --> p0 : p ≠ 0
    have a : rot f p 0 = p 0 := by rw [← ev_inner, ← f0]; /-> ⊢ ⟪(rot f) (ev 0), (rot f) p⟫ = p.ofLp 0 -/ simp
    have b : ‖v g‖ * rot f p 1 = ⟪v g, p⟫ := by rw [← (rot f).inner_map_map, f1, real_inner_smul_left, ev_inner]
    have c : cross (pt (t, g)) (exp t • rot g p) 2 = exp t ^ 2 * (‖v g‖ * rot f p 1) := by rw [b, inner3]; simp [v, cross, pt, dir, rot_coord g p]; ring
    have d : ⟪pt (t, g), exp t • rot g p⟫ / (exp t * (exp t * ‖p‖)) = p 0 / ‖p‖ := by simp [pt, real_inner_smul_left, inner_smul_right]; /-> ⊢ rexp t * (rexp t * p.ofLp 0) / (rexp t * (rexp t * ‖p‖)) = p.ofLp 0 / ‖p‖ -/ field_simp
    have e : exp (7 / 2 * t) = exp (11 / 4 * t + 11 / 4 * t - t - t) := by congr 1; /-> ⊢ 7 / 2 * t = 11 / 4 * t + 11 / 4 * t - t - t -/ ring
    simp only [XX, ξ, ψ, up, w, a, c, norm_pt, norm_smul, LinearIsometryEquiv.norm_map, norm_eq_abs, abs_exp, d, log_mul (exp_pos t).ne' (norm_ne_zero_iff.2 p0),
      log_exp, add_sub_cancel_left, e, mul_add, exp_neg, exp_add, exp_sub]
    --> ⊢ rexp (11 / 4 * t) * rexp (11 / 4 * t) / rexp t / rexp t * (rexp t ^ 2 * (‖v g‖ * ((rot f) p).ofLp 1) * (hat (ε * t) * (rexp (11 / 4 * t))⁻¹) * (hat (ε * t + ε * log ‖p‖) * (rexp (11 / 4 * t) * rexp (11 / 4 * log ‖p‖))⁻¹) * Uv (log ‖p‖) (cl (p.ofLp 0 / ‖p‖))) = hat (ε * t) * ‖v g‖ * (hat (ε * t + ε * log ‖p‖) * (((rot f) p).ofLp 1 * (rexp (11 / 4 * log ‖p‖))⁻¹ * Uv (log ‖p‖) (cl (p.ofLp 0 / ‖p‖))))
    field_simp
  rw [← (Q_has F nice.test l).eq]; simp only [e]
  --> ⊢ ∫ (x : Γ), hat (ε * x.1) ^ 2 * Fib l (ψ (ε, ε * x.1)) * ‖v x.2‖ ^ 2 < 0
  rw [Measure.volume_eq_prod, integral_prod_mul (fun t => hat (ε * t) ^ 2 * Fib l (ψ (ε, ε * t))) fun g => ‖v g‖ ^ 2, Measure.integral_comp_mul_left fun T => hat T ^ 2 * Fib l (ψ (ε, T))]
  --> ⊢ (|ε⁻¹| • ∫ (y : ℝ), hat y ^ 2 * Fib l (ψ (ε, y))) * ∫ (y : G), ‖v y‖ ^ 2 ∂volume < 0
  exact mul_neg_of_neg_of_pos (mul_neg_of_pos_of_neg (by positivity) hε) (Continuous.integral_pos_of_hasCompactSupport_nonneg_nonzero (x := 1) (by fun_prop)
    (.of_compactSpace _) (fun _ => sq_nonneg _) (by rw [norm3]; /-> ⊢ (v 1).ofLp 0 ^ 2 + (v 1).ofLp 1 ^ 2 + (v 1).ofLp 2 ^ 2 ≠ 0 -/ simp [v, cross, dir]))

theorem bounds (F : Facts) : Claim Numerics.lower ∧ ¬Claim Numerics.upper := by
  have ⟨⟨s1, s2⟩, _, _, _, _, _, _, _, _, _, _, _, ⟨e0, e1, _⟩, ⟨l0, u0, hl, hu⟩, _⟩ := F
  --> s1 : 0.93 < s0;  s2 : s0 < 0.931;  left✝¹⁰ : (∀ k < 3, ∀ n < pCount k, 0 ≤ pCoef k n) ∧ 1 < pw 2 2
  --> left✝⁹ : 0 < nTs ∧ ∀ k < nTs, tailUp ((↑k + 1 / 2) / ↑nTs) (1 / 2 / ↑nTs) ≤ pw 0 ((1 - (↑k / ↑nTs) ^ 2) / gam)
  --> left✝⁸ : ∀ i < 11, ∀ a < 11, ∀ b < 11, ∀ c < 11, 10 < i + a + b + c ∨ index i a b c < nMom ∧ expo (index i a b c) 0 = i ∧ expo (index i a b c) 1 = a ∧ expo (index i a b c) 2 = b ∧ expo (index i a b c) 3 = c
  --> left✝⁷ : psd nMom fun i j => (2 * Xm i j - ∑ k ∈ Finset.range nMom, Xm i k * GramX j k + if i = j then mu / (2 * π ^ 2) * kDiag i else 0) + d0 / (4 * π) * ∑ r ∈ Finset.range 9, chanV r i * chanV r j
  --> left✝⁶ : 0 < nZs ∧ 14e-4 ≤ omLow ∧ cut 0 = -14 ∧ (∀ a < nCut + 1, cut (nCut - a) = -cut a) ∧ ∀ a < nCut, cut a < cut (a + 1) ∧ ↑(knot a) ≤ 4 * cut a + 100 ∧ 4 * cut (a + 1) + 99 ≤ ↑(knot a)
  --> left✝⁵ : (∀ a < nCut, ∀ b < nZs, omLow ≤ oM a b - oR a b) ∧ omLow ≤ 1 - (pot 0 1 + pot 1 0) - (potRad 0 4e-6 1 8e-6 + potRad 1 8e-6 0 4e-6)
  --> left✝⁴ : (∀ i < 6, 0 ≤ allow i ∧ 0 < weight i ∧ ∑ j ∈ Finset.range 6, (direct i j + excess i j + (direct j i + excess j i)) / 2 * weight j / weight i + allow i ≤ 1) ∧ direct 4 4 + direct 5 5 ≤ 0.21
  --> left✝³ : ∀ b < 17, b = 1 ∨ psd 480 fun i j => (∑ d ∈ Finset.range 35, if j / 6 + 17 = i / 6 + d then blk b (i % 6) (j % 6) d else 0) + if i = j then hNorm b (i % 6 / 3) * allow (i % 6) / 20 else 0
  --> left✝² : ∀ j < nSrc, 0 < sb j ∧ 0 < sC j ∧ (0 ≤ sa j ∧ sa j ≤ 0.931 * min 1 (sB j)) ∧ 0 ≤ s0 * (1 - sa j) ∧ s0 * (1 - sa j) ≤ 0.931 * min 1 (sC j)
  --> left✝¹ : ∀ r < nRule, (∀ i < rSize r, |node r i| ≤ 1) ∧ ∑ i ∈ Finset.range (rSize r), |wgt r i| ≤ 3
  --> e0 : 0 < eps;  e1 : eps ≤ 6e-8
  --> right✝¹ : 200 * (|quad 1| + err 1) + 5053 * (quad 0 + err 0) < eps * (quad 2 - err 2)
  --> l0 : 0 < Numerics.lower;  u0 : 0 < Numerics.upper
  --> hl : Numerics.lower / (Numerics.lower + 1) ≤ (1 - eps / 2.2) * s0
  --> hu : s0 ≤ (1 - eps / 220) * (Numerics.upper / (Numerics.upper + 1));  right✝ : True
  have sp := s_pos F
  --> sp : 0 < s0
  refine ⟨fun M M0 hM => (stable_iff M0).2 fun L ξ h => ?_, fun H => ?_⟩
  --> M : ℝ;  M0 : 0 < M;  hM : M ≤ Numerics.lower;  L : ℝ;  ξ : E → E → ℝ;  h : Nice L ξ
  --> ⊢ 0 ≤ QD (M / (M + 1)) ξ + QK (M / (M + 1)) ξ / π ^ 2
  · have t0 : 0 ≤ M / (M + 1) / s0 := by positivity
    have t1 : M / (M + 1) / s0 ≤ 1 - eps / 2.2 := (div_le_iff₀ sp).2 (le_trans (by rw [div_le_div_iff₀ (by positivity) (by positivity)]; linarith only [hM]) hl)
    rw [show (2.2 : ℝ) = (5 / 11)⁻¹ by norm_num, div_inv_eq_mul] at t1
    --> t1 : M / (M + 1) / s0 ≤ 1 - eps * (5 / 11)
    have c := concave' (s := s0) h.test (by linarith only [s1]) (par F).s1 t0 (by linarith only [t1, e0]) sp.le (par F).s1
    --> c : M / (M + 1) / s0 * (QD s0 ξ + QK s0 ξ / π ^ 2) + (1 - M / (M + 1) / s0) * (2.2 * QD s0 ξ) ≤ QD (M / (M + 1) / s0 * s0) ξ + QK (M / (M + 1) / s0 * s0) ξ / π ^ 2
    rw [div_mul_cancel₀ _ sp.ne'] at c; generalize M / (M + 1) / s0 = θ at *
    --> θ : ℝ;  t0 : 0 ≤ θ;  t1 : θ ≤ 1 - eps * (5 / 11)
    --> c : θ * (QD s0 ξ + QK s0 ξ / π ^ 2) + (1 - θ) * (2.2 * QD s0 ξ) ≤ QD (M / (M + 1)) ξ + QK (M / (M + 1)) ξ / π ^ 2
    linarith only [c, mul_nonneg t0 (lower_form F h), mul_nonneg (a := 2.2 * (1 - θ) - θ * eps) (by linarith only [t1, mul_le_mul_of_nonneg_right t1 e0.le, sq_nonneg eps]) (QD_nonneg (s := s0) (ξ := ξ))]
  --> H : Claim Numerics.upper  ⊢ False
  obtain ⟨L, ξ, h, neg⟩ := upper_form F
  --> L : ℝ;  ξ : E → E → ℝ;  h : Nice L ξ;  neg : (1 - eps / 100) * QD s0 ξ + QK s0 ξ / π ^ 2 < 0
  have p := (stable_iff u0).1 (H _ u0 le_rfl) L ξ h
  --> p : 0 ≤ QD (Numerics.upper / (Numerics.upper + 1)) ξ + QK (Numerics.upper / (Numerics.upper + 1)) ξ / π ^ 2
  have a0 : 0 < Numerics.upper / (Numerics.upper + 1) := by positivity
  have a1 : Numerics.upper / (Numerics.upper + 1) < 1 := by rw [div_lt_one (by positivity)]; /-> ⊢ Numerics.upper < Numerics.upper + 1 -/ linarith only
  generalize Numerics.upper / (Numerics.upper + 1) = s at *
  --> s : ℝ;  hu : s0 ≤ (1 - eps / 220) * s;  p : 0 ≤ QD s ξ + QK s ξ / π ^ 2;  a0 : 0 < s;  a1 : s < 1
  have t0 : 0 ≤ s0 / s := by positivity
  have t1 := (div_le_iff₀ a0).2 hu
  --> t1 : s0 / s ≤ 1 - eps / 220
  have c := concave' (s := s0) h.test (by linarith only [s1]) (par F).s1 t0 (by linarith only [t1, e0]) a0.le a1
  --> c : s0 / s * (QD s ξ + QK s ξ / π ^ 2) + (1 - s0 / s) * (2.2 * QD s0 ξ) ≤ QD (s0 / s * s) ξ + QK (s0 / s * s) ξ / π ^ 2
  rw [div_mul_cancel₀ _ a0.ne'] at c
  --> c : s0 / s * (QD s ξ + QK s ξ / π ^ 2) + (1 - s0 / s) * (2.2 * QD s0 ξ) ≤ QD s0 ξ + QK s0 ξ / π ^ 2
  linarith only [c, neg, mul_nonneg t0 p, mul_le_mul_of_nonneg_right t1 (QD_nonneg (s := s0) (ξ := ξ))]
end
end STM
end

theorem main : Facts → Claim (13.3838820962062013326949895833456506469824259730348074802985554704138411024317034428171596629881971993865337) ∧ ¬Claim (13.3838820962062013326949895833456506469824259730348074802985554704138411024317034428171596629881971993873695) :=
  STM.bounds
```
